# The two-dimensional Wigner crystal: bounds proved in Lean

## Problem

I want rigorous lower and upper bounds on the ground-state energy of the two-dimensional electron gas at a density low enough that it forms a Wigner crystal, in hartree per electron. There is one electron for each 60° rhombus of side 76.18 bohr, so the Wigner–Seitz radius is 40 bohr. You may not assume that the electrons form a lattice. The electrons are nonrelativistic, have spin 1/2 and repel as 1/r, and a rigid, uniform positive background makes the system neutral. The energy includes the background's own. The n² electrons move in a plane, and the background covers n × n cells of it, in the limit of large n.

## Result

The exact value is between -0.027839 and -0.0236715. The bounds differ by 15% of the size of the lower one.

## The claim in Lean 4

```lean
import Mathlib

open MeasureTheory

abbrev Space := EuclideanSpace ℝ (Fin 2)

/-- `ψ` is a normalised state of `N` electrons, of which the first `up` have spin up. -/
def IsState (N up : ℕ) (ψ : (Fin N → Space) → ℝ) : Prop :=
  ContDiff ℝ (⊤ : ℕ∞) ψ ∧ HasCompactSupport ψ ∧
    (∀ i j : Fin N, i ≠ j → (i.val < up ↔ j.val < up) → ∀ x, ψ (x ∘ Equiv.swap i j) = -ψ x) ∧
    ∫ x, ψ x ^ 2 = 1

noncomputable def kinetic {N : ℕ} (ψ : (Fin N → Space) → ℝ) : ℝ :=
  1 / 2 * ∫ x, ∑ i, ∑ k, fderiv ℝ ψ x (Pi.single i (EuclideanSpace.single k 1)) ^ 2

/-- The mean energy of `ψ`, if particles at `x` have the potential energy `V x`. -/
noncomputable def energy {N : ℕ} (V ψ : (Fin N → Space) → ℝ) : ℝ :=
  kinetic ψ + ∫ x, V x * ψ x ^ 2

/-- The edges of a cell, which has one electron and a unit of uniform positive charge. -/
noncomputable def edge : Fin 2 → Space :=
  ![!₂[76.18, 0], !₂[38.09, 38.09 * √3]]

/-- The electric potential at `r` of the positive charge in `n` cells along each edge. -/
noncomputable def background (n : ℕ) (r : Space) : ℝ :=
  ∫ t in Set.Icc (0 : Fin 2 → ℝ) (fun _ => n), 1 / ‖r - ∑ k, t k • edge k‖

/-- The Coulomb energy of electrons at `x` and of that positive charge. -/
noncomputable def coulomb {N : ℕ} (n : ℕ) (x : Fin N → Space) : ℝ :=
  (∑ i, ∑ j ∈ Finset.Iio i, 1 / ‖x i - x j‖) - (∑ i, background n (x i)) +
    (∫ t in Set.Icc (0 : Fin 2 → ℝ) (fun _ => n), background n (∑ k, t k • edge k)) / 2

/-- At every large enough size, every state's energy per electron is at least `bound`. -/
def Claim (bound : ℝ) : Prop :=
  ∀ᶠ n : ℕ in Filter.atTop, ∀ ψ, IsState (n ^ 2) (n ^ 2 / 2) ψ →
    n ^ 2 * bound ≤ energy (coulomb n) ψ
```

## Numerical facts

These assertions were checked in ball arithmetic. The proof assumes them, as the proposition `Facts` about exact real numbers, with their definitions in the namespace `Numerics`. A body of `...` stands for an array in the certificate.

```python
bits = 64

AL = 0.002
GA = 185.0
TT = 0.00001
PP = 8000
PN = 4

def rk(k: Nat) -> Real:
    return 0.02375 * k

def yk(k: Nat) -> Real:
    return 1 / (1444 - rk(k) ** 2)

def area(k: Nat) -> Real:
    return pi * (rk(k + 1) ** 2 - rk(k) ** 2)

@table(1600)
def bh2(k: Nat) -> Real:
    return exp(-2 * AL * rk(k) ** 2 - 2 * GA * yk(k))

@table(1600)
def qb(k: Nat) -> Real:
    return bh2(k) * area(k)

def Yk(k: Nat) -> Real:
    return (yk(k) ** 2 if 2 / GA <= yk(k) else yk(k + 1) ** 2) * exp(-GA * yk(k))

def kd(k: Nat) -> Real:
    return 4 * rk(k + 1) ** 2 * exp(-2 * AL * rk(k) ** 2) * (AL * exp(-GA * yk(k)) + GA * Yk(k)) ** 2

b2lo = sum(bh2(k + 1) * area(k) for k in range(1599))
m2hi = sum(rk(k + 1) ** 2 * qb(k) for k in range(1600))
d2hi = sum(kd(k) * area(k) for k in range(1600))

def xiup2(a: Real, Ul: Real, Wl: Real, Uu: Real, Wu: Real) -> Real:
    return 1 / (2 * a) * (1 - (Ul + Wl) / (2 * a ** 2) + 3 * ((Uu + Wu) ** 2 + 2 * Uu * Wu) / (8 * a ** 4)) + a / 4 * ((a ** 2 - (Uu + Wu)) / ((a ** 2 - (Uu + Wu)) ** 2 - 4 * Uu * Wu) + 1 / (a ** 2 - (Uu + Wu)))

def xiup(a: Real, kc: Real, Ul: Real, Wl: Real, Uu: Real, Wu: Real) -> Real:
    return xiup2(a, Ul, Wl, Uu, Wu) / 2 + 1 / (2 * a) * (1 + (Uu + Wu) / (4 * a ** 2) - kc * ((Ul + Wl) ** 2 + 2 * Ul * Wl) / a ** 4)

def kcell(a: Real, k: Nat, l: Nat) -> Real:
    return 0.35 if (rk(k + 1) + rk(l + 1)) ** 2 <= 0.55 * a ** 2 else 0

jc = exp(1) * sqrt(2) * TT ** 3 * (2 * 38 ** 2)

def eta(a: Real, k: Nat, l: Nat) -> Real:
    return max(0, xiup(a, kcell(a, k, l), rk(k) ** 2, rk(l) ** 2, rk(k + 1) ** 2, rk(l + 1) ** 2) - 1 / a) + jc

def penear(a: Real) -> Real:
    return sum(eta(a, k, l) * qb(k) * qb(l) for k in range(1600) for l in range(1600)) / b2lo ** 2

def kap(a: Real) -> Real:
    return 1 / (2 * a) * (1 / (a ** 2 - 4 * 38 ** 2) - 1 / (2 * a ** 2) + 3 * 38 ** 2 / (2 * a ** 4))

def kap3(a: Real) -> Real:
    return kap(a) / 2 + 1 / (8 * a ** 3)

def pefar(a: Real) -> Real:
    return kap3(a) * 2 * m2hi / b2lo

def tot(i: Nat, j: Nat) -> Real:
    p = real(i) - PP
    q = real(j) - PP
    a = 76.18 * sqrt(p ** 2 + p * q + q ** 2)
    return 0 if (i == PP and j == PP) else (1 - erf(TT * a)) / a + (penear(a) if (PP <= i + PN and i <= PP + PN and PP <= j + PN and j <= PP + PN) else pefar(a))

boxsum = sum(tot(i, j) for i in range(2 * PP + 1) for j in range(2 * PP + 1))

detl = 76.18 * (38.09 * sqrt(3))
cc0 = 2 / sqrt(pi)
L1 = 99999.0
LP = 520000.0
LQ = 519999.0
cut = (1 / TT) / (1 / TT - 2 * 66)
gls = (1 + 66 / (1 / TT)) ** 3 * (2 * pi / (detl * L1))
lra = exp(1) * ((cut * (76.18 ** 2 / 3) + 76.18 ** 2 / 6) * gls)
lrb = exp(1) * ((4 * cut + 1) * gls)
spt = cc0 * pi / (TT * detl)
ct = 3 * (32 * exp(-0.8 * TT ** 2 * LP ** 2) / TT ** 2 + 0.6 * m2hi / b2lo)
cj = exp(1) * sqrt(2) * (2 * m2hi / b2lo)
stot = boxsum + ct * ((1 + 66 / LP) ** 3 * (2 * pi / (detl * LQ))) + cj * ((1 + 66 / (1 / TT)) ** 3 * (2 * pi / (detl * L1)))

assert show(d2hi / (2 * b2lo) + (lra / 2 + lrb / 2 * (m2hi / b2lo)) - cc0 * TT / 2 - spt / 2 + stot / 2) < -0.0236715
LT0 = 0.015036
LA = 0.018873
LB = 0.018883
LAM = 963.56
LT1 = 0.0155
DL = 0.002
MM = 180000

def sigl(r: Real) -> Real:
    return (1 - erf(LT0 * r)) / r

def dbl(r: Real) -> Real:
    return (erf(LB * r) - erf(LA * r)) / r

def spf(t: Real) -> Real:
    return cc0 * pi / (t * detl)

assert LAM * (cc0 * (LB - LA)) <= sigl(DL)
assert all(LAM * dbl((j + 1) * DL) <= sigl((j + 2) * DL) for j in range(MM - 1))
assert LAM * (3.2 / (MM * DL)) * exp(-(0.9 * LA ** 2 - LT1 ** 2) * (MM * DL) ** 2) <= cc0 * (LT1 - LT0)
assert show(-((cc0 * LT0 + LAM * (cc0 * LB - cc0 * LA)) / 2 + (spf(LT0) - LAM * (spf(LA) - spf(LB))) / 2)) > -0.027839
```

The calls to `show` printed:

```text
[-0.02367184327004687519058201 +/- 2.27e-14]
[-0.02783898219910704829883603 +/- 6.57e-17]
```

## Proof

Comments that start with `-->` or `/->` are Lean's own output: what is new in the first goal and its hypotheses before the next tactic, apart from very long entries. In them, … is a subterm that hasn't changed since that goal or hypothesis was last shown.

```lean
-- ==== G1 ====
open MeasureTheory Set

noncomputable section

abbrev T2 := Fin 2 → ℝ

def Lm (t : T2) : Space := ∑ k, t k • edge k

lemma Lm_eq (t : T2) : Lm t = !₂[76.18 * t 0 + 38.09 * t 1, 38.09 * √3 * t 1] := by
  ext k
  --> k : Fin 2  ⊢ (Lm t).ofLp k = !₂[76.18 * t 0 + 38.09 * t 1, 38.09 * √3 * t 1].ofLp k
  fin_cases k <;> simp [Lm, edge, Fin.sum_univ_two] <;> ring

lemma Lm_sub (t s : T2) : Lm (t - s) = Lm t - Lm s := by
  simp [Lm, sub_smul, Finset.sum_sub_distrib]

lemma Lm_add (t s : T2) : Lm (t + s) = Lm t + Lm s := by
  simp [Lm, add_smul, Finset.sum_add_distrib]

lemma Lm_neg (t : T2) : Lm (-t) = - Lm t := by
  simp [Lm]

lemma continuous_Lm : Continuous Lm := by
  unfold Lm; /-> ⊢ Continuous fun t => ∑ k, t k • edge k -/ fun_prop

lemma norm_Lm_sq (t : T2) : ‖Lm t‖ ^ 2 = 76.18 ^ 2 * (t 0 ^ 2 + t 0 * t 1 + t 1 ^ 2) := by
  rw [Lm_eq, EuclideanSpace.norm_sq_eq]
  --> ⊢ ∑ i, ‖!₂[76.18 * t 0 + 38.09 * t 1, 38.09 * √3 * t 1].ofLp i‖ ^ 2 = …
  have h3 : (√3 : ℝ) ^ 2 = 3 := Real.sq_sqrt (by norm_num)
  simp [Fin.sum_univ_two]
  --> ⊢ (76.18 * t 0 + 38.09 * t 1) ^ 2 + (38.09 * √3 * t 1) ^ 2 = 76.18 ^ 2 * (t 0 ^ 2 + t 0 * t 1 + t 1 ^ 2)
  ring_nf
  --> ⊢ t 0 * t 1 * (14508481 / 2500) + t 0 ^ 2 * (14508481 / 2500) + t 1 ^ 2 * (14508481 / 10000) + t 1 ^ 2 * √3 ^ 2 * (14508481 / 10000) = t 0 * t 1 * (14508481 / 2500) + t 0 ^ 2 * (14508481 / 2500) + t 1 ^ 2 * (14508481 / 2500)
  rw [h3]; /-> ⊢ … + t 1 ^ 2 * 3 * (14508481 / 10000) = … -/ ring

def Linv (r : Space) : T2 := ![(r 0 - r 1 / √3) / 76.18, r 1 / (38.09 * √3)]

lemma Lm_Linv (r : Space) : Lm (Linv r) = r := by
  have h3 : (√3 : ℝ) ≠ 0 := by positivity
  rw [Lm_eq]
  --> ⊢ !₂[76.18 * Linv r 0 + 38.09 * Linv r 1, 38.09 * √3 * Linv r 1] = r
  ext k
  --> k : Fin 2  ⊢ !₂[76.18 * Linv r 0 + 38.09 * Linv r 1, 38.09 * √3 * Linv r 1].ofLp k = r.ofLp k
  fin_cases k <;> simp [Linv] <;> field_simp <;> ring

lemma Lm_eq_zero {t : T2} (h : Lm t = 0) : t = 0 := by
  have h1 := norm_Lm_sq t
  --> h1 : ‖Lm t‖ ^ 2 = 76.18 ^ 2 * (t 0 ^ 2 + t 0 * t 1 + t 1 ^ 2)
  rw [h] at h1
  --> h1 : ‖0‖ ^ 2 = 76.18 ^ 2 * (t 0 ^ 2 + t 0 * t 1 + t 1 ^ 2)
  simp at h1
  --> h1 : 76.18 = 0 ∨ t 0 ^ 2 + t 0 * t 1 + t 1 ^ 2 = 0
  have h2 : t 0 ^ 2 + t 0 * t 1 + t 1 ^ 2 = 0 := by
    rcases h1 with h1 | h1
    --> h1 : 76.18 = 0
    · norm_num at h1
    --> h1 : t 0 ^ 2 + t 0 * t 1 + t 1 ^ 2 = 0
    · exact h1
  have h3 : t 1 = 0 := by nlinarith [sq_nonneg (t 0 + t 1 / 2), sq_nonneg (t 1)]
  have h4 : t 0 = 0 := by rw [h3] at h2; /-> h2 : t 0 ^ 2 + t 0 * 0 + 0 ^ 2 = 0 -/ nlinarith [sq_nonneg (t 0)]
  ext k; /-> k : Fin 2  ⊢ t k = 0 k -/ fin_cases k <;> simp [h3, h4]

lemma Lm_inj {t s : T2} (h : Lm t = Lm s) : t = s := by
  have : Lm (t - s) = 0 := by rw [Lm_sub, h, sub_self]
  exact sub_eq_zero.1 (Lm_eq_zero this)

def detL : ℝ := 76.18 * (38.09 * √3)

lemma detL_pos : 0 < detL := by unfold detL; /-> ⊢ 0 < 76.18 * (38.09 * √3) -/ positivity

def Mm : Matrix (Fin 2) (Fin 2) ℝ := !![76.18, 38.09; 0, 38.09 * √3]

lemma Mm_det : Mm.det = detL := by
  simp [Mm, Matrix.det_fin_two, detL]

lemma Lm_eq_M (t : T2) : Lm t = WithLp.toLp 2 (Matrix.toLin' Mm t) := by
  rw [Lm_eq]
  --> ⊢ !₂[76.18 * t 0 + 38.09 * t 1, 38.09 * √3 * t 1] = WithLp.toLp 2 ((Matrix.toLin' Mm) t)
  ext k
  --> k : Fin 2
  --> ⊢ !₂[76.18 * t 0 + 38.09 * t 1, 38.09 * √3 * t 1].ofLp k = (WithLp.toLp 2 ((Matrix.toLin' Mm) t)).ofLp k
  fin_cases k <;> simp [Mm, Matrix.mulVec, dotProduct, Fin.sum_univ_two]

lemma gauss_T2 {b : ℝ} (hb : 0 < b) (x : Space) :
    ∫ t : T2, Real.exp (-b * ‖x - Lm t‖ ^ 2) = Real.pi / (b * detL) := by
  have hdet : Mm.det ≠ 0 := by rw [Mm_det]; /-> ⊢ detL ≠ 0 -/ exact detL_pos.ne'
  set G : T2 → ℝ := fun y => Real.exp (-b * ‖x - WithLp.toLp 2 y‖ ^ 2) with hG
  have hGc : Continuous G := by
    rw [hG]; /-> ⊢ Continuous fun y => Real.exp (-b * ‖x - WithLp.toLp 2 y‖ ^ 2) -/ fun_prop
  have h1 : ∫ t : T2, G (Matrix.toLin' Mm t) = ∫ y, G y ∂(Measure.map (Matrix.toLin' Mm) volume) := by
    rw [integral_map]
    --> ⊢ AEMeasurable (⇑(Matrix.toLin' Mm)) volume
    · exact (LinearMap.continuous_of_finiteDimensional _).measurable.aemeasurable
    --> ⊢ AEStronglyMeasurable G (Measure.map (⇑(Matrix.toLin' Mm)) volume)
    · exact hGc.aestronglyMeasurable
  have h2 : ∫ y : T2, G y = ∫ z : Space, Real.exp (-b * ‖x - z‖ ^ 2) :=
    (PiLp.volume_preserving_toLp (Fin 2)).integral_comp
      (MeasurableEquiv.toLp 2 (Fin 2 → ℝ)).measurableEmbedding
      (fun z : Space => Real.exp (-b * ‖x - z‖ ^ 2))
  have h3 : ∫ z : Space, Real.exp (-b * ‖x - z‖ ^ 2) = Real.pi / b := by
    rw [integral_sub_left_eq_self (fun z : Space => Real.exp (-b * ‖z‖ ^ 2)) volume x,
      GaussianFourier.integral_rexp_neg_mul_sq_norm hb]
    --> ⊢ (Real.pi / b) ^ (↑(Module.finrank ℝ Space) / 2) = Real.pi / b
    simp
  calc ∫ t : T2, Real.exp (-b * ‖x - Lm t‖ ^ 2) = ∫ t : T2, G (Matrix.toLin' Mm t) := by
        simp only [hG, Lm_eq_M]
    _ = Real.pi / (b * detL) := by
        rw [h1, Real.map_matrix_volume_pi_eq_smul_volume_pi hdet, integral_smul_measure, h2, h3,
          Mm_det, abs_of_pos (inv_pos.2 detL_pos), ENNReal.toReal_ofReal (inv_pos.2 detL_pos).le]
        --> ⊢ detL⁻¹ • (Real.pi / b) = Real.pi / (b * detL)
        have := detL_pos.ne'
        --> this : detL ≠ 0
        simp; /-> ⊢ detL⁻¹ * (Real.pi / b) = Real.pi / (b * detL) -/ field_simp

lemma gauss_T2_integrable {b : ℝ} (hb : 0 < b) (x : Space) :
    Integrable (fun t : T2 => Real.exp (-b * ‖x - Lm t‖ ^ 2)) := by
  by_contra h
  --> h : ¬Integrable (fun t => Real.exp (-b * ‖x - Lm t‖ ^ 2)) volume  ⊢ False
  have h1 := gauss_T2 hb x
  --> h1 : ∫ (t : T2), Real.exp (-b * ‖x - Lm t‖ ^ 2) = Real.pi / (b * detL)
  rw [integral_undef h] at h1
  --> h1 : 0 = Real.pi / (b * detL)
  have : 0 < Real.pi / (b * detL) := by have := detL_pos; /-> this : 0 < detL -/ positivity
  linarith

/-- unit cell -/
def U : Set T2 := Set.pi univ (fun _ : Fin 2 => Ico (0 : ℝ) 1)

def Bx (n : ℕ) : Set T2 := Icc (0 : T2) (fun _ => (n : ℝ))

def vec {n : ℕ} (c : Fin n × Fin n) : T2 := ![(c.1 : ℝ), (c.2 : ℝ)]

lemma measurableSet_U : MeasurableSet U := MeasurableSet.univ_pi (fun _ => measurableSet_Ico)

lemma volume_U : volume U = 1 := by
  unfold U; rw [volume_pi_pi]; /-> ⊢ ∏ i, volume (Ico 0 1) = 1 -/ simp

lemma split_cells (n : ℕ) (g : T2 → ℝ) (hg : IntegrableOn g (Bx n)) :
    ∫ t in Bx n, g t = ∑ c : Fin n × Fin n, ∫ t in U, g (t + vec c) := by
  have hae : (Set.pi univ fun _ : Fin 2 => Ico (0 : ℝ) (n : ℝ)) =ᵐ[volume] Bx n :=
    Measure.univ_pi_Ico_ae_eq_Icc
  --> hae : (univ.pi fun x => Ico 0 ↑n) =ᵐ[volume] Bx n
  set cell : Fin n × Fin n → Set T2 := fun c => {t | t - vec c ∈ U} with hcell
  have hU : (Set.pi univ fun _ : Fin 2 => Ico (0 : ℝ) (n : ℝ)) = ⋃ c, cell c := by
    ext t
    --> t : Fin 2 → ℝ  ⊢ (t ∈ univ.pi fun x => Ico 0 ↑n) ↔ t ∈ ⋃ c, cell c
    simp only [mem_pi, mem_univ, forall_true_left, mem_Ico, mem_iUnion, hcell, U, mem_setOf_eq,
      Fin.forall_fin_two, Pi.sub_apply, vec]
    --> ⊢ (0 ≤ t 0 ∧ t 0 < ↑n) ∧ 0 ≤ t 1 ∧ t 1 < ↑n ↔ ∃ i, (0 ≤ t 0 - ![↑↑i.1, ↑↑i.2] 0 ∧ t 0 - ![↑↑i.1, ↑↑i.2] 0 < 1) ∧ 0 ≤ t 1 - ![↑↑i.1, ↑↑i.2] 1 ∧ t 1 - ![↑↑i.1, ↑↑i.2] 1 < 1
    constructor
    --> ⊢ (0 ≤ t 0 ∧ t 0 < ↑n) ∧ 0 ≤ t 1 ∧ t 1 < ↑n → ∃ i, (0 ≤ t 0 - ![↑↑i.1, ↑↑i.2] 0 ∧ t 0 - ![↑↑i.1, ↑↑i.2] 0 < 1) ∧ 0 ≤ t 1 - ![↑↑i.1, ↑↑i.2] 1 ∧ t 1 - ![↑↑i.1, ↑↑i.2] 1 < 1
    · rintro ⟨⟨h0, h0'⟩, ⟨h1, h1'⟩⟩
      --> h0 : 0 ≤ t 0;  h0' : t 0 < ↑n;  h1 : 0 ≤ t 1;  h1' : t 1 < ↑n
      have a0 : ⌊t 0⌋₊ < n := (Nat.floor_lt h0).2 h0'
      have a1 : ⌊t 1⌋₊ < n := (Nat.floor_lt h1).2 h1'
      refine ⟨(⟨_, a0⟩, ⟨_, a1⟩), ?_⟩
      --> ⊢ (0 ≤ t 0 - ![↑↑(⟨⌊t 0⌋₊, a0⟩, ⟨⌊t 1⌋₊, a1⟩).1, ↑↑(⟨⌊t 0⌋₊, a0⟩, ⟨⌊t 1⌋₊, a1⟩).2] 0 ∧ t 0 - ![↑↑(⟨⌊t 0⌋₊, a0⟩, ⟨⌊t 1⌋₊, a1⟩).1, ↑↑(⟨⌊t 0⌋₊, a0⟩, ⟨⌊t 1⌋₊, a1⟩).2] 0 < 1) ∧ 0 ≤ t 1 - ![↑↑(⟨⌊t 0⌋₊, a0⟩, ⟨⌊t 1⌋₊, a1⟩).1, ↑↑(⟨⌊t 0⌋₊, a0⟩, ⟨⌊t 1⌋₊, a1⟩).2] 1 ∧ t 1 - ![↑↑(⟨⌊t 0⌋₊, a0⟩, ⟨⌊t 1⌋₊, a1⟩).1, ↑↑(⟨⌊t 0⌋₊, a0⟩, ⟨⌊t 1⌋₊, a1⟩).2] 1 < 1
      simp
      --> ⊢ (↑⌊t 0⌋₊ ≤ t 0 ∧ t 0 - ↑⌊t 0⌋₊ < 1) ∧ ↑⌊t 1⌋₊ ≤ t 1 ∧ t 1 - ↑⌊t 1⌋₊ < 1
      exact ⟨⟨Nat.floor_le h0, by linarith [Nat.lt_floor_add_one (t 0)]⟩,
        ⟨Nat.floor_le h1, by linarith [Nat.lt_floor_add_one (t 1)]⟩⟩
    --> ⊢ (∃ i, …) → (0 ≤ t 0 ∧ t 0 < ↑n) ∧ 0 ≤ t 1 ∧ t 1 < ↑n
    · rintro ⟨⟨p, q⟩, h⟩
      --> p q : Fin n
      --> h : (0 ≤ t 0 - ![↑↑(p, q).1, ↑↑(p, q).2] 0 ∧ t 0 - ![↑↑(p, q).1, ↑↑(p, q).2] 0 < 1) ∧ 0 ≤ t 1 - ![↑↑(p, q).1, ↑↑(p, q).2] 1 ∧ t 1 - ![↑↑(p, q).1, ↑↑(p, q).2] 1 < 1
      simp at h
      --> h : (↑↑p ≤ t 0 ∧ t 0 - ↑↑p < 1) ∧ ↑↑q ≤ t 1 ∧ t 1 - ↑↑q < 1
      obtain ⟨⟨h0, h0'⟩, ⟨h1, h1'⟩⟩ := h
      --> h0 : ↑↑p ≤ t 0;  h0' : t 0 - ↑↑p < 1;  h1 : ↑↑q ≤ t 1;  h1' : t 1 - ↑↑q < 1
      have hp : ((p : ℕ) : ℝ) + 1 ≤ n := by exact_mod_cast p.2
      have hq : ((q : ℕ) : ℝ) + 1 ≤ n := by exact_mod_cast q.2
      have hp0 : (0 : ℝ) ≤ ((p : ℕ) : ℝ) := Nat.cast_nonneg _
      have hq0 : (0 : ℝ) ≤ ((q : ℕ) : ℝ) := Nat.cast_nonneg _
      exact ⟨⟨by linarith, by linarith⟩, ⟨by linarith, by linarith⟩⟩
  --> hU : (univ.pi fun x => Ico 0 ↑n) = ⋃ c, cell c
  have hmeas : ∀ c, MeasurableSet (cell c) := fun c =>
    measurableSet_U.preimage (measurable_id.sub_const _)
  have hdisj : Pairwise (Function.onFun Disjoint cell) := by
    intro c c' hcc
    --> c c' : Fin n × Fin n;  hcc : c ≠ c'  ⊢ Function.onFun Disjoint cell c c'
    rw [Function.onFun, Set.disjoint_left]
    --> ⊢ ∀ ⦃a : T2⦄, a ∈ cell c → a ∉ cell c'
    intro t ht ht'
    --> t : T2;  ht : t ∈ cell c;  ht' : t ∈ cell c'  ⊢ False
    apply hcc
    --> ⊢ c = c'
    simp only [hcell, U, mem_setOf_eq, mem_pi, mem_univ, forall_true_left, Fin.forall_fin_two,
      Pi.sub_apply, vec, mem_Ico] at ht ht'
    --> ht : (0 ≤ t 0 - ![↑↑c.1, ↑↑c.2] 0 ∧ t 0 - ![↑↑c.1, ↑↑c.2] 0 < 1) ∧ 0 ≤ t 1 - ![↑↑c.1, ↑↑c.2] 1 ∧ t 1 - ![↑↑c.1, ↑↑c.2] 1 < 1
    --> ht' : (0 ≤ t 0 - ![↑↑c'.1, ↑↑c'.2] 0 ∧ t 0 - ![↑↑c'.1, ↑↑c'.2] 0 < 1) ∧ 0 ≤ t 1 - ![↑↑c'.1, ↑↑c'.2] 1 ∧ t 1 - ![↑↑c'.1, ↑↑c'.2] 1 < 1
    simp at ht ht'
    --> ht : (↑↑c.1 ≤ t 0 ∧ t 0 - ↑↑c.1 < 1) ∧ ↑↑c.2 ≤ t 1 ∧ t 1 - ↑↑c.2 < 1
    --> ht' : (↑↑c'.1 ≤ t 0 ∧ t 0 - ↑↑c'.1 < 1) ∧ ↑↑c'.2 ≤ t 1 ∧ t 1 - ↑↑c'.2 < 1
    obtain ⟨⟨h0, h0'⟩, ⟨h1, h1'⟩⟩ := ht
    --> h0 : ↑↑c.1 ≤ t 0;  h0' : t 0 - ↑↑c.1 < 1;  h1 : ↑↑c.2 ≤ t 1;  h1' : t 1 - ↑↑c.2 < 1
    obtain ⟨⟨k0, k0'⟩, ⟨k1, k1'⟩⟩ := ht'
    --> k0 : ↑↑c'.1 ≤ t 0;  k0' : t 0 - ↑↑c'.1 < 1;  k1 : ↑↑c'.2 ≤ t 1;  k1' : t 1 - ↑↑c'.2 < 1
    have e1 : (c.1 : ℕ) = c'.1 := by
      have a : ((c.1 : ℕ) : ℝ) < (c'.1 : ℕ) + 1 := by linarith
      have b : ((c'.1 : ℕ) : ℝ) < (c.1 : ℕ) + 1 := by linarith
      have a' : (c.1 : ℕ) < (c'.1 : ℕ) + 1 := by exact_mod_cast a
      have b' : (c'.1 : ℕ) < (c.1 : ℕ) + 1 := by exact_mod_cast b
      omega
    have e2 : (c.2 : ℕ) = c'.2 := by
      have a : ((c.2 : ℕ) : ℝ) < (c'.2 : ℕ) + 1 := by linarith
      have b : ((c'.2 : ℕ) : ℝ) < (c.2 : ℕ) + 1 := by linarith
      have a' : (c.2 : ℕ) < (c'.2 : ℕ) + 1 := by exact_mod_cast a
      have b' : (c'.2 : ℕ) < (c.2 : ℕ) + 1 := by exact_mod_cast b
      omega
    exact Prod.ext (Fin.ext e1) (Fin.ext e2)
  have hint : IntegrableOn g (⋃ c, cell c) := by
    rw [← hU]; /-> ⊢ IntegrableOn g (univ.pi fun x => Ico 0 ↑n) volume -/ exact hg.congr_set_ae hae
  rw [← setIntegral_congr_set hae, hU,
    integral_iUnion_fintype hmeas hdisj (fun c => hint.mono_set (subset_iUnion _ c))]
  --> ⊢ ∑ i, ∫ (x : T2) in cell i, g x ∂volume = ∑ c, ∫ (t : T2) in U, g (t + vec c)
  refine Finset.sum_congr rfl (fun c _ => ?_)
  --> c : Fin n × Fin n;  x✝ : c ∈ Finset.univ
  --> ⊢ ∫ (x : T2) in cell c, g x ∂volume = ∫ (t : T2) in U, g (t + vec c)
  rw [← integral_indicator (hmeas c), ← integral_indicator measurableSet_U,
    ← integral_add_right_eq_self _ (vec c)]
  --> ⊢ ∫ (x : T2), (cell c).indicator g (x + vec c) ∂volume = ∫ (x : T2), U.indicator (fun t => g (t + vec c)) x ∂volume
  refine integral_congr_ae (Filter.Eventually.of_forall (fun t => ?_))
  --> t : T2  ⊢ (fun x => (cell c).indicator g (x + vec c)) t = U.indicator (fun t => g (t + vec c)) t
  have hiff : (t + vec c ∈ cell c) ↔ t ∈ U := by
    show (t + vec c - vec c ∈ U) ↔ t ∈ U
    rw [add_sub_cancel_right]
  beta_reduce
  --> ⊢ (cell c).indicator g (t + vec c) = U.indicator (fun t => g (t + vec c)) t
  by_cases h : t ∈ U
  --> h : t ∈ U
  · rw [Set.indicator_of_mem (hiff.2 h), Set.indicator_of_mem h]
  --> h : t ∉ U
  · rw [Set.indicator_of_notMem (fun h' => h (hiff.1 h')), Set.indicator_of_notMem h]

end

-- ==== G2 ====
open MeasureTheory Set

noncomputable section

def form (κ : Space → ℝ) (n : ℕ) {ι : Type} [Fintype ι] (x : ι → Space) : ℝ :=
  (∑ i, ∑ j, κ (x i - x j)) - 2 * (∑ i, ∫ t in Bx n, κ (x i - Lm t))
    + ∫ t in Bx n, ∫ s in Bx n, κ (Lm t - Lm s)

lemma hilbert_pd {H : Type} [NormedAddCommGroup H] [InnerProductSpace ℝ H] [CompleteSpace H]
    (Γ : Space → H) (hΓ : Continuous Γ) (κ : Space → ℝ)
    (hκ : ∀ a b, inner ℝ (Γ a) (Γ b) = κ (a - b)) (n : ℕ) {ι : Type} [Fintype ι] (x : ι → Space) :
    0 ≤ form κ n x := by
  have hcomp : IsCompact (Bx n) := isCompact_Icc
  have hint : IntegrableOn (fun t => Γ (Lm t)) (Bx n) :=
    (hΓ.comp continuous_Lm).continuousOn.integrableOn_compact hcomp
  set I := ∫ t in Bx n, Γ (Lm t) with hI
  have h1 : ∀ c : H, inner ℝ c I = ∫ t in Bx n, inner ℝ c (Γ (Lm t)) :=
    fun c => (integral_inner hint c).symm
  have h0 : 0 ≤ inner ℝ ((∑ i, Γ (x i)) - I) ((∑ i, Γ (x i)) - I) := real_inner_self_nonneg
  have e1 : inner ℝ (∑ i, Γ (x i)) (∑ i, Γ (x i)) = ∑ i, ∑ j, κ (x i - x j) := by
    rw [sum_inner]; /-> ⊢ ∑ i, inner ℝ (Γ (x i)) (∑ i, Γ (x i)) = ∑ i, ∑ j, κ (x i - x j) -/ simp_rw [inner_sum, hκ]
  have e2 : inner ℝ (∑ i, Γ (x i)) I = ∑ i, ∫ t in Bx n, κ (x i - Lm t) := by
    rw [sum_inner]; /-> ⊢ ∑ i, inner ℝ (Γ (x i)) I = ∑ i, ∫ (t : T2) in Bx n, κ (x i - Lm t) -/ simp_rw [h1, hκ]
  have e3 : inner ℝ I I = ∫ t in Bx n, ∫ s in Bx n, κ (Lm t - Lm s) := by
    rw [h1]
    --> ⊢ ∫ (t : T2) in Bx n, inner ℝ I (Γ (Lm t)) = ∫ (t : T2) (s : T2) in Bx n, κ (Lm t - Lm s)
    refine integral_congr_ae (Filter.Eventually.of_forall (fun t => ?_))
    --> t : T2  ⊢ (fun t => inner ℝ I (Γ (Lm t))) t = (fun t => ∫ (s : T2) in Bx n, κ (Lm t - Lm s)) t
    beta_reduce
    --> ⊢ inner ℝ I (Γ (Lm t)) = ∫ (s : T2) in Bx n, κ (Lm t - Lm s)
    rw [real_inner_comm, h1]; /-> ⊢ ∫ (t_1 : T2) in Bx n, inner ℝ (Γ (Lm t)) (Γ (Lm t_1)) = ∫ (s : T2) in Bx n, κ (Lm t - Lm s) -/ simp_rw [hκ]
  rw [inner_sub_left, inner_sub_right, inner_sub_right, real_inner_comm (∑ i, Γ (x i)) I, e1, e2, e3] at h0
  --> h0 : 0 ≤ (∑ i, ∑ j, κ (x i - x j) - ∑ i, ∫ (t : T2) in Bx n, κ (x i - Lm t)) - ((∑ i, ∫ (t : T2) in Bx n, κ (x i - Lm t)) - ∫ (t : T2) (s : T2) in Bx n, κ (Lm t - Lm s))
  unfold form; /-> ⊢ 0 ≤ (∑ i, ∑ j, κ (x i - x j) - 2 * ∑ i, ∫ (t : T2) in Bx n, κ (x i - Lm t)) + ∫ (t : T2) (s : T2) in Bx n, κ (Lm t - Lm s) -/ linarith

def Kw (w : ℝ → ℝ) (v : Space) : ℝ := ∫ τ in Ioi (0 : ℝ), w τ * Real.exp (-τ ^ 2 * ‖v‖ ^ 2)

def Gf (w : ℝ → ℝ) (a : Space) (ω : ℝ × Space) : ℝ :=
  √(w ω.1 * (4 * ω.1 ^ 2 / Real.pi)) * Real.exp (-(2 * ω.1 ^ 2) * ‖a - ω.2‖ ^ 2)

lemma gauss_space {b : ℝ} (hb : 0 < b) (x : Space) :
    ∫ z : Space, Real.exp (-b * ‖x - z‖ ^ 2) = Real.pi / b := …  -- left out, as it's much like another proof

lemma gauss_space_integrable {b : ℝ} (hb : 0 < b) (x : Space) :
    Integrable (fun z : Space => Real.exp (-b * ‖x - z‖ ^ 2)) := by
  by_contra h
  --> h : ¬Integrable (fun z => Real.exp (-b * ‖x - z‖ ^ 2)) volume  ⊢ False
  have h1 := gauss_space hb x
  --> h1 : ∫ (z : Space), Real.exp (-b * ‖x - z‖ ^ 2) = Real.pi / b
  rw [integral_undef h] at h1
  --> h1 : 0 = Real.pi / b
  have : 0 < Real.pi / b := by positivity
  linarith

lemma Gf_mul (w : ℝ → ℝ) (hw0 : ∀ τ, 0 ≤ w τ) (a b : Space) (τ : ℝ) (z : Space) :
    Gf w a (τ, z) * Gf w b (τ, z) = (w τ * (4 * τ ^ 2 / Real.pi) * Real.exp (-τ ^ 2 * ‖a - b‖ ^ 2)) *
      Real.exp (-(4 * τ ^ 2) * ‖(1 / 2 : ℝ) • (a + b) - z‖ ^ 2) := by
  have hs : 0 ≤ w τ * (4 * τ ^ 2 / Real.pi) := mul_nonneg (hw0 τ) (by positivity)
  have hpar : ‖a - z‖ ^ 2 + ‖b - z‖ ^ 2 = (1 / 2) * ‖a - b‖ ^ 2 + 2 * ‖(1 / 2 : ℝ) • (a + b) - z‖ ^ 2 := by
    have h1 := parallelogram_law_with_norm ℝ (a - z) (b - z)
    --> h1 : ‖a - z + (b - z)‖ ^ 2 + ‖a - z - (b - z)‖ ^ 2 = 2 * (‖a - z‖ ^ 2 + ‖b - z‖ ^ 2)
    have h2 : (a - z) + (b - z) = (2 : ℝ) • ((1 / 2 : ℝ) • (a + b) - z) := by
      rw [smul_sub, smul_smul]; norm_num; rw [two_smul]; /-> ⊢ a - z + (b - z) = a + b - (z + z) -/ abel
    have h3 : (a - z) - (b - z) = a - b := by abel
    rw [h2, h3, norm_smul] at h1
    --> h1 : (‖2‖ * ‖(1 / 2) • (a + b) - z‖) ^ 2 + ‖a - b‖ ^ 2 = 2 * (‖a - z‖ ^ 2 + ‖b - z‖ ^ 2)
    have h4 : ‖(2:ℝ)‖ = 2 := by norm_num
    rw [h4] at h1
    --> h1 : (2 * ‖(1 / 2) • (a + b) - z‖) ^ 2 + ‖a - b‖ ^ 2 = 2 * (‖a - z‖ ^ 2 + ‖b - z‖ ^ 2)
    nlinarith [h1]
  unfold Gf
  --> ⊢ √(w (τ, z).1 * (4 * (τ, z).1 ^ 2 / Real.pi)) * Real.exp (-(2 * (τ, z).1 ^ 2) * ‖a - (τ, z).2‖ ^ 2) * (√(w (τ, z).1 * (4 * (τ, z).1 ^ 2 / Real.pi)) * Real.exp (-(2 * (τ, z).1 ^ 2) * ‖b - (τ, z).2‖ ^ 2)) = …
  simp only
  --> ⊢ √(w τ * (4 * τ ^ 2 / Real.pi)) * Real.exp (-(2 * τ ^ 2) * ‖a - z‖ ^ 2) * (√(w τ * (4 * τ ^ 2 / Real.pi)) * Real.exp (-(2 * τ ^ 2) * ‖b - z‖ ^ 2)) = …
  rw [mul_mul_mul_comm, Real.mul_self_sqrt hs, ← Real.exp_add,
    mul_assoc (w τ * (4 * τ ^ 2 / Real.pi)), ← Real.exp_add]
  --> ⊢ w τ * (4 * τ ^ 2 / Real.pi) * Real.exp (-(2 * τ ^ 2) * ‖a - z‖ ^ 2 + -(2 * τ ^ 2) * ‖b - z‖ ^ 2) = w τ * (4 * τ ^ 2 / Real.pi) * Real.exp (-τ ^ 2 * ‖a - b‖ ^ 2 + -(4 * τ ^ 2) * ‖(1 / 2) • (a + b) - z‖ ^ 2)
  congr 2
  --> ⊢ -(2 * τ ^ 2) * ‖a - z‖ ^ 2 + -(2 * τ ^ 2) * ‖b - z‖ ^ 2 = -τ ^ 2 * ‖a - b‖ ^ 2 + …
  have : -(2 * τ ^ 2) * ‖a - z‖ ^ 2 + -(2 * τ ^ 2) * ‖b - z‖ ^ 2
      = -(2 * τ ^ 2) * (‖a - z‖ ^ 2 + ‖b - z‖ ^ 2) := by ring
  rw [this, hpar]; /-> ⊢ -(2 * τ ^ 2) * (1 / 2 * ‖a - b‖ ^ 2 + 2 * ‖(1 / 2) • (a + b) - z‖ ^ 2) = … -/ ring

lemma Gf_int (w : ℝ → ℝ) (hw0 : ∀ τ, 0 ≤ w τ) (a b : Space) {τ : ℝ} (hτ : 0 < τ) :
    ∫ z, Gf w a (τ, z) * Gf w b (τ, z) = w τ * Real.exp (-τ ^ 2 * ‖a - b‖ ^ 2) := by
  simp_rw [Gf_mul w hw0]
  --> ⊢ ∫ (z : Space), w τ * (4 * τ ^ 2 / Real.pi) * Real.exp (-τ ^ 2 * ‖a - b‖ ^ 2) * Real.exp (-(4 * τ ^ 2) * ‖(1 / 2) • (a + b) - z‖ ^ 2) = …
  rw [integral_const_mul, gauss_space (by positivity)]
  --> ⊢ … * (Real.pi / (4 * τ ^ 2)) = …
  field_simp

lemma Gf_nonneg (w : ℝ → ℝ) (a : Space) (ω : ℝ × Space) : 0 ≤ Gf w a ω := by
  unfold Gf; /-> ⊢ 0 ≤ √(w ω.1 * (4 * ω.1 ^ 2 / Real.pi)) * Real.exp (-(2 * ω.1 ^ 2) * ‖a - ω.2‖ ^ 2) -/ positivity

lemma Gf_meas (w : ℝ → ℝ) (hwm : Measurable w) (a : Space) : Measurable (Gf w a) := by
  unfold Gf
  --> ⊢ Measurable fun ω => √(w ω.1 * (4 * ω.1 ^ 2 / Real.pi)) * Real.exp (-(2 * ω.1 ^ 2) * ‖a - ω.2‖ ^ 2)
  have h1 : Measurable (fun ω : ℝ × Space => w ω.1) := hwm.comp measurable_fst
  fun_prop

abbrev μω : Measure (ℝ × Space) := (volume.restrict (Ioi (0 : ℝ))).prod (volume : Measure Space)

lemma wexp_integrable (w : ℝ → ℝ) (hw0 : ∀ τ, 0 ≤ w τ) (hwm : Measurable w)
    (hwi : IntegrableOn w (Ioi 0)) (v : Space) :
    IntegrableOn (fun τ => w τ * Real.exp (-τ ^ 2 * ‖v‖ ^ 2)) (Ioi 0) := by
  refine Integrable.mono' hwi ?_ (Filter.Eventually.of_forall (fun τ => ?_))
  --> ⊢ AEStronglyMeasurable (fun τ => w τ * Real.exp (-τ ^ 2 * ‖v‖ ^ 2)) (volume.restrict (Ioi 0))
  · exact (hwm.mul (by fun_prop)).aestronglyMeasurable
  --> τ : ℝ  ⊢ ‖w τ * Real.exp (-τ ^ 2 * ‖v‖ ^ 2)‖ ≤ w τ
  · rw [Real.norm_of_nonneg (mul_nonneg (hw0 τ) (Real.exp_pos _).le)]
    --> ⊢ w τ * Real.exp (-τ ^ 2 * ‖v‖ ^ 2) ≤ w τ
    have : Real.exp (-τ ^ 2 * ‖v‖ ^ 2) ≤ 1 := Real.exp_le_one_iff.2 (by nlinarith [sq_nonneg τ, sq_nonneg ‖v‖, mul_nonneg (sq_nonneg τ) (sq_nonneg ‖v‖)])
    nlinarith [hw0 τ]

lemma Gf_mul_integrable (w : ℝ → ℝ) (hw0 : ∀ τ, 0 ≤ w τ) (hwm : Measurable w)
    (hwi : IntegrableOn w (Ioi 0)) (a b : Space) :
    Integrable (fun ω => Gf w a ω * Gf w b ω) μω := by
  have hm : AEStronglyMeasurable (fun ω => Gf w a ω * Gf w b ω) μω :=
    ((Gf_meas w hwm a).mul (Gf_meas w hwm b)).aestronglyMeasurable
  rw [integrable_prod_iff hm]
  --> ⊢ (∀ᵐ (x : ℝ) ∂volume.restrict (Ioi 0), Integrable (fun y => Gf w a (x, y) * Gf w b (x, y)) volume) ∧ Integrable (fun x => ∫ (y : Space), ‖Gf w a (x, y) * Gf w b (x, y)‖ ∂volume) (volume.restrict (Ioi 0))
  constructor
  --> ⊢ ∀ᵐ (x : ℝ) ∂volume.restrict (Ioi 0), Integrable (fun y => Gf w a (x, y) * Gf w b (x, y)) volume
  · rw [ae_restrict_iff' measurableSet_Ioi]
    --> ⊢ ∀ᵐ (x : ℝ), x ∈ Ioi 0 → Integrable (fun y => Gf w a (x, y) * Gf w b (x, y)) volume
    refine Filter.Eventually.of_forall (fun τ hτ => ?_)
    --> τ : ℝ;  hτ : τ ∈ Ioi 0  ⊢ Integrable (fun y => Gf w a (τ, y) * Gf w b (τ, y)) volume
    simp_rw [Gf_mul w hw0]
    --> ⊢ Integrable (fun y => w τ * (4 * τ ^ 2 / Real.pi) * Real.exp (-τ ^ 2 * ‖a - b‖ ^ 2) * Real.exp (-(4 * τ ^ 2) * ‖(1 / 2) • (a + b) - y‖ ^ 2)) volume
    exact (gauss_space_integrable (by have : (0:ℝ) < τ := hτ; positivity) _).const_mul _
  --> ⊢ Integrable (fun x => ∫ (y : Space), ‖Gf w a (x, y) * Gf w b (x, y)‖ ∂volume) (volume.restrict (Ioi 0))
  · refine (wexp_integrable w hw0 hwm hwi (a - b)).congr ?_
    --> ⊢ (fun τ => w τ * Real.exp (-τ ^ 2 * ‖a - b‖ ^ 2)) =ᵐ[volume.restrict (Ioi 0)] fun x => …
    rw [Filter.EventuallyEq, ae_restrict_iff' measurableSet_Ioi]
    --> ⊢ ∀ᵐ (x : ℝ), x ∈ Ioi 0 → w x * Real.exp (-x ^ 2 * ‖a - b‖ ^ 2) = …
    refine Filter.Eventually.of_forall (fun τ hτ => ?_)
    --> τ : ℝ;  hτ : τ ∈ Ioi 0
    --> ⊢ w τ * Real.exp (-τ ^ 2 * ‖a - b‖ ^ 2) = ∫ (y : Space), ‖Gf w a (τ, y) * Gf w b (τ, y)‖ ∂volume
    rw [← Gf_int w hw0 a b hτ]
    --> ⊢ ∫ (z : Space), Gf w a (τ, z) * Gf w b (τ, z) = ∫ (y : Space), ‖Gf w a (τ, y) * Gf w b (τ, y)‖ ∂volume
    refine integral_congr_ae (Filter.Eventually.of_forall (fun z => ?_))
    --> z : Space
    --> ⊢ (fun z => Gf w a (τ, z) * Gf w b (τ, z)) z = (fun y => ‖Gf w a (τ, y) * Gf w b (τ, y)‖) z
    exact (Real.norm_of_nonneg (mul_nonneg (Gf_nonneg _ _ _) (Gf_nonneg _ _ _))).symm

lemma Gf_memLp (w : ℝ → ℝ) (hw0 : ∀ τ, 0 ≤ w τ) (hwm : Measurable w)
    (hwi : IntegrableOn w (Ioi 0)) (a : Space) : MemLp (Gf w a) 2 μω := by
  rw [memLp_two_iff_integrable_sq (Gf_meas w hwm a).aestronglyMeasurable]
  --> ⊢ Integrable (fun x => Gf w a x ^ 2) μω
  simpa [sq] using Gf_mul_integrable w hw0 hwm hwi a a

lemma Kw_continuous (w : ℝ → ℝ) (hw0 : ∀ τ, 0 ≤ w τ) (hwm : Measurable w)
    (hwi : IntegrableOn w (Ioi 0)) : Continuous (Kw w) := by
  unfold Kw
  --> ⊢ Continuous fun v => ∫ (τ : ℝ) in Ioi 0, w τ * Real.exp (-τ ^ 2 * ‖v‖ ^ 2)
  refine continuous_of_dominated (bound := w) (fun v => ?_) (fun v => ?_) hwi ?_
  --> v : Space
  --> ⊢ AEStronglyMeasurable (fun τ => w τ * Real.exp (-τ ^ 2 * ‖v‖ ^ 2)) (volume.restrict (Ioi 0))
  · exact (hwm.mul (by fun_prop)).aestronglyMeasurable
  --> v : Space  ⊢ ∀ᵐ (a : ℝ) ∂volume.restrict (Ioi 0), ‖w a * Real.exp (-a ^ 2 * ‖v‖ ^ 2)‖ ≤ w a
  · refine Filter.Eventually.of_forall (fun τ => ?_)
    --> τ : ℝ  ⊢ ‖w τ * Real.exp (-τ ^ 2 * ‖v‖ ^ 2)‖ ≤ w τ
    rw [Real.norm_of_nonneg (mul_nonneg (hw0 τ) (Real.exp_pos _).le)]
    --> ⊢ w τ * Real.exp (-τ ^ 2 * ‖v‖ ^ 2) ≤ w τ
    have : Real.exp (-τ ^ 2 * ‖v‖ ^ 2) ≤ 1 := Real.exp_le_one_iff.2 (by nlinarith [sq_nonneg τ, sq_nonneg ‖v‖, mul_nonneg (sq_nonneg τ) (sq_nonneg ‖v‖)])
    nlinarith [hw0 τ]
  --> ⊢ ∀ᵐ (a : ℝ) ∂volume.restrict (Ioi 0), Continuous fun x => w a * Real.exp (-a ^ 2 * ‖x‖ ^ 2)
  · refine Filter.Eventually.of_forall (fun τ => ?_)
    --> τ : ℝ  ⊢ Continuous fun x => w τ * Real.exp (-τ ^ 2 * ‖x‖ ^ 2)
    fun_prop

theorem gauss_pd (w : ℝ → ℝ) (hw0 : ∀ τ, 0 ≤ w τ) (hwm : Measurable w)
    (hwi : IntegrableOn w (Ioi 0)) (n : ℕ) {ι : Type} [Fintype ι] (x : ι → Space) :
    0 ≤ form (Kw w) n x := by
  set Γ : Space → Lp ℝ 2 μω := fun a => (Gf_memLp w hw0 hwm hwi a).toLp (Gf w a) with hΓ
  have hin : ∀ a b, inner ℝ (Γ a) (Γ b) = Kw w (a - b) := by
    intro a b
    --> a b : Space
    rw [L2.inner_def]
    --> ⊢ ∫ (a_1 : ℝ × Space), inner ℝ (↑↑(Γ a) a_1) (↑↑(Γ b) a_1) ∂μω = Kw w (a - b)
    have h1 : ∫ ω, inner ℝ ((Γ a : ℝ × Space → ℝ) ω) ((Γ b : ℝ × Space → ℝ) ω) ∂μω
        = ∫ ω, Gf w a ω * Gf w b ω ∂μω := by
      refine integral_congr_ae ?_
      --> ⊢ (fun ω => inner ℝ (↑↑(Γ a) ω) (↑↑(Γ b) ω)) =ᵐ[μω] fun ω => Gf w a ω * Gf w b ω
      filter_upwards [(Gf_memLp w hw0 hwm hwi a).coeFn_toLp, (Gf_memLp w hw0 hwm hwi b).coeFn_toLp]
        with ω h1 h2
      --> ω : ℝ × Space;  h1 : ↑↑(MemLp.toLp (Gf w a) ⋯) ω = Gf w a ω
      --> h2 : ↑↑(MemLp.toLp (Gf w b) ⋯) ω = Gf w b ω  ⊢ inner ℝ (↑↑(Γ a) ω) (↑↑(Γ b) ω) = Gf w a ω * Gf w b ω
      rw [hΓ]; simp only [h1, h2]
      --> ⊢ inner ℝ (Gf w a ω) (Gf w b ω) = Gf w a ω * Gf w b ω
      simp [mul_comm]
    rw [h1, integral_prod _ (Gf_mul_integrable w hw0 hwm hwi a b)]
    --> ⊢ ∫ (x : ℝ) in Ioi 0, ∫ (y : Space), Gf w a (x, y) * Gf w b (x, y) ∂volume = Kw w (a - b)
    unfold Kw
    --> ⊢ … = ∫ (τ : ℝ) in Ioi 0, w τ * Real.exp (-τ ^ 2 * ‖a - b‖ ^ 2)
    refine setIntegral_congr_fun measurableSet_Ioi (fun τ hτ => ?_)
    --> τ : ℝ;  hτ : τ ∈ Ioi 0
    --> ⊢ ∫ (y : Space), Gf w a (τ, y) * Gf w b (τ, y) ∂volume = w τ * Real.exp (-τ ^ 2 * ‖a - b‖ ^ 2)
    exact Gf_int w hw0 a b hτ
  have hKc := Kw_continuous w hw0 hwm hwi
  --> hKc : Continuous (Kw w)
  have hnorm : ∀ a b, ‖Γ b - Γ a‖ = √(2 * Kw w 0 - 2 * Kw w (b - a)) := by
    intro a b
    --> a b : Space
    have : ‖Γ b - Γ a‖ ^ 2 = 2 * Kw w 0 - 2 * Kw w (b - a) := by
      rw [norm_sub_sq_real, ← real_inner_self_eq_norm_sq, ← real_inner_self_eq_norm_sq, hin, hin, hin]
      --> ⊢ Kw w (b - b) - 2 * Kw w (b - a) + Kw w (a - a) = 2 * Kw w 0 - 2 * Kw w (b - a)
      simp; /-> ⊢ Kw w 0 - 2 * Kw w (b - a) + Kw w 0 = 2 * Kw w 0 - 2 * Kw w (b - a) -/ ring
    rw [← this, Real.sqrt_sq (norm_nonneg _)]
  have hcont : Continuous Γ := by
    rw [continuous_iff_continuousAt]
    --> ⊢ ∀ (x : Space), ContinuousAt Γ x
    intro a
    --> a : Space  ⊢ ContinuousAt Γ a
    rw [ContinuousAt, tendsto_iff_norm_sub_tendsto_zero]
    --> ⊢ Filter.Tendsto (fun e => ‖Γ e - Γ a‖) (nhds a) (nhds 0)
    simp_rw [hnorm a]
    --> ⊢ Filter.Tendsto (fun e => √(2 * Kw w 0 - 2 * Kw w (e - a))) (nhds a) (nhds 0)
    have hc : Continuous (fun b => √(2 * Kw w 0 - 2 * Kw w (b - a))) := by fun_prop
    have := hc.tendsto a
    --> this : Filter.Tendsto (fun b => √(2 * Kw w 0 - 2 * Kw w (b - a))) (nhds a) (nhds √(2 * Kw w 0 - 2 * Kw w (a - a)))
    simpa using this
  exact hilbert_pd Γ hcont (Kw w) hin n x

end

-- ==== G3 ====
open MeasureTheory Set

noncomputable section

def c0 : ℝ := 2 / √Real.pi

lemma c0_pos : 0 < c0 := by unfold c0; positivity

def wT (T : ℝ) (τ : ℝ) : ℝ := if τ ≤ T then c0 else 0

lemma wT_nonneg (T τ : ℝ) : 0 ≤ wT T τ := by
  unfold wT; /-> ⊢ 0 ≤ if τ ≤ T then c0 else 0 -/ split_ifs <;> simp [c0_pos.le]

lemma wT_meas (T : ℝ) : Measurable (wT T) :=
  Measurable.ite measurableSet_Iic measurable_const measurable_const

lemma wT_eq (T : ℝ) (g : ℝ → ℝ) : (fun τ => wT T τ * g τ) = (Iic T).indicator (fun τ => c0 * g τ) := by
  ext τ
  --> τ : ℝ  ⊢ wT T τ * g τ = (Iic T).indicator (fun τ => c0 * g τ) τ
  by_cases h : τ ≤ T
  --> h : τ ≤ T
  · rw [Set.indicator_of_mem (show τ ∈ Iic T from h)]; /-> ⊢ wT T τ * g τ = c0 * g τ -/ simp [wT, h]
  --> h : ¬τ ≤ T
  · rw [Set.indicator_of_notMem (show τ ∉ Iic T from h)]; /-> ⊢ wT T τ * g τ = 0 -/ simp [wT, h]

lemma wT_int (T : ℝ) : IntegrableOn (wT T) (Ioi 0) := by
  have h := wT_eq T (fun _ => 1)
  --> h : (fun τ => wT T τ * 1) = (Iic T).indicator fun τ => c0 * 1
  simp only [mul_one] at h
  --> h : (fun τ => wT T τ) = (Iic T).indicator fun τ => c0
  have h' : wT T = (Iic T).indicator (fun _ => c0) := h
  --> h' : wT T = (Iic T).indicator fun x => c0
  rw [h', IntegrableOn, integrable_indicator_iff measurableSet_Iic, IntegrableOn, Measure.restrict_restrict measurableSet_Iic]
  --> ⊢ Integrable (fun x => c0) (volume.restrict (Iic T ∩ Ioi 0))
  have : Iic T ∩ Ioi 0 = Ioc 0 T := by ext; /-> ⊢ x✝ ∈ Iic T ∩ Ioi 0 ↔ x✝ ∈ Ioc 0 T -/ simp [and_comm]
  rw [this]
  --> ⊢ Integrable (fun x => c0) (volume.restrict (Ioc 0 T))
  exact integrableOn_const (by simp)

def KT (T : ℝ) : Space → ℝ := Kw (wT T)

def Sk (T : ℝ) (v : Space) : ℝ := c0 * ∫ τ in Ioi T, Real.exp (-τ ^ 2 * ‖v‖ ^ 2)

lemma KT_eq (T : ℝ) (v : Space) : KT T v = c0 * ∫ τ in Ioc 0 T, Real.exp (-τ ^ 2 * ‖v‖ ^ 2) := by
  unfold KT Kw
  --> ⊢ ∫ (τ : ℝ) in Ioi 0, wT T τ * Real.exp (-τ ^ 2 * ‖v‖ ^ 2) = …
  rw [wT_eq, setIntegral_indicator measurableSet_Iic, Ioi_inter_Iic, integral_const_mul]

lemma KT_zero {T : ℝ} (hT : 0 ≤ T) : KT T 0 = c0 * T := by
  rw [KT_eq]; /-> ⊢ c0 * ∫ (τ : ℝ) in Ioc 0 T, Real.exp (-τ ^ 2 * ‖0‖ ^ 2) = c0 * T -/ simp [hT]

lemma Sk_nonneg (T : ℝ) (v : Space) : 0 ≤ Sk T v :=
  mul_nonneg c0_pos.le (integral_nonneg (fun _ => (Real.exp_pos _).le))

lemma KT_nonneg (T : ℝ) (v : Space) : 0 ≤ KT T v := by
  rw [KT_eq]; /-> ⊢ 0 ≤ c0 * ∫ (τ : ℝ) in Ioc 0 T, Real.exp (-τ ^ 2 * ‖v‖ ^ 2) -/ exact mul_nonneg c0_pos.le (integral_nonneg (fun _ => (Real.exp_pos _).le))

lemma exp_int {r : ℝ} (hr : 0 < r) : Integrable (fun τ : ℝ => Real.exp (-τ ^ 2 * r ^ 2)) := by
  have := integrable_exp_neg_mul_sq (b := r ^ 2) (by positivity)
  refine this.congr (Filter.Eventually.of_forall (fun τ => ?_))
  beta_reduce; congr 1; ring

lemma coul_gauss {r : ℝ} (hr : 0 < r) : c0 * ∫ τ in Ioi (0:ℝ), Real.exp (-τ ^ 2 * r ^ 2) = 1 / r := by
  have h := integral_gaussian_Ioi (r ^ 2)
  --> h : ∫ (x : ℝ) in Ioi 0, Real.exp (-r ^ 2 * x ^ 2) = √(Real.pi / r ^ 2) / 2
  have e : (fun τ : ℝ => Real.exp (-τ ^ 2 * r ^ 2)) = fun τ => Real.exp (-r ^ 2 * τ ^ 2) := by
    ext τ; congr 1; /-> τ : ℝ  ⊢ -τ ^ 2 * r ^ 2 = -r ^ 2 * τ ^ 2 -/ ring
  rw [e, h, Real.sqrt_div Real.pi_pos.le, Real.sqrt_sq hr.le]
  --> ⊢ c0 * (√Real.pi / r / 2) = 1 / r
  unfold c0
  --> ⊢ 2 / √Real.pi * (√Real.pi / r / 2) = 1 / r
  have : √Real.pi ≠ 0 := by positivity
  field_simp

lemma f_split {T : ℝ} (hT : 0 ≤ T) {v : Space} (hv : v ≠ 0) : 1 / ‖v‖ = KT T v + Sk T v := by
  have hr : 0 < ‖v‖ := norm_pos_iff.2 hv
  rw [← coul_gauss hr, KT_eq, Sk, ← mul_add, ← Ioc_union_Ioi_eq_Ioi hT,
    setIntegral_union (Ioc_disjoint_Ioi le_rfl) measurableSet_Ioi (exp_int hr).integrableOn
      (exp_int hr).integrableOn]

def hS (T : ℝ) (w : T2) : ℝ := Sk T (Lm w)

def sp (T : ℝ) : ℝ := c0 * Real.pi / (T * detL)

lemma hS_nonneg (T : ℝ) (w : T2) : 0 ≤ hS T w := Sk_nonneg _ _

lemma hS_neg (T : ℝ) (w : T2) : hS T (-w) = hS T w := by
  unfold hS Sk; /-> ⊢ c0 * ∫ (τ : ℝ) in Ioi T, Real.exp (-τ ^ 2 * ‖Lm (-w)‖ ^ 2) = c0 * ∫ (τ : ℝ) in Ioi T, Real.exp (-τ ^ 2 * ‖Lm w‖ ^ 2) -/ rw [Lm_neg, norm_neg]

lemma hS_smeas (T : ℝ) : StronglyMeasurable (hS T) := by
  unfold hS Sk
  --> ⊢ StronglyMeasurable fun w => c0 * ∫ (τ : ℝ) in Ioi T, Real.exp (-τ ^ 2 * ‖Lm w‖ ^ 2)
  refine StronglyMeasurable.const_mul ?_ _
  --> ⊢ StronglyMeasurable fun w => ∫ (τ : ℝ) in Ioi T, Real.exp (-τ ^ 2 * ‖Lm w‖ ^ 2)
  refine StronglyMeasurable.integral_prod_right (f := fun (w : T2) (τ : ℝ) => Real.exp (-τ ^ 2 * ‖Lm w‖ ^ 2)) ?_
  --> ⊢ StronglyMeasurable (Function.uncurry fun w τ => Real.exp (-τ ^ 2 * ‖Lm w‖ ^ 2))
  have := continuous_Lm
  --> this : Continuous Lm
  have hc : Continuous (Function.uncurry fun (w : T2) (τ : ℝ) => Real.exp (-τ ^ 2 * ‖Lm w‖ ^ 2)) := by
    unfold Function.uncurry; /-> ⊢ Continuous fun a => (fun w τ => Real.exp (-τ ^ 2 * ‖Lm w‖ ^ 2)) a.1 a.2 -/ fun_prop
  exact hc.stronglyMeasurable

lemma inv_sq_int {T : ℝ} (hT : 0 < T) : IntegrableOn (fun τ : ℝ => Real.pi / (τ ^ 2 * detL)) (Ioi T) ∧
    ∫ τ in Ioi T, Real.pi / (τ ^ 2 * detL) = Real.pi / (T * detL) := by
  have h1 := integrableOn_Ioi_rpow_of_lt (a := -2) (by norm_num) hT
  --> h1 : IntegrableOn (fun t => t ^ (-2)) (Ioi T) volume
  have h2 := integral_Ioi_rpow_of_lt (a := -2) (by norm_num) hT
  --> h2 : ∫ (t : ℝ) in Ioi T, t ^ (-2) = -T ^ (-2 + 1) / (-2 + 1)
  have e : ∀ τ ∈ Ioi T, Real.pi / detL * τ ^ (-2 : ℝ) = Real.pi / (τ ^ 2 * detL) := by
    intro τ hτ
    --> τ : ℝ;  hτ : τ ∈ Ioi T
    have hτ0 : 0 < τ := lt_trans hT hτ
    rw [Real.rpow_neg hτ0.le, Real.rpow_two]
    --> ⊢ Real.pi / detL * (τ ^ 2)⁻¹ = Real.pi / (τ ^ 2 * detL)
    have := detL_pos.ne'
    --> this : detL ≠ 0
    field_simp
  constructor
  --> ⊢ IntegrableOn (fun τ => Real.pi / (τ ^ 2 * detL)) (Ioi T) volume
  · exact IntegrableOn.congr_fun (h1.const_mul (Real.pi / detL)) e measurableSet_Ioi
  --> ⊢ ∫ (τ : ℝ) in Ioi T, Real.pi / (τ ^ 2 * detL) = Real.pi / (T * detL)
  · rw [← setIntegral_congr_fun measurableSet_Ioi e, integral_const_mul, h2]
    --> ⊢ Real.pi / detL * (-T ^ (-2 + 1) / (-2 + 1)) = Real.pi / (T * detL)
    have h3 : T ^ ((-2 : ℝ) + 1) = T⁻¹ := by
      rw [show (-2 : ℝ) + 1 = -1 by norm_num, Real.rpow_neg_one]
    rw [h3]
    --> ⊢ Real.pi / detL * (-T⁻¹ / (-2 + 1)) = Real.pi / (T * detL)
    have := detL_pos.ne'
    --> this : detL ≠ 0
    field_simp; /-> ⊢ -1 = -2 + 1 -/ ring

lemma F_integrable {T : ℝ} (hT : 0 < T) :
    Integrable (fun p : T2 × ℝ => Real.exp (-p.2 ^ 2 * ‖Lm p.1‖ ^ 2))
      ((volume : Measure T2).prod (volume.restrict (Ioi T))) := by
  have := continuous_Lm
  --> this : Continuous Lm
  have hc : Continuous (fun p : T2 × ℝ => Real.exp (-p.2 ^ 2 * ‖Lm p.1‖ ^ 2)) := by fun_prop
  rw [integrable_prod_iff' hc.aestronglyMeasurable]
  --> ⊢ (∀ᵐ (y : ℝ) ∂volume.restrict (Ioi T), Integrable (fun x => Real.exp (-(x, y).2 ^ 2 * ‖Lm (x, y).1‖ ^ 2)) volume) ∧ Integrable (fun y => ∫ (x : T2), ‖Real.exp (-(x, y).2 ^ 2 * ‖Lm (x, y).1‖ ^ 2)‖ ∂volume) (volume.restrict (Ioi T))
  have key : ∀ τ ∈ Ioi T, (fun w : T2 => Real.exp (-τ ^ 2 * ‖Lm w‖ ^ 2))
      = fun w : T2 => Real.exp (-τ ^ 2 * ‖(0 : Space) - Lm w‖ ^ 2) := by
    intro τ _; ext w; /-> τ : ℝ;  a✝ : τ ∈ Ioi T;  w : T2  ⊢ Real.exp (-τ ^ 2 * ‖Lm w‖ ^ 2) = Real.exp (-τ ^ 2 * ‖0 - Lm w‖ ^ 2) -/ simp
  constructor
  --> ⊢ ∀ᵐ (y : ℝ) ∂volume.restrict (Ioi T), Integrable (fun x => Real.exp (-(x, y).2 ^ 2 * ‖Lm (x, y).1‖ ^ 2)) volume
  · rw [ae_restrict_iff' measurableSet_Ioi]
    --> ⊢ ∀ᵐ (x : ℝ), x ∈ Ioi T → Integrable (fun x_1 => Real.exp (-(x_1, x).2 ^ 2 * ‖Lm (x_1, x).1‖ ^ 2)) volume
    refine Filter.Eventually.of_forall (fun τ hτ => ?_)
    --> τ : ℝ;  hτ : τ ∈ Ioi T  ⊢ Integrable (fun x => Real.exp (-(x, τ).2 ^ 2 * ‖Lm (x, τ).1‖ ^ 2)) volume
    have hτ0 : 0 < τ := lt_trans hT hτ
    simp only
    --> ⊢ Integrable (fun x => Real.exp (-τ ^ 2 * ‖Lm x‖ ^ 2)) volume
    rw [key τ hτ]
    --> ⊢ Integrable (fun w => Real.exp (-τ ^ 2 * ‖0 - Lm w‖ ^ 2)) volume
    exact gauss_T2_integrable (by positivity) 0
  --> ⊢ Integrable (fun y => ∫ (x : T2), ‖Real.exp (-(x, y).2 ^ 2 * ‖Lm (x, y).1‖ ^ 2)‖ ∂volume) (volume.restrict (Ioi T))
  · refine (inv_sq_int hT).1.congr_fun (fun τ hτ => ?_) measurableSet_Ioi
    --> τ : ℝ;  hτ : τ ∈ Ioi T
    --> ⊢ (fun τ => Real.pi / (τ ^ 2 * detL)) τ = ∫ (x : T2), ‖Real.exp (-(x, τ).2 ^ 2 * ‖Lm (x, τ).1‖ ^ 2)‖ ∂volume
    have hτ0 : 0 < τ := lt_trans hT hτ
    simp only [Real.norm_of_nonneg (Real.exp_pos _).le]
    --> ⊢ Real.pi / (τ ^ 2 * detL) = ∫ (x : T2), Real.exp (-τ ^ 2 * ‖Lm x‖ ^ 2) ∂volume
    rw [key τ hτ, gauss_T2 (by positivity) 0]

lemma hS_integrable {T : ℝ} (hT : 0 < T) : Integrable (hS T) := by
  unfold hS Sk
  --> ⊢ Integrable (fun w => c0 * ∫ (τ : ℝ) in Ioi T, Real.exp (-τ ^ 2 * ‖Lm w‖ ^ 2)) volume
  exact ((F_integrable hT).integral_prod_left).const_mul c0

lemma hS_integral {T : ℝ} (hT : 0 < T) : ∫ w, hS T w = sp T := by
  unfold hS Sk
  --> ⊢ ∫ (w : T2), c0 * ∫ (τ : ℝ) in Ioi T, Real.exp (-τ ^ 2 * ‖Lm w‖ ^ 2) = sp T
  rw [integral_const_mul,
    integral_integral_swap (f := fun (w : T2) (τ : ℝ) => Real.exp (-τ ^ 2 * ‖Lm w‖ ^ 2)) (F_integrable hT)]
  --> ⊢ c0 * ∫ (y : ℝ) in Ioi T, ∫ (x : T2), Real.exp (-y ^ 2 * ‖Lm x‖ ^ 2) = sp T
  have : ∫ τ in Ioi T, ∫ w : T2, Real.exp (-τ ^ 2 * ‖Lm w‖ ^ 2) = ∫ τ in Ioi T, Real.pi / (τ ^ 2 * detL) := by
    refine setIntegral_congr_fun measurableSet_Ioi (fun τ hτ => ?_)
    --> τ : ℝ;  hτ : τ ∈ Ioi T  ⊢ ∫ (w : T2), Real.exp (-τ ^ 2 * ‖Lm w‖ ^ 2) = Real.pi / (τ ^ 2 * detL)
    have hτ0 : 0 < τ := lt_trans hT hτ
    have := gauss_T2 (b := τ ^ 2) (by positivity) 0
    --> this : ∫ (t : T2), Real.exp (-τ ^ 2 * ‖0 - Lm t‖ ^ 2) = Real.pi / (τ ^ 2 * detL)
    simpa using this
  rw [this, (inv_sq_int hT).2]
  --> ⊢ c0 * (Real.pi / (T * detL)) = sp T
  unfold sp; /-> ⊢ c0 * (Real.pi / (T * detL)) = c0 * Real.pi / (T * detL) -/ ring

end

-- ==== G4 ====
open MeasureTheory Set

noncomputable section

def Sb (T : ℝ) (n : ℕ) (r : Space) : ℝ := ∫ t in Bx n, Sk T (r - Lm t)
def Kb (T : ℝ) (n : ℕ) (r : Space) : ℝ := ∫ t in Bx n, KT T (r - Lm t)

lemma Sk_eq_hS (T : ℝ) (r : Space) (t : T2) : Sk T (r - Lm t) = hS T (Linv r - t) := by
  unfold hS; /-> ⊢ Sk T (r - Lm t) = Sk T (Lm (Linv r - t)) -/ rw [Lm_sub, Lm_Linv]

lemma Sk_int {T : ℝ} (hT : 0 < T) (r : Space) : Integrable (fun t => Sk T (r - Lm t)) := by
  simp_rw [Sk_eq_hS]
  --> ⊢ Integrable (fun t => hS T (Linv r - t)) volume
  exact (hS_integrable hT).comp_sub_left _

lemma Sb_nonneg (T : ℝ) (n : ℕ) (r : Space) : 0 ≤ Sb T n r :=
  integral_nonneg (fun _ => Sk_nonneg _ _)

lemma Sb_le {T : ℝ} (hT : 0 < T) (n : ℕ) (r : Space) : Sb T n r ≤ sp T := by
  unfold Sb
  --> ⊢ ∫ (t : T2) in Bx n, Sk T (r - Lm t) ≤ sp T
  calc ∫ t in Bx n, Sk T (r - Lm t) ≤ ∫ t, Sk T (r - Lm t) :=
        setIntegral_le_integral (Sk_int hT r) (Filter.Eventually.of_forall (fun _ => Sk_nonneg _ _))
    _ = sp T := by
        simp_rw [Sk_eq_hS]
        --> ⊢ ∫ (t : T2), hS T (Linv r - t) = sp T
        rw [integral_sub_left_eq_self (hS T) volume (Linv r), hS_integral hT]

lemma KT_cont (T : ℝ) : Continuous (KT T) :=
  Kw_continuous _ (wT_nonneg T) (wT_meas T) (wT_int T)

lemma KT_le {T : ℝ} (hT : 0 ≤ T) (v : Space) : KT T v ≤ c0 * T := by
  rw [KT_eq]
  --> ⊢ c0 * ∫ (τ : ℝ) in Ioc 0 T, Real.exp (-τ ^ 2 * ‖v‖ ^ 2) ≤ c0 * T
  refine mul_le_mul_of_nonneg_left ?_ c0_pos.le
  --> ⊢ ∫ (τ : ℝ) in Ioc 0 T, Real.exp (-τ ^ 2 * ‖v‖ ^ 2) ≤ T
  have h1 : ∫ τ in Ioc 0 T, Real.exp (-τ ^ 2 * ‖v‖ ^ 2) ≤ ∫ τ in Ioc 0 T, (1 : ℝ) := by
    refine integral_mono_of_nonneg (Filter.Eventually.of_forall (fun _ => (Real.exp_pos _).le))
      (integrableOn_const (by simp)) (Filter.Eventually.of_forall (fun τ => ?_))
    --> τ : ℝ  ⊢ (fun τ => Real.exp (-τ ^ 2 * ‖v‖ ^ 2)) τ ≤ (fun τ => 1) τ
    exact Real.exp_le_one_iff.2 (by nlinarith [mul_nonneg (sq_nonneg τ) (sq_nonneg ‖v‖)])
  simpa [hT] using h1

lemma Bx_compact (n : ℕ) : IsCompact (Bx n) := isCompact_Icc
lemma Bx_meas (n : ℕ) : MeasurableSet (Bx n) := measurableSet_Icc
lemma Bx_fin (n : ℕ) : volume (Bx n) ≠ ⊤ := (Bx_compact n).measure_lt_top.ne

lemma KT_intOn (T : ℝ) (n : ℕ) (r : Space) : IntegrableOn (fun t => KT T (r - Lm t)) (Bx n) := by
  have := KT_cont T
  --> this : Continuous (KT T)
  have := continuous_Lm
  --> this : Continuous Lm
  have hc : Continuous (fun t => KT T (r - Lm t)) := by fun_prop
  exact hc.continuousOn.integrableOn_compact (Bx_compact n)

lemma bg_split {T : ℝ} (hT : 0 < T) (n : ℕ) (r : Space) : background n r = Kb T n r + Sb T n r := by
  have h0 : background n r = ∫ t in Bx n, 1 / ‖r - Lm t‖ := rfl
  rw [h0, Kb, Sb, ← integral_add (KT_intOn T n r) (Sk_int hT r).integrableOn]
  --> ⊢ ∫ (t : T2) in Bx n, 1 / ‖r - Lm t‖ = ∫ (a : T2) in Bx n, KT T (r - Lm a) + Sk T (r - Lm a)
  refine integral_congr_ae (ae_restrict_of_ae ?_)
  --> ⊢ ∀ᵐ (x : T2), (fun t => 1 / ‖r - Lm t‖) x = (fun a => KT T (r - Lm a) + Sk T (r - Lm a)) x
  have hne : ∀ᵐ t : T2, t ≠ Linv r := by simp [ae_iff]
  filter_upwards [hne] with t ht
  --> t : T2;  ht : t ≠ Linv r  ⊢ 1 / ‖r - Lm t‖ = KT T (r - Lm t) + Sk T (r - Lm t)
  refine f_split hT.le (fun h => ht ?_)
  --> h : r - Lm t = 0  ⊢ t = Linv r
  apply Lm_inj
  --> ⊢ Lm t = Lm (Linv r)
  rw [Lm_Linv]; /-> ⊢ Lm t = r -/ exact (sub_eq_zero.1 h).symm

lemma conv_intOn (n : ℕ) (g : T2 → ℝ) (hg : StronglyMeasurable g) (C : ℝ)
    (hC : ∀ t0, ‖∫ t in Bx n, g (t0 - t)‖ ≤ C) :
    IntegrableOn (fun t0 => ∫ t in Bx n, g (t0 - t)) (Bx n) := by
  refine Measure.integrableOn_of_bounded (M := C) (Bx_fin n) ?_ (Filter.Eventually.of_forall hC)
  --> ⊢ AEStronglyMeasurable (fun t0 => ∫ (t : T2) in Bx n, g (t0 - t)) volume
  refine (StronglyMeasurable.integral_prod_right (f := fun t0 t => g (t0 - t)) ?_).aestronglyMeasurable
  --> ⊢ StronglyMeasurable (Function.uncurry fun t0 t => g (t0 - t))
  exact hg.comp_measurable (measurable_fst.sub measurable_snd)

lemma SbL_intOn {T : ℝ} (hT : 0 < T) (n : ℕ) : IntegrableOn (fun t0 => Sb T n (Lm t0)) (Bx n) := by
  have h := conv_intOn n (hS T) (hS_smeas T) (sp T) (fun t0 => by
    --> t0 : T2  ⊢ ‖∫ (t : T2) in Bx n, hS T (t0 - t)‖ ≤ sp T
    have h1 := Sb_le hT n (Lm t0)
    --> h1 : Sb T n (Lm t0) ≤ sp T
    have h2 := Sb_nonneg T n (Lm t0)
    --> h2 : 0 ≤ Sb T n (Lm t0)
    unfold Sb at h1 h2
    --> h1 : ∫ (t : T2) in Bx n, Sk T (Lm t0 - Lm t) ≤ sp T;  h2 : 0 ≤ ∫ (t : T2) in Bx n, Sk T (Lm t0 - Lm t)
    simp_rw [← Lm_sub] at h1 h2
    --> h1 : ∫ (t : T2) in Bx n, Sk T (Lm (t0 - t)) ≤ sp T;  h2 : 0 ≤ ∫ (t : T2) in Bx n, Sk T (Lm (t0 - t))
    show ‖∫ t in Bx n, Sk T (Lm (t0 - t))‖ ≤ sp T
    rw [Real.norm_of_nonneg h2]; /-> ⊢ ∫ (t : T2) in Bx n, Sk T (Lm (t0 - t)) ≤ sp T -/ exact h1)
  --> h : IntegrableOn (fun t0 => ∫ (t : T2) in Bx n, hS T (t0 - t)) (Bx n) volume
  refine h.congr_fun (fun t0 _ => ?_) (Bx_meas n)
  --> t0 : T2;  x✝ : t0 ∈ Bx n  ⊢ (fun t0 => ∫ (t : T2) in Bx n, hS T (t0 - t)) t0 = Sb T n (Lm t0)
  unfold Sb hS; /-> ⊢ (fun t0 => ∫ (t : T2) in Bx n, Sk T (Lm (t0 - t))) t0 = ∫ (t : T2) in Bx n, Sk T (Lm t0 - Lm t) -/ simp_rw [Lm_sub]

lemma KbL_intOn (T : ℝ) (n : ℕ) : IntegrableOn (fun t0 => Kb T n (Lm t0)) (Bx n) := by
  have h1 := KT_cont T
  --> h1 : Continuous (KT T)
  have h2 := continuous_Lm
  --> h2 : Continuous Lm
  have hc : Continuous (fun w => KT T (Lm w)) := by fun_prop
  obtain ⟨C, hC⟩ : ∃ C, ∀ t0, ‖∫ t in Bx n, KT T (Lm (t0 - t))‖ ≤ C := by
    by_cases hT : 0 ≤ T
    --> hT : 0 ≤ T
    · refine ⟨c0 * T * (volume (Bx n)).toReal, fun t0 => ?_⟩
      --> t0 : T2  ⊢ ‖∫ (t : T2) in Bx n, KT T (Lm (t0 - t))‖ ≤ c0 * T * (volume (Bx n)).toReal
      refine norm_setIntegral_le_of_norm_le_const (Bx_compact n).measure_lt_top (fun t _ => ?_)
      --> t : T2;  x✝ : t ∈ Bx n  ⊢ ‖KT T (Lm (t0 - t))‖ ≤ c0 * T
      rw [Real.norm_of_nonneg (KT_nonneg _ _)]; /-> ⊢ KT T (Lm (t0 - t)) ≤ c0 * T -/ exact KT_le hT _
    --> hT : ¬0 ≤ T
    · refine ⟨0, fun t0 => ?_⟩
      --> t0 : T2  ⊢ ‖∫ (t : T2) in Bx n, KT T (Lm (t0 - t))‖ ≤ 0
      have : ∀ v, KT T v = 0 := by
        intro v; rw [KT_eq, Ioc_eq_empty (by linarith : ¬ (0 < T))]; /-> v : Space  ⊢ c0 * ∫ (τ : ℝ) in ∅, Real.exp (-τ ^ 2 * ‖v‖ ^ 2) = 0 -/ simp
      simp [this]
  have h := conv_intOn n (fun w => KT T (Lm w)) hc.stronglyMeasurable C hC
  --> h : IntegrableOn (fun t0 => ∫ (t : T2) in Bx n, KT T (Lm (t0 - t))) (Bx n) volume
  refine h.congr_fun (fun t0 _ => ?_) (Bx_meas n)
  --> t0 : T2;  x✝ : t0 ∈ Bx n  ⊢ (fun t0 => ∫ (t : T2) in Bx n, KT T (Lm (t0 - t))) t0 = Kb T n (Lm t0)
  unfold Kb; /-> ⊢ (fun t0 => ∫ (t : T2) in Bx n, KT T (Lm (t0 - t))) t0 = ∫ (t : T2) in Bx n, KT T (Lm t0 - Lm t) -/ simp_rw [Lm_sub]

lemma pair_sum {N : ℕ} (a : Fin N → Fin N → ℝ) (hs : ∀ i j, a i j = a j i) :
    ∑ i, ∑ j, a i j = 2 * (∑ i, ∑ j ∈ Finset.Iio i, a i j) + ∑ i, a i i := …  -- left out, as it's proved elsewhere

theorem master {T : ℝ} (hT : 0 < T) (n N : ℕ) (x : Fin N → Space) (hx : ∀ i j, i ≠ j → x i ≠ x j) :
    coulomb n x = form (KT T) n x / 2 - N * (c0 * T) / 2 + (∑ i, ∑ j ∈ Finset.Iio i, Sk T (x i - x j))
      - (∑ i, Sb T n (x i)) + (∫ t in Bx n, Sb T n (Lm t)) / 2 := by
  have hK : ∑ i, ∑ j, KT T (x i - x j) = 2 * (∑ i, ∑ j ∈ Finset.Iio i, KT T (x i - x j)) + N * (c0 * T) := by
    rw [pair_sum (fun i j => KT T (x i - x j))]
    --> ⊢ 2 * ∑ i, ∑ j < i, KT T (x i - x j) + ∑ i, KT T (x i - x i) = …
    · simp [KT_zero hT.le]
    --> ⊢ ∀ (i j : Fin N), KT T (x i - x j) = KT T (x j - x i)
    · intro i j
      --> i j : Fin N
      simp only [KT_eq]
      --> ⊢ c0 * ∫ (τ : ℝ) in Ioc 0 T, Real.exp (-τ ^ 2 * ‖x i - x j‖ ^ 2) = c0 * ∫ (τ : ℝ) in Ioc 0 T, Real.exp (-τ ^ 2 * ‖x j - x i‖ ^ 2)
      rw [← norm_neg (x i - x j), neg_sub]
  have hp : ∑ i, ∑ j ∈ Finset.Iio i, 1 / ‖x i - x j‖ = (∑ i, ∑ j ∈ Finset.Iio i, KT T (x i - x j))
      + ∑ i, ∑ j ∈ Finset.Iio i, Sk T (x i - x j) := by
    rw [← Finset.sum_add_distrib]
    --> ⊢ ∑ i, ∑ j < i, 1 / ‖x i - x j‖ = ∑ x_1, (∑ j < x_1, KT T (x x_1 - x j) + ∑ j < x_1, Sk T (x x_1 - x j))
    refine Finset.sum_congr rfl (fun i _ => ?_)
    --> i : Fin N;  x✝ : i ∈ Finset.univ
    --> ⊢ ∑ j < i, 1 / ‖x i - x j‖ = ∑ j < i, KT T (x i - x j) + ∑ j < i, Sk T (x i - x j)
    rw [← Finset.sum_add_distrib]
    --> ⊢ ∑ j < i, 1 / ‖x i - x j‖ = ∑ x_1 < i, (KT T (x i - x x_1) + Sk T (x i - x x_1))
    refine Finset.sum_congr rfl (fun j hj => ?_)
    --> j : Fin N;  hj : j ∈ Finset.Iio i  ⊢ 1 / ‖x i - x j‖ = KT T (x i - x j) + Sk T (x i - x j)
    refine f_split hT.le (sub_ne_zero.2 (hx i j ?_))
    --> ⊢ i ≠ j
    exact (ne_of_lt (Finset.mem_Iio.1 hj)).symm
  have hb : ∑ i, background n (x i) = (∑ i, Kb T n (x i)) + ∑ i, Sb T n (x i) := by
    rw [← Finset.sum_add_distrib]
    --> ⊢ ∑ i, background n (x i) = ∑ x_1, (Kb T n (x x_1) + Sb T n (x x_1))
    exact Finset.sum_congr rfl (fun i _ => bg_split hT n _)
  have hbb : ∫ t in Bx n, background n (Lm t) = (∫ t in Bx n, Kb T n (Lm t)) + ∫ t in Bx n, Sb T n (Lm t) := by
    rw [← integral_add (KbL_intOn T n) (SbL_intOn hT n)]
    --> ⊢ ∫ (t : T2) in Bx n, background n (Lm t) = ∫ (a : T2) in Bx n, Kb T n (Lm a) + Sb T n (Lm a)
    exact integral_congr_ae (Filter.Eventually.of_forall (fun t => bg_split hT n _))
  have hc : coulomb n x = (∑ i, ∑ j ∈ Finset.Iio i, 1 / ‖x i - x j‖) - (∑ i, background n (x i))
      + (∫ t in Bx n, background n (Lm t)) / 2 := rfl
  have hf : form (KT T) n x = (∑ i, ∑ j, KT T (x i - x j)) - 2 * (∑ i, Kb T n (x i))
      + ∫ t in Bx n, Kb T n (Lm t) := rfl
  rw [hc, hf, hK, hp, hb, hbb]; /-> ⊢ ∑ i, ∑ j < i, KT T (x i - x j) + ∑ i, ∑ j < i, Sk T (x i - x j) - (∑ i, Kb T n (x i) + ∑ i, Sb T n (x i)) + ((∫ (t : T2) in Bx n, Kb T n (Lm t)) + ∫ (t : T2) in Bx n, Sb T n (Lm t)) / 2 = (2 * ∑ i, ∑ j < i, KT T (x i - x j) + ↑N * (c0 * T) - 2 * ∑ i, Kb T n (x i) + ∫ (t : T2) in Bx n, Kb T n (Lm t)) / 2 - ↑N * (c0 * T) / 2 + ∑ i, ∑ j < i, Sk T (x i - x j) - ∑ i, Sb T n (x i) + … -/ ring

def Cm (m : ℕ) : Set T2 := Icc (fun _ => -(m : ℝ)) (fun _ => (m : ℝ))

lemma Sb_interior {T : ℝ} (hT : 0 < T) (n m : ℕ) (t0 : T2) (h0 : ∀ k, (m : ℝ) ≤ t0 k ∧ t0 k ≤ n - m) :
    ∫ w in Cm m, hS T w ≤ Sb T n (Lm t0) := by
  have e : Sb T n (Lm t0) = ∫ t in Bx n, hS T (t0 - t) := by
    unfold Sb hS; /-> ⊢ ∫ (t : T2) in Bx n, Sk T (Lm t0 - Lm t) = ∫ (t : T2) in Bx n, Sk T (Lm (t0 - t)) -/ simp_rw [Lm_sub]
  rw [e]
  --> ⊢ ∫ (w : T2) in Cm m, hS T w ≤ ∫ (t : T2) in Bx n, hS T (t0 - t)
  set A : Set T2 := (fun t => t0 - t) ⁻¹' (Cm m) with hA
  have hAm : MeasurableSet A := measurableSet_Icc.preimage (measurable_const.sub measurable_id)
  have hsub : A ⊆ Bx n := by
    intro t ht
    --> t : T2;  ht : t ∈ A  ⊢ t ∈ Bx n
    have ht' : t0 - t ∈ Cm m := ht
    simp only [Cm, mem_Icc, Pi.le_def, Pi.sub_apply] at ht'
    --> ht' : (∀ (i : Fin 2), -↑m ≤ t0 i - t i) ∧ ∀ (i : Fin 2), t0 i - t i ≤ ↑m
    simp only [Bx, mem_Icc, Pi.le_def, Pi.zero_apply]
    --> ⊢ (∀ (i : Fin 2), 0 ≤ t i) ∧ ∀ (i : Fin 2), t i ≤ ↑n
    exact ⟨fun k => by linarith [ht'.2 k, (h0 k).1], fun k => by linarith [ht'.1 k, (h0 k).2]⟩
  have h1 : ∫ t in A, hS T (t0 - t) = ∫ w in Cm m, hS T w := by
    rw [← integral_indicator hAm, ← integral_indicator (show MeasurableSet (Cm m) from measurableSet_Icc),
      ← integral_sub_left_eq_self ((Cm m).indicator (hS T)) volume t0]
    --> ⊢ ∫ (x : T2), A.indicator (fun t => hS T (t0 - t)) x ∂volume = ∫ (x : T2), (Cm m).indicator (hS T) (t0 - x)
    refine integral_congr_ae (Filter.Eventually.of_forall (fun t => ?_))
    --> t : T2  ⊢ A.indicator (fun t => hS T (t0 - t)) t = (fun x => (Cm m).indicator (hS T) (t0 - x)) t
    beta_reduce
    --> ⊢ A.indicator (fun t => hS T (t0 - t)) t = (Cm m).indicator (hS T) (t0 - t)
    by_cases h : t ∈ A
    --> h : t ∈ A
    · rw [Set.indicator_of_mem h, Set.indicator_of_mem (show t0 - t ∈ Cm m from h)]
    --> h : t ∉ A
    · rw [Set.indicator_of_notMem h, Set.indicator_of_notMem (show t0 - t ∉ Cm m from h)]
  rw [← h1]
  --> ⊢ ∫ (t : T2) in A, hS T (t0 - t) ≤ ∫ (t : T2) in Bx n, hS T (t0 - t)
  exact setIntegral_mono_set ((hS_integrable hT).comp_sub_left t0).integrableOn
    (Filter.Eventually.of_forall (fun _ => hS_nonneg _ _)) hsub.eventuallyLE

lemma SbL_lower {T : ℝ} (hT : 0 < T) (n m : ℕ) (hnm : 2 * m ≤ n) :
    ((n : ℝ) - 2 * m) ^ 2 * (∫ w in Cm m, hS T w) ≤ ∫ t in Bx n, Sb T n (Lm t) := by
  set D : Set T2 := Icc (fun _ => (m : ℝ)) (fun _ => (n : ℝ) - m) with hD
  have hnm' : (2 : ℝ) * m ≤ n := by exact_mod_cast hnm
  have hsub : D ⊆ Bx n := by
    intro t ht
    --> t : T2;  ht : t ∈ D  ⊢ t ∈ Bx n
    simp only [hD, mem_Icc, Pi.le_def] at ht
    --> ht : (∀ (i : Fin 2), ↑m ≤ t i) ∧ ∀ (i : Fin 2), t i ≤ ↑n - ↑m
    simp only [Bx, mem_Icc, Pi.le_def, Pi.zero_apply]
    --> ⊢ (∀ (i : Fin 2), 0 ≤ t i) ∧ ∀ (i : Fin 2), t i ≤ ↑n
    have hm0 : (0 : ℝ) ≤ m := Nat.cast_nonneg _
    exact ⟨fun k => by linarith [ht.1 k], fun k => by linarith [ht.2 k]⟩
  have hvol : (volume D).toReal = ((n : ℝ) - 2 * m) ^ 2 := by
    rw [hD, Real.volume_Icc_pi_toReal (by intro k; simp; /-> k : Fin 2  ⊢ ↑m ≤ ↑n - ↑m -/ linarith)]
    --> ⊢ ∏ i, (↑n - ↑m - ↑m) = (↑n - 2 * ↑m) ^ 2
    simp; /-> ⊢ (↑n - ↑m - ↑m) ^ 2 = (↑n - 2 * ↑m) ^ 2 -/ ring
  have h1 : (∫ w in Cm m, hS T w) * volume.real D ≤ ∫ t in D, Sb T n (Lm t) := by
    refine setIntegral_ge_of_const_le_real measurableSet_Icc isCompact_Icc.measure_lt_top.ne (fun t ht => ?_)
      ((SbL_intOn hT n).mono_set hsub)
    --> t : T2;  ht : t ∈ D  ⊢ ∫ (w : T2) in Cm m, hS T w ≤ Sb T n (Lm t)
    simp only [hD, mem_Icc, Pi.le_def] at ht
    --> ht : (∀ (i : Fin 2), ↑m ≤ t i) ∧ ∀ (i : Fin 2), t i ≤ ↑n - ↑m
    exact Sb_interior hT n m t (fun k => ⟨ht.1 k, ht.2 k⟩)
  have h2 : ∫ t in D, Sb T n (Lm t) ≤ ∫ t in Bx n, Sb T n (Lm t) :=
    setIntegral_mono_set (SbL_intOn hT n) (Filter.Eventually.of_forall (fun _ => Sb_nonneg _ _ _))
      hsub.eventuallyLE
  have hv : volume.real D = ((n : ℝ) - 2 * m) ^ 2 := hvol
  rw [hv] at h1
  --> h1 : (∫ (w : T2) in Cm m, hS T w) * (↑n - 2 * ↑m) ^ 2 ≤ ∫ (t : T2) in D, Sb T n (Lm t)
  linarith

lemma exists_m {T : ℝ} (hT : 0 < T) {ε : ℝ} (hε : 0 < ε) : ∃ m : ℕ, sp T - ε ≤ ∫ w in Cm m, hS T w := by
  have hun : (⋃ m : ℕ, Cm m) = univ := by
    refine eq_univ_of_forall (fun t => ?_)
    --> t : T2  ⊢ t ∈ ⋃ m, Cm m
    obtain ⟨m, hm⟩ := exists_nat_ge (max |t 0| |t 1|)
    --> m : ℕ;  hm : max |t 0| |t 1| ≤ ↑m
    refine mem_iUnion.2 ⟨m, ?_⟩
    --> ⊢ t ∈ Cm m
    simp only [Cm, mem_Icc, Pi.le_def, Fin.forall_fin_two]
    --> ⊢ (-↑m ≤ t 0 ∧ -↑m ≤ t 1) ∧ t 0 ≤ ↑m ∧ t 1 ≤ ↑m
    have a0 := le_trans (le_max_left _ _) hm
    --> a0 : |t 0| ≤ ↑m
    have a1 := le_trans (le_max_right _ _) hm
    --> a1 : |t 1| ≤ ↑m
    exact ⟨⟨by linarith [neg_abs_le (t 0)], by linarith [neg_abs_le (t 1)]⟩,
      ⟨by linarith [le_abs_self (t 0)], by linarith [le_abs_self (t 1)]⟩⟩
  have hmono : Monotone Cm := by
    intro a b hab
    --> a b : ℕ;  hab : a ≤ b  ⊢ Cm a ⊆ Cm b
    have : (a : ℝ) ≤ b := by exact_mod_cast hab
    exact Icc_subset_Icc (fun _ => by simpa using this) (fun _ => this)
  have ht := tendsto_setIntegral_of_monotone (μ := volume) (f := hS T) (s := Cm)
    (fun _ => measurableSet_Icc) hmono (by rw [hun]; /-> ⊢ IntegrableOn (hS T) univ volume -/ exact (hS_integrable hT).integrableOn)
  --> ht : Filter.Tendsto (fun i => ∫ (x : T2) in Cm i, hS T x) Filter.atTop (nhds (∫ (x : T2) in ⋃ n, Cm n, hS T x))
  rw [hun, setIntegral_univ, hS_integral hT] at ht
  --> ht : Filter.Tendsto (fun i => ∫ (x : T2) in Cm i, hS T x) Filter.atTop (nhds (sp T))
  obtain ⟨m, hm⟩ := (ht.eventually (lt_mem_nhds (show sp T - ε < sp T by linarith))).exists
  --> m : ℕ;  hm : sp T - ε < ∫ (x : T2) in Cm m, hS T x
  exact ⟨m, hm.le⟩

theorem coulomb_lower {T : ℝ} (hT : 0 < T) (n m N : ℕ) (hnm : 2 * m ≤ n) (x : Fin N → Space)
    (hx : ∀ i j, i ≠ j → x i ≠ x j) :
    - (N * (c0 * T / 2 + sp T)) + ((n : ℝ) - 2 * m) ^ 2 * (∫ w in Cm m, hS T w) / 2 ≤ coulomb n x := by
  rw [master hT n N x hx]
  --> ⊢ … ≤ form (KT T) n x / 2 - ↑N * (c0 * T) / 2 + ∑ i, ∑ j < i, Sk T (x i - x j) - ∑ i, Sb T n (x i) + (∫ (t : T2) in Bx n, Sb T n (Lm t)) / 2
  have h1 : 0 ≤ form (KT T) n x := gauss_pd _ (wT_nonneg T) (wT_meas T) (wT_int T) n x
  have h2 : 0 ≤ ∑ i, ∑ j ∈ Finset.Iio i, Sk T (x i - x j) :=
    Finset.sum_nonneg (fun i _ => Finset.sum_nonneg (fun j _ => Sk_nonneg _ _))
  have h3 : ∑ i, Sb T n (x i) ≤ N * sp T := by
    calc ∑ i, Sb T n (x i) ≤ ∑ _i : Fin N, sp T := Finset.sum_le_sum (fun i _ => Sb_le hT n _)
      _ = N * sp T := by simp
  have h4 := SbL_lower hT n m hnm
  --> h4 : (↑n - 2 * ↑m) ^ 2 * ∫ (w : T2) in Cm m, hS T w ≤ ∫ (t : T2) in Bx n, Sb T n (Lm t)
  linarith

end

-- ==== G5 ====
open MeasureTheory Set

noncomputable section

lemma ae_distinct (N : ℕ) : ∀ᵐ x : Fin N → Space, ∀ i j, i ≠ j → x i ≠ x j := by
  rw [ae_all_iff]; intro i
  --> i : Fin N  ⊢ ∀ᵐ (a : Fin N → Space), ∀ (j : Fin N), i ≠ j → a i ≠ a j
  rw [ae_all_iff]; intro j
  --> j : Fin N  ⊢ ∀ᵐ (a : Fin N → Space), i ≠ j → a i ≠ a j
  by_cases hij : i = j
  --> hij : i = j
  · exact Filter.Eventually.of_forall (fun x h => absurd hij h)
  --> hij : ¬i = j
  · set p : Submodule ℝ (Fin N → Space) :=
      LinearMap.ker ((LinearMap.proj i : (Fin N → Space) →ₗ[ℝ] Space) - LinearMap.proj j) with hp
    have hne : p ≠ ⊤ := by
      intro h
      --> h : p = ⊤  ⊢ False
      have hm : (Pi.single i (EuclideanSpace.single 0 1) : Fin N → Space) ∈ p := by rw [h]; /-> ⊢ Pi.single i (EuclideanSpace.single 0 1) ∈ ⊤ -/ trivial
      rw [hp, LinearMap.mem_ker] at hm
      --> hm : (LinearMap.proj i - LinearMap.proj j) (Pi.single i (EuclideanSpace.single 0 1)) = 0
      simp [Pi.single_apply, Ne.symm hij] at hm
    have h0 := Measure.addHaar_submodule (volume : Measure (Fin N → Space)) p hne
    --> h0 : volume ↑p = 0
    rw [ae_iff]
    --> ⊢ volume {a | ¬(i ≠ j → a i ≠ a j)} = 0
    refine measure_mono_null (fun x hx => ?_) h0
    --> x : Fin N → Space;  hx : x ∈ {a | ¬(i ≠ j → a i ≠ a j)}  ⊢ x ∈ ↑p
    simp only [mem_setOf_eq, Classical.not_imp, not_not] at hx
    --> hx : i ≠ j ∧ x i = x j
    show x ∈ p
    rw [hp, LinearMap.mem_ker]
    --> ⊢ (LinearMap.proj i - LinearMap.proj j) x = 0
    simp [hx.2]

lemma kinetic_nonneg {N : ℕ} (ψ : (Fin N → Space) → ℝ) : 0 ≤ kinetic ψ := by
  unfold kinetic
  --> ⊢ 0 ≤ 1 / 2 * ∫ (x : Fin N → Space), ∑ i, ∑ k, (fderiv ℝ ψ x) (Pi.single i (EuclideanSpace.single k 1)) ^ 2
  refine mul_nonneg (by norm_num) (integral_nonneg (fun x => ?_))
  --> x : Fin N → Space  ⊢ 0 x ≤ ∑ i, ∑ k, (fderiv ℝ ψ x) (Pi.single i (EuclideanSpace.single k 1)) ^ 2
  exact Finset.sum_nonneg (fun i _ => Finset.sum_nonneg (fun k _ => sq_nonneg _))

lemma energy_lower {N : ℕ} (V ψ : (Fin N → Space) → ℝ) (c : ℝ) (hc : c ≤ 0)
    (hV : ∀ᵐ x, c ≤ V x) (hψ : ∫ x, ψ x ^ 2 = 1) : c ≤ energy V ψ := by
  unfold energy
  --> ⊢ c ≤ kinetic ψ + ∫ (x : Fin N → Space), V x * ψ x ^ 2
  have hk := kinetic_nonneg ψ
  --> hk : 0 ≤ kinetic ψ
  have hi : Integrable (fun x => ψ x ^ 2) := by
    by_contra h
    --> h : ¬Integrable (fun x => ψ x ^ 2) volume  ⊢ False
    rw [integral_undef h] at hψ; /-> hψ : 0 = 1 -/ norm_num at hψ
  by_cases hint : Integrable (fun x => V x * ψ x ^ 2)
  --> hint : Integrable (fun x => V x * ψ x ^ 2) volume
  · have : ∫ x, c * ψ x ^ 2 ≤ ∫ x, V x * ψ x ^ 2 := by
      refine integral_mono_ae (hi.const_mul c) hint ?_
      --> ⊢ (fun x => c * ψ x ^ 2) ≤ᵐ[volume] fun x => V x * ψ x ^ 2
      filter_upwards [hV] with x hx
      --> x : Fin N → Space;  hx : c ≤ V x  ⊢ c * ψ x ^ 2 ≤ V x * ψ x ^ 2
      exact mul_le_mul_of_nonneg_right hx (sq_nonneg _)
    rw [integral_const_mul, hψ] at this
    --> this : c * 1 ≤ ∫ (x : Fin N → Space), V x * ψ x ^ 2
    linarith
  --> hint : ¬Integrable (fun x => V x * ψ x ^ 2) volume
  · rw [integral_undef hint]; /-> ⊢ c ≤ kinetic ψ + 0 -/ linarith

theorem claim_lower {T : ℝ} (hT : 0 < T) {b : ℝ} (hb : b < -(c0 * T / 2 + sp T / 2)) : Claim b := by
  set g : ℝ := -(c0 * T / 2 + sp T / 2) - b with hg
  have hg0 : 0 < g := by linarith
  obtain ⟨m, hm⟩ := exists_m hT hg0
  --> m : ℕ;  hm : sp T - g ≤ ∫ (w : T2) in Cm m, hS T w
  have hsp : 0 < sp T := by
    unfold sp; have := c0_pos; have := detL_pos; /-> this✝ : 0 < c0;  this : 0 < detL  ⊢ 0 < c0 * Real.pi / (T * detL) -/ positivity
  obtain ⟨n0, hn0⟩ := exists_nat_ge (4 * m * sp T / g)
  --> n0 : ℕ;  hn0 : 4 * ↑m * sp T / g ≤ ↑n0
  unfold Claim
  --> ⊢ ∀ᶠ (n : ℕ) in Filter.atTop, ∀ (ψ : (Fin (n ^ 2) → Space) → ℝ), IsState (n ^ 2) (n ^ 2 / 2) ψ → ↑n ^ 2 * b ≤ energy (coulomb n) ψ
  rw [Filter.eventually_atTop]
  --> ⊢ ∃ a, ∀ (b_1 : ℕ), a ≤ b_1 → ∀ (ψ : (Fin (b_1 ^ 2) → Space) → ℝ), IsState (b_1 ^ 2) (b_1 ^ 2 / 2) ψ → ↑b_1 ^ 2 * b ≤ energy (coulomb b_1) ψ
  refine ⟨max (2 * m) n0, fun n hn ψ hψ => ?_⟩
  --> n : ℕ;  hn : max (2 * m) n0 ≤ n;  ψ : (Fin (n ^ 2) → Space) → ℝ;  hψ : IsState (n ^ 2) (n ^ 2 / 2) ψ
  --> ⊢ ↑n ^ 2 * b ≤ energy (coulomb n) ψ
  have hn1 : 2 * m ≤ n := le_trans (le_max_left _ _) hn
  have hn2 : (n0 : ℝ) ≤ n := by exact_mod_cast le_trans (le_max_right _ _) hn
  have hn3 : 4 * m * sp T ≤ g * n := by
    have := le_trans hn0 hn2
    --> this : 4 * ↑m * sp T / g ≤ ↑n
    rw [div_le_iff₀ hg0] at this
    --> this : 4 * ↑m * sp T ≤ ↑n * g
    linarith
  have hb0 : b < 0 := by
    have := c0_pos; have : 0 < c0 * T := by positivity
    linarith
  refine energy_lower _ _ _ (by nlinarith [sq_nonneg (n : ℝ)]) ?_ hψ.2.2.2
  --> ⊢ ∀ᵐ (x : Fin (n ^ 2) → Space), ↑n ^ 2 * b ≤ coulomb n x
  filter_upwards [ae_distinct (n ^ 2)] with x hx
  --> x : Fin (n ^ 2) → Space;  hx : ∀ (i j : Fin (n ^ 2)), i ≠ j → x i ≠ x j
  have h1 := coulomb_lower hT n m (n ^ 2) hn1 x hx
  --> h1 : -(↑(n ^ 2) * (c0 * T / 2 + sp T)) + ((↑n - 2 * ↑m) ^ 2 * ∫ (w : T2) in Cm m, hS T w) / 2 ≤ coulomb n x
  refine le_trans ?_ h1
  --> ⊢ ↑n ^ 2 * b ≤ -(↑(n ^ 2) * (c0 * T / 2 + sp T)) + ((↑n - 2 * ↑m) ^ 2 * ∫ (w : T2) in Cm m, hS T w) / 2
  push_cast
  --> ⊢ ↑n ^ 2 * b ≤ -(↑n ^ 2 * (c0 * T / 2 + sp T)) + ((↑n - 2 * ↑m) ^ 2 * ∫ (w : T2) in Cm m, hS T w) / 2
  have hn1' : (2 : ℝ) * m ≤ n := by exact_mod_cast hn1
  have hm0 : (0 : ℝ) ≤ m := Nat.cast_nonneg _
  have hn0' : (0 : ℝ) ≤ n := Nat.cast_nonneg _
  set I := ∫ w in Cm m, hS T w with hI
  --> ⊢ ↑n ^ 2 * b ≤ -(↑n ^ 2 * (c0 * T / 2 + sp T)) + (↑n - 2 * ↑m) ^ 2 * I / 2
  have h2 : ((n : ℝ) - 2 * m) ^ 2 * (sp T - g) ≤ ((n : ℝ) - 2 * m) ^ 2 * I :=
    mul_le_mul_of_nonneg_left hm (sq_nonneg _)
  have h3 : (n : ℝ) ^ 2 * sp T - (n : ℝ) ^ 2 * g - 4 * m * n * sp T ≤ ((n : ℝ) - 2 * m) ^ 2 * (sp T - g) := by
    nlinarith [mul_nonneg (mul_nonneg hm0 hn0') hg0.le, mul_nonneg (mul_nonneg hm0 hm0) hsp.le,
      mul_nonneg (mul_nonneg hm0 hm0) hg0.le, mul_nonneg (mul_nonneg hm0 (sub_nonneg.2 hn1')) hg0.le]
  have h4 : 4 * m * n * sp T ≤ g * (n : ℝ) ^ 2 := by nlinarith
  have h5 : (n : ℝ) ^ 2 * b = -((n : ℝ) ^ 2 * (c0 * T / 2 + sp T / 2)) - (n : ℝ) ^ 2 * g := by
    rw [hg]; /-> ⊢ ↑n ^ 2 * b = -(↑n ^ 2 * (c0 * T / 2 + sp T / 2)) - ↑n ^ 2 * (-(c0 * T / 2 + sp T / 2) - b) -/ ring
  nlinarith

end

-- ==== G6 ====
open MeasureTheory Set

noncomputable section

abbrev Cfg (N : ℕ) := Fin N → Space

section perm
variable {N : ℕ}

lemma piC_eq (σ : Equiv.Perm (Fin N)) (x : Cfg N) :
    MeasurableEquiv.piCongrLeft (fun _ : Fin N => Space) σ.symm x = x ∘ σ := by
  funext j
  --> j : Fin N  ⊢ (MeasurableEquiv.piCongrLeft (fun x => Space) (Equiv.symm σ)) x j = (x ∘ ⇑σ) j
  have := MeasurableEquiv.piCongrLeft_apply_apply σ.symm (β := fun _ => Space) x (σ j)
  --> this : (MeasurableEquiv.piCongrLeft (fun i' => Space) (Equiv.symm σ)) x ((Equiv.symm σ) (σ j)) = x (σ j)
  simpa using this

lemma int_perm (σ : Equiv.Perm (Fin N)) (Φ : Cfg N → ℝ) : ∫ x, Φ (x ∘ σ) = ∫ x, Φ x := by
  have h := (volume_measurePreserving_piCongrLeft (fun _ : Fin N => Space) σ.symm)
  --> h : MeasurePreserving (⇑(MeasurableEquiv.piCongrLeft (fun x => Space) (Equiv.symm σ))) volume volume
  have := h.integral_comp' Φ
  --> this : ∫ (x : Fin N → Space), Φ ((MeasurableEquiv.piCongrLeft (fun x => Space) (Equiv.symm σ)) x) = ∫ (y : Fin N → Space), Φ y
  simpa [piC_eq] using this

lemma integrable_perm (σ : Equiv.Perm (Fin N)) (Φ : Cfg N → ℝ) (hΦ : Integrable Φ) :
    Integrable (fun x => Φ (x ∘ σ)) := by
  have h := (volume_measurePreserving_piCongrLeft (fun _ : Fin N => Space) σ.symm)
  --> h : MeasurePreserving (⇑(MeasurableEquiv.piCongrLeft (fun x => Space) (Equiv.symm σ))) volume volume
  have := (h.integrable_comp_emb (MeasurableEquiv.measurableEmbedding _) (g := Φ)).2 hΦ
  --> this : Integrable (Φ ∘ ⇑(MeasurableEquiv.piCongrLeft (fun x => Space) (Equiv.symm σ))) volume
  refine this.congr (Filter.Eventually.of_forall (fun x => ?_))
  --> x : Fin N → Space
  --> ⊢ (Φ ∘ ⇑(MeasurableEquiv.piCongrLeft (fun x => Space) (Equiv.symm σ))) x = (fun x => Φ (x ∘ ⇑σ)) x
  simp [piC_eq]

lemma sq_sum {ι : Type} [Fintype ι] [DecidableEq ι] (a ε : ι → ℝ) (hε : ∀ i, ε i * ε i = 1)
    (h : ∀ i j, i ≠ j → a i * a j = 0) : (∑ i, ε i * a i) ^ 2 = ∑ i, a i ^ 2 := by
  rw [sq, Finset.sum_mul_sum]
  --> ⊢ ∑ i, ∑ j, ε i * a i * (ε j * a j) = ∑ i, a i ^ 2
  refine Finset.sum_congr rfl (fun i _ => ?_)
  --> i : ι;  x✝ : i ∈ Finset.univ  ⊢ ∑ j, ε i * a i * (ε j * a j) = a i ^ 2
  rw [Finset.sum_eq_single i]
  --> ⊢ ε i * a i * (ε i * a i) = a i ^ 2
  · have := hε i; /-> this : ε i * ε i = 1 -/ nlinarith
  --> ⊢ ∀ b ∈ Finset.univ, b ≠ i → ε i * a i * (ε b * a b) = 0
  · intro j _ hj
    --> j : ι;  a✝ : j ∈ Finset.univ;  hj : j ≠ i  ⊢ ε i * a i * (ε j * a j) = 0
    have := h i j hj.symm
    --> this : a i * a j = 0
    calc ε i * a i * (ε j * a j) = ε i * ε j * (a i * a j) := by ring
      _ = 0 := by rw [this]; /-> ⊢ ε i * ε j * 0 = 0 -/ ring
  --> ⊢ i ∉ Finset.univ → ε i * a i * (ε i * a i) = 0
  · simp

end perm

structure Setup (N : ℕ) where
  c : Fin N → Space
  δ : ℝ
  β : Space → ℝ
  hsep : ∀ i j, i ≠ j → 2 * δ < ‖c i - c j‖
  hβ : ContDiff ℝ (⊤ : ℕ∞) β
  hs : ∀ u, δ ≤ ‖u‖ → β u = 0
  hb2 : 0 < ∫ u, β u ^ 2

namespace Setup
variable {N : ℕ} (S : Setup N)

def F (x : Cfg N) : ℝ := ∏ i, S.β (x i - S.c i)
def Fs (σ : Equiv.Perm (Fin N)) (x : Cfg N) : ℝ := S.F (x ∘ σ)
def Z (σ : Equiv.Perm (Fin N)) : Set (Cfg N) :=
  Set.pi univ (fun i => Metric.closedBall (S.c (σ.symm i)) S.δ)
def b2 : ℝ := ∫ u, S.β u ^ 2
def ek (k : Fin 2) : Space := EuclideanSpace.single k (1 : ℝ)
def d2 : ℝ := ∑ k, ∫ u, (fderiv ℝ S.β u (ek k)) ^ 2
def ψ0 (x : Cfg N) : ℝ := ∑ σ : Equiv.Perm (Fin N), ((Equiv.Perm.sign σ : ℤ) : ℝ) * S.Fs σ x

lemma Z_compact (σ) : IsCompact (S.Z σ) := isCompact_univ_pi (fun _ => isCompact_closedBall _ _)

lemma supp_Fs (σ) : Function.support (S.Fs σ) ⊆ S.Z σ := by
  intro x hx i _
  --> x : Cfg N;  hx : x ∈ Function.support (S.Fs σ);  i : Fin N;  a✝ : i ∈ univ
  --> ⊢ x i ∈ (fun i => Metric.closedBall (S.c ((Equiv.symm σ) i)) S.δ) i
  have hx' : ∏ j, S.β (x (σ j) - S.c j) ≠ 0 := hx
  rw [Finset.prod_ne_zero_iff] at hx'
  --> hx' : ∀ a ∈ Finset.univ, S.β (x (σ a) - S.c a) ≠ 0
  have h1 := hx' (σ.symm i) (Finset.mem_univ _)
  --> h1 : S.β (x (σ ((Equiv.symm σ) i)) - S.c ((Equiv.symm σ) i)) ≠ 0
  rw [Equiv.apply_symm_apply] at h1
  --> h1 : S.β (x i - S.c ((Equiv.symm σ) i)) ≠ 0
  rw [Metric.mem_closedBall, dist_eq_norm]
  --> ⊢ ‖x i - S.c ((Equiv.symm σ) i)‖ ≤ S.δ
  by_contra h
  --> h : ¬‖x i - S.c ((Equiv.symm σ) i)‖ ≤ S.δ  ⊢ False
  exact h1 (S.hs _ (not_le.1 h).le)

lemma Z_disj {σ τ : Equiv.Perm (Fin N)} {x : Cfg N} (h1 : x ∈ S.Z σ) (h2 : x ∈ S.Z τ) : σ = τ := by
  have : σ.symm = τ.symm := by
    ext i
    --> i : Fin N  ⊢ ↑((Equiv.symm σ) i) = ↑((Equiv.symm τ) i)
    by_contra hne
    --> hne : ¬↑((Equiv.symm σ) i) = ↑((Equiv.symm τ) i)  ⊢ False
    have hne' : σ.symm i ≠ τ.symm i := fun h => hne (by rw [h])
    have a1 := h1 i (mem_univ _)
    --> a1 : x i ∈ (fun i => Metric.closedBall (S.c ((Equiv.symm σ) i)) S.δ) i
    have a2 := h2 i (mem_univ _)
    --> a2 : x i ∈ (fun i => Metric.closedBall (S.c ((Equiv.symm τ) i)) S.δ) i
    rw [Metric.mem_closedBall, dist_eq_norm] at a1 a2
    --> a1 : ‖x i - S.c ((Equiv.symm σ) i)‖ ≤ S.δ;  a2 : ‖x i - S.c ((Equiv.symm τ) i)‖ ≤ S.δ
    have := S.hsep _ _ hne'
    --> this : 2 * S.δ < ‖S.c ((Equiv.symm σ) i) - S.c ((Equiv.symm τ) i)‖
    have h3 : ‖S.c (σ.symm i) - S.c (τ.symm i)‖ ≤ ‖x i - S.c (σ.symm i)‖ + ‖x i - S.c (τ.symm i)‖ := by
      have : S.c (σ.symm i) - S.c (τ.symm i) = (x i - S.c (τ.symm i)) - (x i - S.c (σ.symm i)) := by abel
      rw [this]; /-> ⊢ ‖x i - S.c ((Equiv.symm τ) i) - (x i - S.c ((Equiv.symm σ) i))‖ ≤ … -/ linarith [norm_sub_le (x i - S.c (τ.symm i)) (x i - S.c (σ.symm i))]
    linarith
  exact Equiv.symm_bijective.injective this

lemma Fs_contDiff (σ) : ContDiff ℝ (⊤ : ℕ∞) (S.Fs σ) := by
  unfold Fs F
  --> ⊢ ContDiff ℝ ↑⊤ fun x => ∏ i, S.β ((x ∘ ⇑σ) i - S.c i)
  exact contDiff_prod (fun i _ => S.hβ.comp ((contDiff_apply ℝ Space (σ i)).sub contDiff_const))

lemma Fs_hcs (σ) : HasCompactSupport (S.Fs σ) :=
  HasCompactSupport.of_support_subset_isCompact (S.Z_compact σ) (S.supp_Fs σ)

lemma tsupp_Fs (σ) : tsupport (S.Fs σ) ⊆ S.Z σ :=
  closure_minimal (S.supp_Fs σ) (S.Z_compact σ).isClosed

lemma Fs_mul {σ τ : Equiv.Perm (Fin N)} (h : σ ≠ τ) (x : Cfg N) : S.Fs σ x * S.Fs τ x = 0 := by
  by_contra hne
  --> hne : ¬S.Fs σ x * S.Fs τ x = 0  ⊢ False
  have h1 : S.Fs σ x ≠ 0 := left_ne_zero_of_mul hne
  have h2 : S.Fs τ x ≠ 0 := right_ne_zero_of_mul hne
  exact h (S.Z_disj (S.supp_Fs σ h1) (S.supp_Fs τ h2))

lemma dFs_mul {σ τ : Equiv.Perm (Fin N)} (h : σ ≠ τ) (x v : Cfg N) :
    fderiv ℝ (S.Fs σ) x v * fderiv ℝ (S.Fs τ) x v = 0 := by
  by_contra hne
  --> hne : ¬(fderiv ℝ (S.Fs σ) x) v * (fderiv ℝ (S.Fs τ) x) v = 0  ⊢ False
  have h1 : fderiv ℝ (S.Fs σ) x ≠ 0 := fun h0 => by simp [h0] at hne
  have h2 : fderiv ℝ (S.Fs τ) x ≠ 0 := fun h0 => by simp [h0] at hne
  exact h (S.Z_disj (S.tsupp_Fs σ (support_fderiv_subset ℝ h1)) (S.tsupp_Fs τ (support_fderiv_subset ℝ h2)))

lemma sign_sq (σ : Equiv.Perm (Fin N)) :
    ((Equiv.Perm.sign σ : ℤ) : ℝ) * ((Equiv.Perm.sign σ : ℤ) : ℝ) = 1 := by
  rcases Int.units_eq_one_or (Equiv.Perm.sign σ) with h | h <;> simp [h]

lemma ψ0_sq (x : Cfg N) : S.ψ0 x ^ 2 = ∑ σ, S.Fs σ x ^ 2 :=
  sq_sum _ _ sign_sq (fun _ _ h => S.Fs_mul h x)

lemma ψ0_contDiff : ContDiff ℝ (⊤ : ℕ∞) S.ψ0 := by
  unfold ψ0
  --> ⊢ ContDiff ℝ ↑⊤ fun x => ∑ σ, ↑↑(Equiv.Perm.sign σ) * S.Fs σ x
  exact ContDiff.sum (fun σ _ => contDiff_const.mul (S.Fs_contDiff σ))

lemma Fs_diff (σ) : Differentiable ℝ (S.Fs σ) := (S.Fs_contDiff σ).differentiable (by simp)

lemma ψ0_fderiv (x v : Cfg N) : fderiv ℝ S.ψ0 x v =
    ∑ σ : Equiv.Perm (Fin N), ((Equiv.Perm.sign σ : ℤ) : ℝ) * fderiv ℝ (S.Fs σ) x v := by
  have : S.ψ0 = fun x => ∑ σ : Equiv.Perm (Fin N), ((Equiv.Perm.sign σ : ℤ) : ℝ) * S.Fs σ x := rfl
  rw [this, fderiv_fun_sum (fun σ _ => ((S.Fs_diff σ) x).const_mul _)]
  --> ⊢ (∑ i, fderiv ℝ (fun y => ↑↑(Equiv.Perm.sign i) * S.Fs i y) x) v = …
  simp only [ContinuousLinearMap.sum_apply]
  --> ⊢ ∑ i, (fderiv ℝ … x) v = …
  refine Finset.sum_congr rfl (fun σ _ => ?_)
  --> σ : Equiv.Perm (Fin N);  x✝ : σ ∈ Finset.univ
  --> ⊢ (fderiv ℝ (fun y => ↑↑(Equiv.Perm.sign σ) * S.Fs σ y) x) v = ↑↑(Equiv.Perm.sign σ) * (fderiv ℝ (S.Fs σ) x) v
  rw [fderiv_const_mul ((S.Fs_diff σ) x)]
  --> ⊢ (↑↑(Equiv.Perm.sign σ) • fderiv ℝ (S.Fs σ) x) v = ↑↑(Equiv.Perm.sign σ) * (fderiv ℝ (S.Fs σ) x) v
  simp

lemma ψ0_dsq (x v : Cfg N) : (fderiv ℝ S.ψ0 x v) ^ 2 = ∑ σ, (fderiv ℝ (S.Fs σ) x v) ^ 2 := by
  rw [ψ0_fderiv]
  --> ⊢ (∑ σ, ↑↑(Equiv.Perm.sign σ) * (fderiv ℝ (S.Fs σ) x) v) ^ 2 = ∑ σ, (fderiv ℝ (S.Fs σ) x) v ^ 2
  exact sq_sum _ _ sign_sq (fun _ _ h => S.dFs_mul h x v)

lemma ψ0_hcs : HasCompactSupport S.ψ0 := by
  refine HasCompactSupport.of_support_subset_isCompact
    (K := ⋃ σ : Equiv.Perm (Fin N), S.Z σ) (isCompact_iUnion (fun σ => S.Z_compact σ)) ?_
  --> ⊢ Function.support S.ψ0 ⊆ ⋃ σ, S.Z σ
  intro x hx
  --> x : Cfg N;  hx : x ∈ Function.support S.ψ0  ⊢ x ∈ ⋃ σ, S.Z σ
  by_contra hn
  --> hn : x ∉ ⋃ σ, S.Z σ  ⊢ False
  apply hx
  --> ⊢ S.ψ0 x = 0
  unfold ψ0
  --> ⊢ ∑ σ, ↑↑(Equiv.Perm.sign σ) * S.Fs σ x = 0
  refine Finset.sum_eq_zero (fun σ _ => ?_)
  --> σ : Equiv.Perm (Fin N);  x✝ : σ ∈ Finset.univ
  have : S.Fs σ x = 0 := by
    by_contra h
    --> h : ¬S.Fs σ x = 0  ⊢ False
    exact hn (mem_iUnion.2 ⟨σ, S.supp_Fs σ h⟩)
  rw [this, mul_zero]

lemma ψ0_anti (i j : Fin N) (hij : i ≠ j) (x : Cfg N) : S.ψ0 (x ∘ Equiv.swap i j) = - S.ψ0 x := by
  unfold ψ0
  --> ⊢ ∑ σ, ↑↑(Equiv.Perm.sign σ) * S.Fs σ (x ∘ ⇑(Equiv.swap i j)) = -∑ σ, ↑↑(Equiv.Perm.sign σ) * S.Fs σ x
  rw [← Finset.sum_neg_distrib, ← Equiv.sum_comp (Equiv.mulLeft (Equiv.swap i j))]
  --> ⊢ ∑ i_1, ↑↑(Equiv.Perm.sign ((Equiv.mulLeft (Equiv.swap i j)) i_1)) * S.Fs ((Equiv.mulLeft (Equiv.swap i j)) i_1) (x ∘ ⇑(Equiv.swap i j)) = ∑ x_1, -(↑↑(Equiv.Perm.sign x_1) * S.Fs x_1 x)
  refine Finset.sum_congr rfl (fun σ _ => ?_)
  --> σ : Equiv.Perm (Fin N);  x✝ : σ ∈ Finset.univ
  --> ⊢ ↑↑(Equiv.Perm.sign ((Equiv.mulLeft (Equiv.swap i j)) σ)) * S.Fs ((Equiv.mulLeft (Equiv.swap i j)) σ) (x ∘ ⇑(Equiv.swap i j)) = -(↑↑(Equiv.Perm.sign σ) * S.Fs σ x)
  simp only [Equiv.coe_mulLeft, Equiv.Perm.sign_mul, Equiv.Perm.sign_swap hij]
  --> ⊢ ↑↑(-1 * Equiv.Perm.sign σ) * S.Fs (Equiv.swap i j * σ) (x ∘ ⇑(Equiv.swap i j)) = -(↑↑(Equiv.Perm.sign σ) * S.Fs σ x)
  have : S.Fs (Equiv.swap i j * σ) (x ∘ Equiv.swap i j) = S.Fs σ x := by
    unfold Fs; congr 1; funext l
    --> l : Fin N  ⊢ ((x ∘ ⇑(Equiv.swap i j)) ∘ ⇑(Equiv.swap i j * σ)) l = (x ∘ ⇑σ) l
    simp [Function.comp, Equiv.Perm.mul_apply]
  rw [this]; /-> ⊢ ↑↑(-1 * Equiv.Perm.sign σ) * S.Fs σ x = -(↑↑(Equiv.Perm.sign σ) * S.Fs σ x) -/ simp

lemma prod_int (G : Fin N → Space → ℝ) : ∫ y : Cfg N, ∏ l, G l (y l - S.c l) = ∏ l, ∫ u, G l u := by
  rw [integral_fintype_prod_volume_eq_prod (fun l (u : Space) => G l (u - S.c l))]
  --> ⊢ ∏ i, ∫ (x : Space), G i (x - S.c i) = ∏ l, ∫ (u : Space), G l u
  exact Finset.prod_congr rfl (fun l _ => integral_sub_right_eq_self (G l) (S.c l))

lemma int_F_sq : ∫ y, S.F y ^ 2 = S.b2 ^ N := by
  unfold F
  --> ⊢ ∫ (y : Cfg N), (∏ i, S.β (y i - S.c i)) ^ 2 = S.b2 ^ N
  simp_rw [← Finset.prod_pow]
  --> ⊢ ∫ (y : Cfg N), ∏ x, S.β (y x - S.c x) ^ 2 = S.b2 ^ N
  rw [S.prod_int (fun _ u => S.β u ^ 2)]
  --> ⊢ ∏ l, ∫ (u : Space), S.β u ^ 2 = S.b2 ^ N
  simp [b2]

lemma one_site (j : Fin N) (γ : Space → ℝ) :
    ∫ y : Cfg N, γ (y j - S.c j) * ∏ l ∈ Finset.univ.erase j, S.β (y l - S.c l) ^ 2
      = (∫ u, γ u) * S.b2 ^ (N - 1) := by
  have h := S.prod_int (fun l u => if l = j then γ u else S.β u ^ 2)
  --> h : (∫ (y : Cfg N), ∏ l, if l = j then γ (y l - S.c l) else S.β (y l - S.c l) ^ 2) = ∏ l, ∫ (u : Space), if l = j then γ u else S.β u ^ 2
  have e1 : ∀ y : Cfg N, ∏ l, (if l = j then γ (y l - S.c l) else S.β (y l - S.c l) ^ 2)
      = γ (y j - S.c j) * ∏ l ∈ Finset.univ.erase j, S.β (y l - S.c l) ^ 2 := by
    intro y
    --> y : Cfg N
    rw [← Finset.mul_prod_erase Finset.univ _ (Finset.mem_univ j)]
    --> ⊢ ((if j = j then γ (y j - S.c j) else S.β (y j - S.c j) ^ 2) * ∏ x ∈ Finset.univ.erase j, if x = j then γ (y x - S.c x) else S.β (y x - S.c x) ^ 2) = …
    simp only [if_true]
    --> ⊢ (γ (y j - S.c j) * …) = …
    congr 1
    --> ⊢ (∏ x ∈ Finset.univ.erase j, …) = …
    refine Finset.prod_congr rfl (fun l hl => ?_)
    --> l : Fin N;  hl : l ∈ Finset.univ.erase j
    --> ⊢ (if l = j then γ (y l - S.c l) else S.β (y l - S.c l) ^ 2) = S.β (y l - S.c l) ^ 2
    rw [if_neg (Finset.ne_of_mem_erase hl)]
  have e2 : ∏ l, ∫ u, (if l = j then γ u else S.β u ^ 2) = (∫ u, γ u) * S.b2 ^ (N - 1) := by
    rw [← Finset.mul_prod_erase Finset.univ _ (Finset.mem_univ j)]
    --> ⊢ ((∫ (u : Space), if j = j then γ u else S.β u ^ 2) * ∏ x ∈ Finset.univ.erase j, ∫ (u : Space), if x = j then γ u else S.β u ^ 2) = …
    simp only [if_true]
    --> ⊢ ((∫ (u : Space), γ u) * …) = …
    congr 1
    --> ⊢ (∏ x ∈ Finset.univ.erase j, ∫ (u : Space), if x = j then γ u else S.β u ^ 2) = S.b2 ^ (N - 1)
    have h5 : ∀ l ∈ Finset.univ.erase j, (∫ u, (if l = j then γ u else S.β u ^ 2)) = S.b2 := by
      intro l hl
      --> l : Fin N;  hl : l ∈ Finset.univ.erase j
      simp only [if_neg (Finset.ne_of_mem_erase hl)]; /-> ⊢ ∫ (u : Space), S.β u ^ 2 = S.b2 -/ rfl
    rw [Finset.prod_congr rfl h5]
    --> ⊢ ∏ x ∈ Finset.univ.erase j, S.b2 = S.b2 ^ (N - 1)
    simp
  simp only [e1] at h
  --> h : ∫ (y : Cfg N), γ (y j - S.c j) * ∏ l ∈ Finset.univ.erase j, S.β (y l - S.c l) ^ 2 = …
  rw [h, e2]

lemma fderiv_Fs (σ : Equiv.Perm (Fin N)) (x : Cfg N) (j : Fin N) (v : Space) :
    fderiv ℝ (S.Fs σ) x (Pi.single (σ j) v)
      = fderiv ℝ S.β (x (σ j) - S.c j) v * ∏ l ∈ Finset.univ.erase j, S.β (x (σ l) - S.c l) := by
  have hd : ∀ u, HasFDerivAt S.β (fderiv ℝ S.β u) u :=
    fun u => ((S.hβ.differentiable (by simp)) u).hasFDerivAt
  have h1 : ∀ l ∈ (Finset.univ : Finset (Fin N)), HasFDerivAt (fun x : Cfg N => S.β (x (σ l) - S.c l))
      ((fderiv ℝ S.β (x (σ l) - S.c l)).comp (ContinuousLinearMap.proj (σ l))) x := by
    intro l _
    --> l : Fin N;  a✝ : l ∈ Finset.univ
    have h2 : HasFDerivAt (fun x : Cfg N => x (σ l) - S.c l)
        (ContinuousLinearMap.proj (σ l) : Cfg N →L[ℝ] Space) x :=
      (hasFDerivAt_apply (σ l) x).sub_const _
    exact (hd _).comp x h2
  have h3 := (HasFDerivAt.finsetProd h1).fderiv
  --> h3 : fderiv ℝ (fun x => ∏ i, S.β (x (σ i) - S.c i)) x = ∑ i, (∏ j ∈ Finset.univ.erase i, S.β (x (σ j) - S.c j)) • fderiv ℝ S.β (x (σ i) - S.c i) ∘SL ContinuousLinearMap.proj (σ i)
  have h4 : S.Fs σ = fun x : Cfg N => ∏ l, S.β (x (σ l) - S.c l) := rfl
  rw [h4, h3]
  --> ⊢ (∑ i, (∏ j ∈ Finset.univ.erase i, S.β (x (σ j) - S.c j)) • fderiv ℝ S.β (x (σ i) - S.c i) ∘SL ContinuousLinearMap.proj (σ i)) (Pi.single (σ j) v) = …
  simp only [ContinuousLinearMap.sum_apply, ContinuousLinearMap.smul_apply,
    ContinuousLinearMap.comp_apply, ContinuousLinearMap.proj_apply, smul_eq_mul]
  --> ⊢ ∑ i, … * (fderiv ℝ S.β (x (σ i) - S.c i)) (Pi.single (σ j) v (σ i)) = (fderiv ℝ S.β (x (σ j) - S.c j)) v * ∏ j ∈ Finset.univ.erase j, S.β (x (σ j) - S.c j)
  rw [Finset.sum_eq_single j]
  --> ⊢ (∏ j ∈ Finset.univ.erase j, S.β (x (σ j) - S.c j)) * (fderiv ℝ S.β (x (σ j) - S.c j)) (Pi.single (σ j) v (σ j)) = …
  · simp [mul_comm]
  --> ⊢ ∀ b ∈ Finset.univ, b ≠ j → (∏ j ∈ Finset.univ.erase b, S.β (x (σ j) - S.c j)) * (fderiv ℝ S.β (x (σ b) - S.c b)) (Pi.single (σ j) v (σ b)) = 0
  · intro l _ hl
    --> l : Fin N;  a✝ : l ∈ Finset.univ;  hl : l ≠ j
    --> ⊢ (∏ j ∈ Finset.univ.erase l, S.β (x (σ j) - S.c j)) * (fderiv ℝ S.β (x (σ l) - S.c l)) (Pi.single (σ j) v (σ l)) = 0
    have : σ l ≠ σ j := fun h => hl (σ.injective h)
    simp [Pi.single_apply, this]
  --> ⊢ j ∉ Finset.univ → (∏ j ∈ Finset.univ.erase j, S.β (x (σ j) - S.c j)) * (fderiv ℝ S.β (x (σ j) - S.c j)) (Pi.single (σ j) v (σ j)) = 0
  · simp

def kinI (ψ : Cfg N → ℝ) (x : Cfg N) : ℝ :=
  ∑ i, ∑ k, fderiv ℝ ψ x (Pi.single i (EuclideanSpace.single k 1)) ^ 2

lemma dFs_integrable (σ) (v : Cfg N) : Integrable (fun x => (fderiv ℝ (S.Fs σ) x v) ^ 2) := by
  have hc : Continuous (fun x => fderiv ℝ (S.Fs σ) x v) :=
    ((S.Fs_contDiff σ).continuous_fderiv (by simp)).clm_apply continuous_const
  have hcs : HasCompactSupport (fun x => fderiv ℝ (S.Fs σ) x v) :=
    HasCompactSupport.fderiv_apply (𝕜 := ℝ) (S.Fs_hcs σ) v
  have h : Integrable (fun x => fderiv ℝ (S.Fs σ) x v * fderiv ℝ (S.Fs σ) x v) volume :=
    (hc.mul hc).integrable_of_hasCompactSupport hcs.mul_left
  refine h.congr (Filter.Eventually.of_forall (fun x => ?_))
  --> x : Cfg N
  --> ⊢ (fun x => (fderiv ℝ (S.Fs σ) x) v * (fderiv ℝ (S.Fs σ) x) v) x = (fun x => (fderiv ℝ (S.Fs σ) x) v ^ 2) x
  simp [sq]

lemma int_dFs (σ : Equiv.Perm (Fin N)) (j : Fin N) (k : Fin 2) :
    ∫ x, (fderiv ℝ (S.Fs σ) x (Pi.single (σ j) (ek k))) ^ 2
      = (∫ u, (fderiv ℝ S.β u (ek k)) ^ 2) * S.b2 ^ (N - 1) := by
  simp_rw [fderiv_Fs, mul_pow, ← Finset.prod_pow]
  --> ⊢ ∫ (x : Cfg N), (fderiv ℝ S.β (x (σ j) - S.c j)) (ek k) ^ 2 * ∏ x_1 ∈ Finset.univ.erase j, S.β (x (σ x_1) - S.c x_1) ^ 2 = …
  rw [← S.one_site j (fun u => (fderiv ℝ S.β u (ek k)) ^ 2)]
  --> ⊢ … = ∫ (y : Cfg N), (fderiv ℝ S.β (y j - S.c j)) (ek k) ^ 2 * ∏ l ∈ Finset.univ.erase j, S.β (y l - S.c l) ^ 2
  exact int_perm σ (fun y => (fderiv ℝ S.β (y j - S.c j) (ek k)) ^ 2 *
    ∏ l ∈ Finset.univ.erase j, S.β (y l - S.c l) ^ 2)

lemma int_kinI : ∫ x, kinI S.ψ0 x = (Nat.factorial N) * (N * (S.d2 * S.b2 ^ (N - 1))) := by
  unfold kinI
  --> ⊢ ∫ (x : Cfg N), ∑ i, ∑ k, (fderiv ℝ S.ψ0 x) (Pi.single i (EuclideanSpace.single k 1)) ^ 2 = …
  simp_rw [ψ0_dsq]
  --> ⊢ ∫ (x : Cfg N), ∑ x_1, ∑ x_2, ∑ σ, (fderiv ℝ (S.Fs σ) x) (Pi.single x_1 (EuclideanSpace.single x_2 1)) ^ 2 = …
  rw [integral_finset_sum _ (fun i _ => integrable_finset_sum _ (fun k _ =>
    integrable_finset_sum _ (fun σ _ => S.dFs_integrable σ _)))]
  --> ⊢ ∑ i, ∫ (a : Cfg N), ∑ i_1, ∑ i_2, (fderiv ℝ (S.Fs i_2) a) (Pi.single i (EuclideanSpace.single i_1 1)) ^ 2 = …
  simp_rw [integral_finset_sum _ (fun k _ =>
    integrable_finset_sum _ (fun σ _ => S.dFs_integrable σ _)),
    integral_finset_sum _ (fun σ _ => S.dFs_integrable σ _)]
  --> ⊢ ∑ x, ∑ x_1, ∑ i, ∫ (a : Cfg N), (fderiv ℝ (S.Fs i) a) (Pi.single x (EuclideanSpace.single x_1 1)) ^ 2 = …
  have key : ∀ σ : Equiv.Perm (Fin N), ∑ i, ∑ k, ∫ x, (fderiv ℝ (S.Fs σ) x
      (Pi.single i (EuclideanSpace.single k 1))) ^ 2 = N * (S.d2 * S.b2 ^ (N - 1)) := by
    intro σ
    --> σ : Equiv.Perm (Fin N)
    rw [← Equiv.sum_comp σ]
    --> ⊢ ∑ i, ∑ k, ∫ (x : Cfg N), (fderiv ℝ (S.Fs σ) x) (Pi.single (σ i) (EuclideanSpace.single k 1)) ^ 2 = ↑N * (S.d2 * S.b2 ^ (N - 1))
    have : ∀ j : Fin N, ∑ k, ∫ x, (fderiv ℝ (S.Fs σ) x
      (Pi.single (σ j) (EuclideanSpace.single k 1))) ^ 2 = S.d2 * S.b2 ^ (N - 1) := by
      intro j
      --> j : Fin N
      unfold d2
      --> ⊢ … = (∑ k, ∫ (u : Space), (fderiv ℝ S.β u) (ek k) ^ 2) * S.b2 ^ (N - 1)
      rw [Finset.sum_mul]
      --> ⊢ … = ∑ i, (∫ (u : Space), (fderiv ℝ S.β u) (ek i) ^ 2) * S.b2 ^ (N - 1)
      exact Finset.sum_congr rfl (fun k _ => S.int_dFs σ j k)
    simp [this]
  calc ∑ i, ∑ k, ∑ σ, ∫ x, (fderiv ℝ (S.Fs σ) x (Pi.single i (EuclideanSpace.single k 1))) ^ 2
      = ∑ i, ∑ σ, ∑ k, ∫ x, (fderiv ℝ (S.Fs σ) x (Pi.single i (EuclideanSpace.single k 1))) ^ 2 :=
        Finset.sum_congr rfl (fun i _ => Finset.sum_comm)
    _ = ∑ σ, ∑ i, ∑ k, ∫ x, (fderiv ℝ (S.Fs σ) x (Pi.single i (EuclideanSpace.single k 1))) ^ 2 :=
        Finset.sum_comm
    _ = ∑ σ, ∑ i, ∑ k, ∫ x, (fderiv ℝ (S.Fs σ) x (Pi.single i (EuclideanSpace.single k 1))) ^ 2 := by
        rfl
    _ = ∑ σ, ∑ i, ∑ k, ∫ x, (fderiv ℝ (S.Fs σ) x (Pi.single i (EuclideanSpace.single k 1))) ^ 2 := by
        rfl
    _ = _ := by
        rw [Finset.sum_congr rfl (fun σ _ => key σ)]
        --> ⊢ ∑ σ, ↑N * (S.d2 * S.b2 ^ (N - 1)) = ↑N.factorial * (↑N * (S.d2 * S.b2 ^ (N - 1)))
        simp [Fintype.card_perm]

lemma Fs_sq_integrable (σ) : Integrable (fun x => S.Fs σ x ^ 2) := by
  have hc : Continuous (S.Fs σ) := (S.Fs_contDiff σ).continuous
  have h : Integrable (fun x => S.Fs σ x * S.Fs σ x) volume :=
    (hc.mul hc).integrable_of_hasCompactSupport (S.Fs_hcs σ).mul_left
  refine h.congr (Filter.Eventually.of_forall (fun x => ?_))
  --> x : Cfg N  ⊢ (fun x => S.Fs σ x * S.Fs σ x) x = (fun x => S.Fs σ x ^ 2) x
  simp [sq]

lemma int_ψ0_sq : ∫ x, S.ψ0 x ^ 2 = (Nat.factorial N) * S.b2 ^ N := by
  simp_rw [ψ0_sq]
  --> ⊢ ∫ (x : Cfg N), ∑ σ, S.Fs σ x ^ 2 = ↑N.factorial * S.b2 ^ N
  rw [integral_finset_sum _ (fun σ _ => S.Fs_sq_integrable σ)]
  --> ⊢ ∑ i, ∫ (a : Cfg N), S.Fs i a ^ 2 = ↑N.factorial * S.b2 ^ N
  have : ∀ σ : Equiv.Perm (Fin N), ∫ x, S.Fs σ x ^ 2 = S.b2 ^ N := by
    intro σ
    --> σ : Equiv.Perm (Fin N)
    rw [← S.int_F_sq]
    --> ⊢ ∫ (x : Cfg N), S.Fs σ x ^ 2 = ∫ (y : Cfg N), S.F y ^ 2
    exact int_perm σ (fun y => S.F y ^ 2)
  rw [Finset.sum_congr rfl (fun σ _ => this σ)]
  --> ⊢ ∑ σ, S.b2 ^ N = ↑N.factorial * S.b2 ^ N
  simp [Fintype.card_perm]

lemma int_V_ψ0 (V : Cfg N → ℝ) (hV : ∀ (σ : Equiv.Perm (Fin N)) x, V (x ∘ σ) = V x)
    (hint : Integrable (fun x => V x * S.F x ^ 2)) :
    ∫ x, V x * S.ψ0 x ^ 2 = (Nat.factorial N) * ∫ x, V x * S.F x ^ 2 := by
  simp_rw [ψ0_sq, Finset.mul_sum]
  --> ⊢ ∫ (x : Cfg N), ∑ i, V x * S.Fs i x ^ 2 = ↑N.factorial * ∫ (x : Cfg N), V x * S.F x ^ 2
  have e : ∀ σ : Equiv.Perm (Fin N), (fun x => V x * S.Fs σ x ^ 2)
      = fun x => (fun y => V y * S.F y ^ 2) (x ∘ σ) := by
    intro σ; funext x; simp only [hV]; /-> σ : Equiv.Perm (Fin N);  x : Cfg N  ⊢ V x * S.Fs σ x ^ 2 = V x * S.F (x ∘ ⇑σ) ^ 2 -/ rfl
  rw [integral_finset_sum _ (fun σ _ => by rw [e σ]; /-> σ : Equiv.Perm (Fin N);  x✝ : σ ∈ Finset.univ  ⊢ Integrable (fun x => (fun y => V y * S.F y ^ 2) (x ∘ ⇑σ)) volume -/ exact integrable_perm σ _ hint)]
  --> ⊢ ∑ i, ∫ (a : Cfg N), V a * S.Fs i a ^ 2 = ↑N.factorial * ∫ (x : Cfg N), V x * S.F x ^ 2
  have : ∀ σ : Equiv.Perm (Fin N), ∫ x, V x * S.Fs σ x ^ 2 = ∫ x, V x * S.F x ^ 2 := by
    intro σ
    --> σ : Equiv.Perm (Fin N)
    rw [e σ]
    --> ⊢ ∫ (x : Fin N → Space), (fun y => V y * S.F y ^ 2) (x ∘ ⇑σ) = ∫ (x : Cfg N), V x * S.F x ^ 2
    exact int_perm σ (fun y => V y * S.F y ^ 2)
  rw [Finset.sum_congr rfl (fun σ _ => this σ)]
  --> ⊢ ∑ σ, ∫ (x : Cfg N), V x * S.F x ^ 2 = ↑N.factorial * ∫ (x : Cfg N), V x * S.F x ^ 2
  simp [Fintype.card_perm]

theorem exists_state (up : ℕ) (V : Cfg N → ℝ) (hV : ∀ (σ : Equiv.Perm (Fin N)) x, V (x ∘ σ) = V x)
    (hint : Integrable (fun x => V x * S.F x ^ 2)) :
    ∃ ψ, IsState N up ψ ∧ energy V ψ = N * (S.d2 / (2 * S.b2)) + (∫ x, V x * S.F x ^ 2) / S.b2 ^ N := by
  have hb : 0 < S.b2 := S.hb2
  set Zn : ℝ := (Nat.factorial N) * S.b2 ^ N with hZ
  have hZ0 : 0 < Zn := by positivity
  set a : ℝ := 1 / √Zn with ha
  have ha2 : a ^ 2 = 1 / Zn := by
    rw [ha, div_pow, Real.sq_sqrt hZ0.le]; /-> ⊢ 1 ^ 2 / Zn = 1 / Zn -/ simp
  refine ⟨fun x => a * S.ψ0 x, ⟨contDiff_const.mul S.ψ0_contDiff, S.ψ0_hcs.mul_left, ?_, ?_⟩, ?_⟩
  --> ⊢ ∀ (i j : Fin N), i ≠ j → (↑i < up ↔ ↑j < up) → ∀ (x : Fin N → Space), (fun x => a * S.ψ0 x) (x ∘ ⇑(Equiv.swap i j)) = -(fun x => a * S.ψ0 x) x
  · intro i j hij _ x
    --> i j : Fin N;  hij : i ≠ j;  a✝ : ↑i < up ↔ ↑j < up;  x : Fin N → Space
    beta_reduce
    --> ⊢ a * S.ψ0 (x ∘ ⇑(Equiv.swap i j)) = -(a * S.ψ0 x)
    rw [S.ψ0_anti i j hij]; /-> ⊢ a * -S.ψ0 x = -(a * S.ψ0 x) -/ ring
  --> ⊢ ∫ (x : Fin N → Space), (fun x => a * S.ψ0 x) x ^ 2 = 1
  · simp_rw [mul_pow]
    --> ⊢ ∫ (x : Fin N → Space), a ^ 2 * S.ψ0 x ^ 2 = 1
    rw [integral_const_mul, S.int_ψ0_sq, ha2, ← hZ]
    --> ⊢ 1 / Zn * Zn = 1
    field_simp
  --> ⊢ (energy V fun x => a * S.ψ0 x) = ↑N * (S.d2 / (2 * S.b2)) + (∫ (x : Cfg N), V x * S.F x ^ 2) / S.b2 ^ N
  · unfold energy kinetic
    --> ⊢ (1 / 2 * ∫ (x : Fin N → Space), ∑ i, ∑ k, (fderiv ℝ (fun x => a * S.ψ0 x) x) (Pi.single i (EuclideanSpace.single k 1)) ^ 2) + ∫ (x : Fin N → Space), V x * (fun x => a * S.ψ0 x) x ^ 2 = …
    have hd : Differentiable ℝ S.ψ0 := S.ψ0_contDiff.differentiable (by simp)
    have h1 : ∀ x : Cfg N, (∑ i, ∑ k, fderiv ℝ (fun x => a * S.ψ0 x) x
        (Pi.single i (EuclideanSpace.single k 1)) ^ 2) = a ^ 2 * kinI S.ψ0 x := by
      intro x
      --> x : Cfg N
      unfold kinI
      --> ⊢ … = a ^ 2 * ∑ i, ∑ k, (fderiv ℝ S.ψ0 x) (Pi.single i (EuclideanSpace.single k 1)) ^ 2
      rw [Finset.mul_sum]
      --> ⊢ … = ∑ i, a ^ 2 * …
      refine Finset.sum_congr rfl (fun i _ => ?_)
      --> i : Fin N;  x✝ : i ∈ Finset.univ
      --> ⊢ ∑ k, (fderiv ℝ (fun x => a * S.ψ0 x) x) (Pi.single i (EuclideanSpace.single k 1)) ^ 2 = a ^ 2 * ∑ k, (fderiv ℝ S.ψ0 x) (Pi.single i (EuclideanSpace.single k 1)) ^ 2
      rw [Finset.mul_sum]
      --> ⊢ … = ∑ i_1, a ^ 2 * (fderiv ℝ S.ψ0 x) (Pi.single i (EuclideanSpace.single i_1 1)) ^ 2
      refine Finset.sum_congr rfl (fun k _ => ?_)
      --> k : Fin 2;  x✝ : k ∈ Finset.univ
      --> ⊢ … = a ^ 2 * (fderiv ℝ S.ψ0 x) (Pi.single i (EuclideanSpace.single k 1)) ^ 2
      rw [fderiv_const_mul (hd x)]
      --> ⊢ (a • fderiv ℝ S.ψ0 x) … ^ 2 = …
      simp [mul_pow]
    simp_rw [h1, mul_pow]
    --> ⊢ (1 / 2 * ∫ (x : Fin N → Space), a ^ 2 * kinI S.ψ0 x) + ∫ (x : Fin N → Space), V x * (a ^ 2 * S.ψ0 x ^ 2) = …
    have h2 : ∀ x : Cfg N, V x * (a ^ 2 * S.ψ0 x ^ 2) = a ^ 2 * (V x * S.ψ0 x ^ 2) := fun x => by ring
    simp_rw [h2]
    --> ⊢ … + ∫ (x : Fin N → Space), a ^ 2 * (V x * S.ψ0 x ^ 2) = …
    rw [integral_const_mul, integral_const_mul, S.int_kinI, S.int_V_ψ0 V hV hint, ha2, hZ]
    --> ⊢ 1 / 2 * (1 / (↑N.factorial * S.b2 ^ N) * (↑N.factorial * (↑N * (S.d2 * S.b2 ^ (N - 1))))) + 1 / (↑N.factorial * S.b2 ^ N) * (↑N.factorial * ∫ (x : Cfg N), V x * S.F x ^ 2) = …
    have hf : ((Nat.factorial N : ℕ) : ℝ) ≠ 0 := by positivity
    rcases Nat.eq_zero_or_pos N with h0 | h0
    --> h0 : N = 0
    · subst h0; simp
    --> h0 : N > 0
    · have hp : S.b2 ^ N = S.b2 * S.b2 ^ (N - 1) := by
        rw [← pow_succ']; congr 1; /-> ⊢ N = N - 1 + 1 -/ omega
      rw [hp]
      --> ⊢ 1 / 2 * (1 / (↑N.factorial * (S.b2 * S.b2 ^ (N - 1))) * …) + 1 / (↑N.factorial * (S.b2 * S.b2 ^ (N - 1))) * … = ↑N * (S.d2 / (2 * S.b2)) + (∫ (x : Cfg N), V x * S.F x ^ 2) / (S.b2 * S.b2 ^ (N - 1))
      field_simp

end Setup
end

-- ==== G7 ====
open MeasureTheory Set

noncomputable section

def Uc : Set T2 := Icc (0 : T2) 1

lemma U_ae : U =ᵐ[volume] Uc := Measure.univ_pi_Ico_ae_eq_Icc
lemma Uc_compact : IsCompact Uc := isCompact_Icc
lemma Uc_meas : MeasurableSet Uc := measurableSet_Icc
lemma Uc_vol : volume.real Uc = 1 := by
  unfold Uc Measure.real
  --> ⊢ (volume (Icc 0 1)).toReal = 1
  rw [Real.volume_Icc_pi_toReal (by intro k; /-> k : Fin 2  ⊢ 0 k ≤ 1 k -/ simp)]
  --> ⊢ ∏ i, (1 i - 0 i) = 1
  simp

instance : IsFiniteMeasure (volume.restrict Uc) := ⟨by
  --> ⊢ (volume.restrict Uc) univ < ⊤
  rw [Measure.restrict_apply_univ]; /-> ⊢ volume Uc < ⊤ -/ exact Uc_compact.measure_lt_top⟩

lemma split_cells' (n : ℕ) (g : T2 → ℝ) (hg : IntegrableOn g (Bx n)) :
    ∫ t in Bx n, g t = ∑ c : Fin n × Fin n, ∫ t in Uc, g (t + vec c) := by
  rw [split_cells n g hg]
  --> ⊢ ∑ c, ∫ (t : T2) in U, g (t + vec c) = ∑ c, ∫ (t : T2) in Uc, g (t + vec c)
  exact Finset.sum_congr rfl (fun c _ => setIntegral_congr_set U_ae)

lemma intU {g : T2 → ℝ} (hg : Continuous g) : IntegrableOn g Uc :=
  hg.continuousOn.integrableOn_compact Uc_compact

lemma intB {g : T2 → ℝ} (hg : Continuous g) (n : ℕ) : IntegrableOn g (Bx n) :=
  hg.continuousOn.integrableOn_compact (Bx_compact n)

lemma int_const_U (a : ℝ) : ∫ _t in Uc, a = a := by
  rw [setIntegral_const, Uc_vol]; /-> ⊢ 1 • a = a -/ simp

lemma int4 (a : ℝ) (b c : T2 → ℝ) (d : T2 → T2 → ℝ) (hb : Continuous b) (hc : Continuous c)
    (hd : Continuous (Function.uncurry d)) :
    ∫ t in Uc, ∫ s in Uc, (a - b s - c t + d t s)
      = a - (∫ s in Uc, b s) - (∫ t in Uc, c t) + ∫ t in Uc, ∫ s in Uc, d t s := by
  have hd1 : ∀ t, Continuous (d t) := fun t => hd.comp (Continuous.prodMk_right t)
  have hD : Continuous (fun t => ∫ s in Uc, d t s) :=
    continuous_parametric_integral_of_continuous hd Uc_compact
  have h1 : ∀ t, ∫ s in Uc, (a - b s - c t + d t s)
      = a - (∫ s in Uc, b s) - c t + ∫ s in Uc, d t s := by
    intro t
    --> t : T2
    rw [integral_add (f := fun s => a - b s - c t) (g := fun s => d t s) (intU (by fun_prop)) (intU (hd1 t)),
      integral_sub (f := fun s => a - b s) (g := fun _ => c t) (intU (by fun_prop)) (intU (by fun_prop)),
      integral_sub (f := fun _ => a) (g := fun s => b s) (intU (by fun_prop)) (intU hb),
      int_const_U, int_const_U]
  simp_rw [h1]
  --> ⊢ ∫ (t : T2) in Uc, (a - ∫ (s : T2) in Uc, b s) - c t + ∫ (s : T2) in Uc, d t s = …
  rw [integral_add (f := fun t => a - (∫ s in Uc, b s) - c t) (g := fun t => ∫ s in Uc, d t s)
      (intU (by fun_prop)) (intU hD),
    integral_sub (f := fun _ => a - (∫ s in Uc, b s)) (g := fun t => c t) (intU (by fun_prop)) (intU hc),
    int_const_U]

def mixed (κ : Space → ℝ) (xc xc' yc yc' : Space) : ℝ :=
  κ (xc - xc') - κ (xc - yc') - κ (yc - xc') + κ (yc - yc')

lemma form_cells (κ : Space → ℝ) (hκ : Continuous κ) (hev : ∀ v, κ (-v) = κ v) (n : ℕ)
    (x : Fin n × Fin n → Space) :
    form κ n x = ∑ c, ∑ c', ∫ t in Uc, ∫ s in Uc,
      mixed κ (x c) (x c') (Lm (t + vec c)) (Lm (s + vec c')) := by
  have hL := continuous_Lm
  --> hL : Continuous Lm
  have h2 : ∀ r : Space, ∫ t in Bx n, κ (r - Lm t) = ∑ c' : Fin n × Fin n, ∫ s in Uc, κ (r - Lm (s + vec c')) :=
    fun r => split_cells' n _ (intB (by fun_prop) n)
  have hc3 : Continuous (fun t => ∫ s in Bx n, κ (Lm t - Lm s)) :=
    continuous_parametric_integral_of_continuous (f := fun t s => κ (Lm t - Lm s))
      (by unfold Function.uncurry; fun_prop) (Bx_compact n)
  have h3 : ∫ t in Bx n, ∫ s in Bx n, κ (Lm t - Lm s)
      = ∑ c : Fin n × Fin n, ∑ c' : Fin n × Fin n, ∫ t in Uc, ∫ s in Uc, κ (Lm (t + vec c) - Lm (s + vec c')) := by
    rw [split_cells' n _ (intB hc3 n)]
    --> ⊢ ∑ c, ∫ (t : T2) in Uc, ∫ (s : T2) in Bx n, κ (Lm (t + vec c) - Lm s) = …
    refine Finset.sum_congr rfl (fun c _ => ?_)
    --> c : Fin n × Fin n;  x✝ : c ∈ Finset.univ
    --> ⊢ ∫ (t : T2) in Uc, ∫ (s : T2) in Bx n, κ (Lm (t + vec c) - Lm s) = ∑ c', ∫ (t : T2) (s : T2) in Uc, κ (Lm (t + vec c) - Lm (s + vec c'))
    simp_rw [h2]
    --> ⊢ ∫ (t : T2) in Uc, ∑ c', ∫ (s : T2) in Uc, … = ∑ c', ∫ (t : T2) (s : T2) in Uc, κ (Lm (t + vec c) - Lm (s + vec c'))
    rw [integral_finset_sum]
    --> ⊢ ∀ i ∈ Finset.univ, Integrable (fun t => ∫ (s : T2) in Uc, κ (Lm (t + vec c) - Lm (s + vec i))) (volume.restrict Uc)
    intro c' _
    --> c' : Fin n × Fin n;  a✝ : c' ∈ Finset.univ
    --> ⊢ Integrable (fun t => ∫ (s : T2) in Uc, κ (Lm (t + vec c) - Lm (s + vec c'))) (volume.restrict Uc)
    refine intU (continuous_parametric_integral_of_continuous
      (f := fun t s => κ (Lm (t + vec c) - Lm (s + vec c'))) ?_ Uc_compact)
    --> ⊢ Continuous (Function.uncurry fun t s => κ (Lm (t + vec c) - Lm (s + vec c')))
    unfold Function.uncurry; /-> ⊢ Continuous fun a => (fun t s => κ (Lm (t + vec c) - Lm (s + vec c'))) a.1 a.2 -/ fun_prop
  have h4 : ∀ c c' : Fin n × Fin n, ∫ t in Uc, ∫ s in Uc,
      mixed κ (x c) (x c') (Lm (t + vec c)) (Lm (s + vec c'))
      = κ (x c - x c') - (∫ s in Uc, κ (x c - Lm (s + vec c'))) - (∫ t in Uc, κ (x c' - Lm (t + vec c)))
        + ∫ t in Uc, ∫ s in Uc, κ (Lm (t + vec c) - Lm (s + vec c')) := by
    intro c c'
    --> c c' : Fin n × Fin n
    unfold mixed
    --> ⊢ ∫ (t : T2) (s : T2) in Uc, κ (x c - x c') - κ (x c - Lm (s + vec c')) - κ (Lm (t + vec c) - x c') + … = ((κ (x c - x c') - ∫ (s : T2) in Uc, κ (x c - Lm (s + vec c'))) - ∫ (t : T2) in Uc, κ (x c' - Lm (t + vec c))) + ∫ (t : T2) (s : T2) in Uc, κ (Lm (t + vec c) - Lm (s + vec c'))
    rw [int4 (κ (x c - x c')) (fun s => κ (x c - Lm (s + vec c'))) (fun t => κ (Lm (t + vec c) - x c'))
      (fun t s => κ (Lm (t + vec c) - Lm (s + vec c'))) (by fun_prop) (by fun_prop)
      (by unfold Function.uncurry; fun_prop)]
    --> ⊢ (… - ∫ (t : T2) in Uc, κ (Lm (t + vec c) - x c')) + … = ((κ (x c - x c') - ∫ (s : T2) in Uc, κ (x c - Lm (s + vec c'))) - ∫ (t : T2) in Uc, κ (x c' - Lm (t + vec c))) + ∫ (t : T2) (s : T2) in Uc, κ (Lm (t + vec c) - Lm (s + vec c'))
    congr 2
    --> ⊢ ∫ (t : T2) in Uc, κ (Lm (t + vec c) - x c') = ∫ (t : T2) in Uc, κ (x c' - Lm (t + vec c))
    refine integral_congr_ae (Filter.Eventually.of_forall (fun t => ?_))
    --> t : T2  ⊢ (fun t => κ (Lm (t + vec c) - x c')) t = (fun t => κ (x c' - Lm (t + vec c))) t
    beta_reduce
    --> ⊢ κ (Lm (t + vec c) - x c') = κ (x c' - Lm (t + vec c))
    rw [← hev, neg_sub]
  simp_rw [h4, Finset.sum_add_distrib, Finset.sum_sub_distrib]
  --> ⊢ form κ n x = ((∑ x_1, ∑ x_2, κ (x x_1 - x x_2) - ∑ x_1, ∑ x_2, ∫ (s : T2) in Uc, κ (x x_1 - Lm (s + vec x_2))) - ∑ x_1, ∑ x_2, ∫ (t : T2) in Uc, κ (x x_2 - Lm (t + vec x_1))) + ∑ x, ∑ x_1, ∫ (t : T2) (s : T2) in Uc, κ (Lm (t + vec x) - Lm (s + vec x_1))
  unfold form
  --> ⊢ (∑ i, ∑ j, κ (x i - x j) - 2 * ∑ i, ∫ (t : T2) in Bx n, κ (x i - Lm t)) + ∫ (t : T2) (s : T2) in Bx n, κ (Lm t - Lm s) = …
  rw [h3]
  --> ⊢ … + ∑ c, ∑ c', ∫ (t : T2) (s : T2) in Uc, κ (Lm (t + vec c) - Lm (s + vec c')) = …
  simp_rw [h2]
  --> ⊢ (∑ i, ∑ j, κ (x i - x j) - 2 * ∑ x_1, ∑ c', ∫ (s : T2) in Uc, κ (x x_1 - Lm (s + vec c'))) + … = … + ∑ c, ∑ c', ∫ (t : T2) (s : T2) in Uc, κ (Lm (t + vec c) - Lm (s + vec c'))
  rw [Finset.sum_comm (f := fun c c' => ∫ t in Uc, κ (x c' - Lm (t + vec c)))]
  --> ⊢ … = (… - ∑ y, ∑ x_1, ∫ (t : T2) in Uc, κ (x y - Lm (t + vec x_1))) + …
  ring

lemma form_lin (κ1 κ2 : Space → ℝ) (h1 : Continuous κ1) (h2 : Continuous κ2) (a : ℝ) (n : ℕ)
    {ι : Type} [Fintype ι] (x : ι → Space) :
    form (fun v => a * κ1 v - κ2 v) n x = a * form κ1 n x - form κ2 n x := by
  have hL := continuous_Lm
  --> hL : Continuous Lm
  have hc : ∀ κ : Space → ℝ, Continuous κ → Continuous (fun t => ∫ s in Bx n, κ (Lm t - Lm s)) :=
    fun κ hκ => continuous_parametric_integral_of_continuous (f := fun t s => κ (Lm t - Lm s))
      (by unfold Function.uncurry; fun_prop) (Bx_compact n)
  have e1 : ∀ r : Space, ∫ t in Bx n, (a * κ1 (r - Lm t) - κ2 (r - Lm t))
      = a * (∫ t in Bx n, κ1 (r - Lm t)) - ∫ t in Bx n, κ2 (r - Lm t) := by
    intro r
    --> r : Space
    rw [integral_sub ((intB (by fun_prop) n).const_mul a) (intB (by fun_prop) n), integral_const_mul]
  unfold form
  simp_rw [e1]
  rw [integral_sub ((intB (hc κ1 h1) n).const_mul a) (intB (hc κ2 h2) n), integral_const_mul]
  simp_rw [Finset.sum_sub_distrib, ← Finset.mul_sum]
  ring

end

-- ==== G8 ====
open MeasureTheory Set

noncomputable section

def r3 (l : ℝ) (v : Space) : ℝ := √(‖v‖ ^ 2 + l ^ 2)
def Pl (l : ℝ) (v : Space) : ℝ := 1 / r3 l v
def wP (l : ℝ) (τ : ℝ) : ℝ := c0 * Real.exp (-τ ^ 2 * l ^ 2)

lemma r3_pos {l : ℝ} (hl : 0 < l) (v : Space) : 0 < r3 l v := by unfold r3; /-> ⊢ 0 < √(‖v‖ ^ 2 + l ^ 2) -/ positivity
lemma r3_sq {l : ℝ} (v : Space) : r3 l v ^ 2 = ‖v‖ ^ 2 + l ^ 2 := by
  unfold r3; /-> ⊢ √(‖v‖ ^ 2 + l ^ 2) ^ 2 = ‖v‖ ^ 2 + l ^ 2 -/ exact Real.sq_sqrt (by positivity)
lemma r3_ge {l : ℝ} (hl : 0 < l) (v : Space) : l ≤ r3 l v := by
  unfold r3; /-> ⊢ l ≤ √(‖v‖ ^ 2 + l ^ 2) -/ exact Real.le_sqrt_of_sq_le (by nlinarith [sq_nonneg ‖v‖])
lemma r3_cont (l : ℝ) : Continuous (r3 l) := by unfold r3; /-> ⊢ Continuous fun v => √(‖v‖ ^ 2 + l ^ 2) -/ fun_prop
lemma Pl_cont {l : ℝ} (hl : 0 < l) : Continuous (Pl l) := by
  unfold Pl
  --> ⊢ Continuous fun v => 1 / r3 l v
  exact continuous_const.div (r3_cont l) (fun v => (r3_pos hl v).ne')

lemma wP_nonneg (l τ : ℝ) : 0 ≤ wP l τ := mul_nonneg c0_pos.le (Real.exp_pos _).le
lemma wP_meas (l : ℝ) : Measurable (wP l) := by unfold wP; /-> ⊢ Measurable fun τ => c0 * Real.exp (-τ ^ 2 * l ^ 2) -/ fun_prop
lemma wP_int {l : ℝ} (hl : 0 < l) : IntegrableOn (wP l) (Ioi 0) :=
  ((exp_int hl).const_mul c0).integrableOn

lemma Kw_wP {l : ℝ} (hl : 0 < l) (v : Space) : Kw (wP l) v = Pl l v := by
  unfold Kw Pl wP
  --> ⊢ ∫ (τ : ℝ) in Ioi 0, c0 * Real.exp (-τ ^ 2 * l ^ 2) * Real.exp (-τ ^ 2 * ‖v‖ ^ 2) = 1 / r3 l v
  rw [← coul_gauss (r3_pos hl v), ← integral_const_mul]
  --> ⊢ … = ∫ (a : ℝ) in Ioi 0, c0 * Real.exp (-a ^ 2 * r3 l v ^ 2)
  refine integral_congr_ae (Filter.Eventually.of_forall (fun τ => ?_))
  --> τ : ℝ  ⊢ (fun τ => …) τ = (fun a => c0 * Real.exp (-a ^ 2 * r3 l v ^ 2)) τ
  beta_reduce
  --> ⊢ c0 * Real.exp (-τ ^ 2 * l ^ 2) * Real.exp (-τ ^ 2 * ‖v‖ ^ 2) = c0 * Real.exp (-τ ^ 2 * r3 l v ^ 2)
  rw [mul_assoc, ← Real.exp_add, r3_sq]
  --> ⊢ c0 * Real.exp (-τ ^ 2 * l ^ 2 + -τ ^ 2 * ‖v‖ ^ 2) = c0 * Real.exp (-τ ^ 2 * (‖v‖ ^ 2 + l ^ 2))
  congr 2; /-> ⊢ -τ ^ 2 * l ^ 2 + -τ ^ 2 * ‖v‖ ^ 2 = -τ ^ 2 * (‖v‖ ^ 2 + l ^ 2) -/ ring

def w2 (T : ℝ) (τ : ℝ) : ℝ := if 0 < τ then Real.exp 1 * wP (1 / T) τ - wT T τ else 0

lemma w2_nonneg {T : ℝ} (hT : 0 < T) (τ : ℝ) : 0 ≤ w2 T τ := by
  unfold w2
  --> ⊢ 0 ≤ if 0 < τ then Real.exp 1 * wP (1 / T) τ - wT T τ else 0
  split_ifs with h
  --> h : 0 < τ  ⊢ 0 ≤ Real.exp 1 * wP (1 / T) τ - wT T τ
  · unfold wT wP
    --> ⊢ 0 ≤ Real.exp 1 * (c0 * Real.exp (-τ ^ 2 * (1 / T) ^ 2)) - if τ ≤ T then c0 else 0
    split_ifs with h2
    --> h2 : τ ≤ T  ⊢ 0 ≤ Real.exp 1 * (c0 * Real.exp (-τ ^ 2 * (1 / T) ^ 2)) - c0
    · have h3 : τ ^ 2 * (1 / T) ^ 2 ≤ 1 := by
        rw [← mul_pow, mul_one_div]
        --> ⊢ (τ / T) ^ 2 ≤ 1
        have : τ / T ≤ 1 := (div_le_one hT).2 h2
        have h0 : 0 ≤ τ / T := by positivity
        nlinarith
      have h4 : 1 ≤ Real.exp 1 * Real.exp (-τ ^ 2 * (1 / T) ^ 2) := by
        rw [← Real.exp_add]; /-> ⊢ 1 ≤ Real.exp (1 + -τ ^ 2 * (1 / T) ^ 2) -/ exact Real.one_le_exp (by linarith)
      nlinarith [c0_pos]
    --> h2 : ¬τ ≤ T  ⊢ 0 ≤ Real.exp 1 * (c0 * Real.exp (-τ ^ 2 * (1 / T) ^ 2)) - 0
    · have := c0_pos
      --> this : 0 < c0
      have h5 : 0 ≤ Real.exp 1 * (c0 * Real.exp (-τ ^ 2 * (1 / T) ^ 2)) := by positivity
      linarith
  --> h : ¬0 < τ  ⊢ 0 ≤ 0
  · exact le_rfl

lemma w2_meas (T : ℝ) : Measurable (w2 T) :=
  Measurable.ite measurableSet_Ioi (((wP_meas _).const_mul _).sub (wT_meas T)) measurable_const

lemma w2_int {T : ℝ} (hT : 0 < T) : IntegrableOn (w2 T) (Ioi 0) := by
  have h : IntegrableOn (fun τ => Real.exp 1 * wP (1 / T) τ - wT T τ) (Ioi 0) :=
    ((wP_int (by positivity)).const_mul _).sub (wT_int T)
  refine h.congr_fun (fun τ hτ => ?_) measurableSet_Ioi
  --> τ : ℝ;  hτ : τ ∈ Ioi 0  ⊢ (fun τ => Real.exp 1 * wP (1 / T) τ - wT T τ) τ = w2 T τ
  simp [w2, show (0:ℝ) < τ from hτ]

lemma Kw_w2 {T : ℝ} (hT : 0 < T) (v : Space) : Kw (w2 T) v = Real.exp 1 * Pl (1 / T) v - KT T v := by
  have hl : 0 < 1 / T := by positivity
  rw [← Kw_wP hl, KT]
  --> ⊢ Kw (w2 T) v = Real.exp 1 * Kw (wP (1 / T)) v - Kw (wT T) v
  unfold Kw
  --> ⊢ ∫ (τ : ℝ) in Ioi 0, w2 T τ * Real.exp (-τ ^ 2 * ‖v‖ ^ 2) = (Real.exp 1 * ∫ (τ : ℝ) in Ioi 0, wP (1 / T) τ * Real.exp (-τ ^ 2 * ‖v‖ ^ 2)) - ∫ (τ : ℝ) in Ioi 0, wT T τ * Real.exp (-τ ^ 2 * ‖v‖ ^ 2)
  rw [← integral_const_mul, ← integral_sub
    ((wexp_integrable _ (wP_nonneg _) (wP_meas _) (wP_int hl) v).const_mul _)
    (wexp_integrable _ (wT_nonneg T) (wT_meas T) (wT_int T) v)]
  --> ⊢ … = ∫ (a : ℝ) in Ioi 0, Real.exp 1 * (wP (1 / T) a * Real.exp (-a ^ 2 * ‖v‖ ^ 2)) - wT T a * Real.exp (-a ^ 2 * ‖v‖ ^ 2)
  refine setIntegral_congr_fun measurableSet_Ioi (fun τ hτ => ?_)
  --> τ : ℝ;  hτ : τ ∈ Ioi 0
  --> ⊢ … = Real.exp 1 * (wP (1 / T) τ * Real.exp (-τ ^ 2 * ‖v‖ ^ 2)) - wT T τ * Real.exp (-τ ^ 2 * ‖v‖ ^ 2)
  simp only [w2, show (0:ℝ) < τ from hτ, if_true]
  --> ⊢ (Real.exp 1 * wP (1 / T) τ - wT T τ) * Real.exp (-τ ^ 2 * ‖v‖ ^ 2) = …
  ring

theorem form_dom {T : ℝ} (hT : 0 < T) (n : ℕ) {ι : Type} [Fintype ι] (x : ι → Space) :
    form (KT T) n x ≤ Real.exp 1 * form (Pl (1 / T)) n x := by
  have h := gauss_pd (w2 T) (w2_nonneg hT) (w2_meas T) (w2_int hT) n x
  --> h : 0 ≤ form (Kw (w2 T)) n x
  have e : Kw (w2 T) = fun v => Real.exp 1 * Pl (1 / T) v - KT T v := funext (Kw_w2 hT)
  rw [e, form_lin _ _ (Pl_cont (by positivity)) (KT_cont T)] at h
  --> h : 0 ≤ Real.exp 1 * form (Pl (1 / T)) n x - form (KT T) n x
  linarith

lemma qe_id {a r : ℝ} (ha : 0 < a) (hr : 0 < r) :
    1 / r = 1 / a - (r ^ 2 - a ^ 2) / (2 * a ^ 3) + (r - a) ^ 2 * (r + 2 * a) / (2 * a ^ 3 * r) := by
  field_simp; /-> ⊢ a ^ 3 * 2 = r * (a ^ 2 * 2 - (r ^ 2 - a ^ 2)) + (r - a) ^ 2 * (r + a * 2) -/ ring

lemma r3_diff {l : ℝ} (hl : 0 < l) (A h : Space) : |r3 l (A + h) - r3 l A| ≤ ‖h‖ := by
  have hr := r3_pos hl (A + h)
  --> hr : 0 < r3 l (A + h)
  have ha := r3_pos hl A
  --> ha : 0 < r3 l A
  have h1 : (r3 l (A + h) - r3 l A) * (r3 l (A + h) + r3 l A) = (‖A + h‖ - ‖A‖) * (‖A + h‖ + ‖A‖) := by
    have e1 := r3_sq (l := l) (A + h)
    --> e1 : r3 l (A + h) ^ 2 = ‖A + h‖ ^ 2 + l ^ 2
    have e2 := r3_sq (l := l) A
    --> e2 : r3 l A ^ 2 = ‖A‖ ^ 2 + l ^ 2
    nlinarith
  have h2 : ‖A + h‖ + ‖A‖ ≤ r3 l (A + h) + r3 l A := by
    have a1 : ‖A + h‖ ≤ r3 l (A + h) := by
      unfold r3; /-> ⊢ ‖A + h‖ ≤ √(‖A + h‖ ^ 2 + l ^ 2) -/ exact Real.le_sqrt_of_sq_le (by nlinarith [sq_nonneg l])
    have a2 : ‖A‖ ≤ r3 l A := by
      unfold r3; /-> ⊢ ‖A‖ ≤ √(‖A‖ ^ 2 + l ^ 2) -/ exact Real.le_sqrt_of_sq_le (by nlinarith [sq_nonneg l])
    linarith
  have h3 : |‖A + h‖ - ‖A‖| ≤ ‖h‖ := by
    have := abs_norm_sub_norm_le (A + h) A
    --> this : |‖A + h‖ - ‖A‖| ≤ ‖A + h - A‖
    simpa using this
  have hs : 0 < r3 l (A + h) + r3 l A := by linarith
  have h4 : |r3 l (A + h) - r3 l A| * (r3 l (A + h) + r3 l A)
      = |‖A + h‖ - ‖A‖| * (‖A + h‖ + ‖A‖) := by
    have e1 : |r3 l (A + h) - r3 l A| * (r3 l (A + h) + r3 l A)
        = |(r3 l (A + h) - r3 l A) * (r3 l (A + h) + r3 l A)| := by
      rw [abs_mul, abs_of_pos hs]
    rw [e1, h1, abs_mul, abs_of_nonneg (by positivity : 0 ≤ ‖A + h‖ + ‖A‖)]
  by_contra hc
  --> hc : ¬|r3 l (A + h) - r3 l A| ≤ ‖h‖  ⊢ False
  rw [not_le] at hc
  --> hc : ‖h‖ < |r3 l (A + h) - r3 l A|
  have h5 : |‖A + h‖ - ‖A‖| * (‖A + h‖ + ‖A‖) ≤ ‖h‖ * (r3 l (A + h) + r3 l A) :=
    mul_le_mul h3 h2 (by positivity) (norm_nonneg _)
  nlinarith

lemma r3_sq_diff {l : ℝ} (A h : Space) :
    r3 l (A + h) ^ 2 - r3 l A ^ 2 = 2 * inner ℝ A h + ‖h‖ ^ 2 := by
  rw [r3_sq, r3_sq, norm_add_sq_real]; /-> ⊢ ‖A‖ ^ 2 + 2 * inner ℝ A h + ‖h‖ ^ 2 + l ^ 2 - (‖A‖ ^ 2 + l ^ 2) = 2 * inner ℝ A h + ‖h‖ ^ 2 -/ ring

lemma Pl_low {l : ℝ} (hl : 0 < l) (A h : Space) :
    1 / r3 l A - inner ℝ A h / r3 l A ^ 3 - ‖h‖ ^ 2 / (2 * r3 l A ^ 3) ≤ Pl l (A + h) := by
  have hr := r3_pos hl (A + h)
  --> hr : 0 < r3 l (A + h)
  have ha := r3_pos hl A
  --> ha : 0 < r3 l A
  unfold Pl
  --> ⊢ 1 / r3 l A - inner ℝ A h / r3 l A ^ 3 - ‖h‖ ^ 2 / (2 * r3 l A ^ 3) ≤ 1 / r3 l (A + h)
  rw [qe_id ha hr, r3_sq_diff]
  --> ⊢ … ≤ 1 / r3 l A - (2 * inner ℝ A h + ‖h‖ ^ 2) / (2 * r3 l A ^ 3) + (r3 l (A + h) - r3 l A) ^ 2 * (r3 l (A + h) + 2 * r3 l A) / (2 * r3 l A ^ 3 * r3 l (A + h))
  have : 0 ≤ (r3 l (A + h) - r3 l A) ^ 2 * (r3 l (A + h) + 2 * r3 l A) / (2 * r3 l A ^ 3 * r3 l (A + h)) := by
    positivity
  have e : (2 * inner ℝ A h + ‖h‖ ^ 2) / (2 * r3 l A ^ 3)
      = inner ℝ A h / r3 l A ^ 3 + ‖h‖ ^ 2 / (2 * r3 l A ^ 3) := by field_simp
  rw [e]; /-> ⊢ … ≤ 1 / r3 l A - (inner ℝ A h / r3 l A ^ 3 + ‖h‖ ^ 2 / (2 * r3 l A ^ 3)) + … -/ linarith

lemma Pl_up {l H : ℝ} (hl : 0 < l) (hH : H < l) (A h : Space) (hh : ‖h‖ ≤ H) :
    Pl l (A + h) ≤ 1 / r3 l A - inner ℝ A h / r3 l A ^ 3 + (l / (l - H)) * ‖h‖ ^ 2 / r3 l A ^ 3 := by
  have hr := r3_pos hl (A + h)
  --> hr : 0 < r3 l (A + h)
  have ha := r3_pos hl A
  --> ha : 0 < r3 l A
  have hal := r3_ge hl A
  --> hal : l ≤ r3 l A
  have hd := r3_diff hl A h
  --> hd : |r3 l (A + h) - r3 l A| ≤ ‖h‖
  have hlH : 0 < l - H := by linarith
  unfold Pl
  --> ⊢ 1 / r3 l (A + h) ≤ 1 / r3 l A - inner ℝ A h / r3 l A ^ 3 + l / (l - H) * ‖h‖ ^ 2 / r3 l A ^ 3
  rw [qe_id ha hr, r3_sq_diff]
  --> ⊢ 1 / r3 l A - (2 * inner ℝ A h + ‖h‖ ^ 2) / (2 * r3 l A ^ 3) + (r3 l (A + h) - r3 l A) ^ 2 * (r3 l (A + h) + 2 * r3 l A) / (2 * r3 l A ^ 3 * r3 l (A + h)) ≤ …
  set a := r3 l A with haa
  --> ⊢ 1 / a - (2 * inner ℝ A h + ‖h‖ ^ 2) / (2 * a ^ 3) + (r3 l (A + h) - a) ^ 2 * (r3 l (A + h) + 2 * a) / (2 * a ^ 3 * r3 l (A + h)) ≤ 1 / a - inner ℝ A h / a ^ 3 + l / (l - H) * ‖h‖ ^ 2 / a ^ 3
  set r := r3 l (A + h) with hrr
  --> ⊢ … + (r - a) ^ 2 * (r + 2 * a) / (2 * a ^ 3 * r) ≤ …
  have e : (2 * inner ℝ A h + ‖h‖ ^ 2) / (2 * a ^ 3)
      = inner ℝ A h / a ^ 3 + ‖h‖ ^ 2 / (2 * a ^ 3) := by field_simp
  rw [e]
  --> ⊢ 1 / a - (inner ℝ A h / a ^ 3 + ‖h‖ ^ 2 / (2 * a ^ 3)) + … ≤ …
  have h1 : (r - a) ^ 2 ≤ ‖h‖ ^ 2 := by
    rw [← sq_abs (r - a)]; /-> ⊢ |r - a| ^ 2 ≤ ‖h‖ ^ 2 -/ exact pow_le_pow_left₀ (abs_nonneg _) hd 2
  have hra : a - H ≤ r := by
    have := (abs_le.1 hd).1; /-> this : -‖h‖ ≤ r - a -/ linarith
  have h2 : (r + 2 * a) / (2 * r) ≤ 1 / 2 + l / (l - H) := by
    rw [div_add_div _ _ (by norm_num) hlH.ne', div_le_div_iff₀ (by positivity) (by positivity)]
    --> ⊢ (r + 2 * a) * (2 * (l - H)) ≤ (1 * (l - H) + 2 * l) * (2 * r)
    nlinarith [mul_nonneg (sub_nonneg.2 hal) (norm_nonneg h |>.trans hh)]
  have h3 : (r - a) ^ 2 * (r + 2 * a) / (2 * a ^ 3 * r) = (r - a) ^ 2 * ((r + 2 * a) / (2 * r)) / a ^ 3 := by
    field_simp
  rw [h3]
  --> ⊢ … + (r - a) ^ 2 * ((r + 2 * a) / (2 * r)) / a ^ 3 ≤ …
  have h4 : (r - a) ^ 2 * ((r + 2 * a) / (2 * r)) ≤ ‖h‖ ^ 2 * (1 / 2 + l / (l - H)) :=
    mul_le_mul h1 h2 (by positivity) (by positivity)
  have h5 : (r - a) ^ 2 * ((r + 2 * a) / (2 * r)) / a ^ 3 ≤ ‖h‖ ^ 2 * (1 / 2 + l / (l - H)) / a ^ 3 :=
    div_le_div_of_nonneg_right h4 (by positivity)
  have e2 : ‖h‖ ^ 2 * (1 / 2 + l / (l - H)) / a ^ 3 = ‖h‖ ^ 2 / (2 * a ^ 3) + (l / (l - H)) * ‖h‖ ^ 2 / a ^ 3 := by
    field_simp
  linarith

lemma mixed_Pl {l d δ : ℝ} (hl : 0 < l) (hδ : 0 ≤ δ) (hδd : δ ≤ d) (hH : 2 * d < l)
    (A u u' α β : Space) (hu : ‖u‖ ≤ δ) (hu' : ‖u'‖ ≤ δ) (hα : ‖α‖ ≤ d) (hβ : ‖β‖ ≤ d) :
    Pl l (A + (u - u')) - Pl l (A + (u - β)) - Pl l (A + (α - u')) + Pl l (A + (α - β))
      ≤ ((l / (l - 2 * d)) * (4 * δ ^ 2 + 4 * d ^ 2) + (δ + d) ^ 2) / r3 l A ^ 3 := by
  have ha := r3_pos hl A
  --> ha : 0 < r3 l A
  have n1 : ‖u - u'‖ ≤ 2 * δ := by linarith [norm_sub_le u u']
  have n2 : ‖u - β‖ ≤ δ + d := by linarith [norm_sub_le u β]
  have n3 : ‖α - u'‖ ≤ δ + d := by linarith [norm_sub_le α u']
  have n4 : ‖α - β‖ ≤ 2 * d := by linarith [norm_sub_le α β]
  have p1 := Pl_up hl hH A (u - u') (by linarith)
  --> p1 : Pl l (A + (u - u')) ≤ 1 / r3 l A - inner ℝ A (u - u') / r3 l A ^ 3 + l / (l - 2 * d) * ‖u - u'‖ ^ 2 / r3 l A ^ 3
  have p4 := Pl_up hl hH A (α - β) n4
  --> p4 : Pl l (A + (α - β)) ≤ 1 / r3 l A - inner ℝ A (α - β) / r3 l A ^ 3 + l / (l - 2 * d) * ‖α - β‖ ^ 2 / r3 l A ^ 3
  have p2 := Pl_low hl A (u - β)
  --> p2 : 1 / r3 l A - inner ℝ A (u - β) / r3 l A ^ 3 - ‖u - β‖ ^ 2 / (2 * r3 l A ^ 3) ≤ Pl l (A + (u - β))
  have p3 := Pl_low hl A (α - u')
  --> p3 : 1 / r3 l A - inner ℝ A (α - u') / r3 l A ^ 3 - ‖α - u'‖ ^ 2 / (2 * r3 l A ^ 3) ≤ Pl l (A + (α - u'))
  have hlin : inner ℝ A (u - u') - inner ℝ A (u - β) - inner ℝ A (α - u') + inner ℝ A (α - β) = 0 := by
    simp only [inner_sub_right]; /-> ⊢ inner ℝ A u - inner ℝ A u' - (inner ℝ A u - inner ℝ A β) - (inner ℝ A α - inner ℝ A u') + (inner ℝ A α - inner ℝ A β) = 0 -/ ring
  have hc : 0 < l / (l - 2 * d) := div_pos hl (by linarith)
  have s1 : ‖u - u'‖ ^ 2 ≤ 4 * δ ^ 2 := by nlinarith [norm_nonneg (u - u')]
  have s2 : ‖u - β‖ ^ 2 ≤ (δ + d) ^ 2 := by nlinarith [norm_nonneg (u - β)]
  have s3 : ‖α - u'‖ ^ 2 ≤ (δ + d) ^ 2 := by nlinarith [norm_nonneg (α - u')]
  have s4 : ‖α - β‖ ^ 2 ≤ 4 * d ^ 2 := by nlinarith [norm_nonneg (α - β)]
  set a3 := r3 l A ^ 3 with ha3
  --> ⊢ Pl l (A + (u - u')) - Pl l (A + (u - β)) - Pl l (A + (α - u')) + Pl l (A + (α - β)) ≤ (l / (l - 2 * d) * (4 * δ ^ 2 + 4 * d ^ 2) + (δ + d) ^ 2) / a3
  have ha3p : 0 < a3 := by positivity
  set cu := l / (l - 2 * d) with hcu
  --> ⊢ … ≤ (cu * (4 * δ ^ 2 + 4 * d ^ 2) + (δ + d) ^ 2) / a3
  have key : Pl l (A + (u - u')) - Pl l (A + (u - β)) - Pl l (A + (α - u')) + Pl l (A + (α - β))
      ≤ (cu * ‖u - u'‖ ^ 2 + cu * ‖α - β‖ ^ 2 + ‖u - β‖ ^ 2 / 2 + ‖α - u'‖ ^ 2 / 2) / a3 := by
    have e : (cu * ‖u - u'‖ ^ 2 + cu * ‖α - β‖ ^ 2 + ‖u - β‖ ^ 2 / 2 + ‖α - u'‖ ^ 2 / 2) / a3
        = cu * ‖u - u'‖ ^ 2 / a3 + cu * ‖α - β‖ ^ 2 / a3 + ‖u - β‖ ^ 2 / (2 * a3) + ‖α - u'‖ ^ 2 / (2 * a3)
          - (inner ℝ A (u - u') - inner ℝ A (u - β) - inner ℝ A (α - u') + inner ℝ A (α - β)) / a3 := by
      rw [hlin]; field_simp; /-> ⊢ cu * (‖u - u'‖ ^ 2 + ‖α - β‖ ^ 2) * 2 + ‖u - β‖ ^ 2 + ‖α - u'‖ ^ 2 = cu * (‖u - u'‖ ^ 2 + ‖α - β‖ ^ 2) * 2 + ‖u - β‖ ^ 2 + ‖α - u'‖ ^ 2 - 2 * 0 -/ ring
    rw [e]
    --> ⊢ … ≤ cu * ‖u - u'‖ ^ 2 / a3 + cu * ‖α - β‖ ^ 2 / a3 + ‖u - β‖ ^ 2 / (2 * a3) + ‖α - u'‖ ^ 2 / (2 * a3) - (inner ℝ A (u - u') - inner ℝ A (u - β) - inner ℝ A (α - u') + inner ℝ A (α - β)) / a3
    have e2 : (inner ℝ A (u - u') - inner ℝ A (u - β) - inner ℝ A (α - u') + inner ℝ A (α - β)) / a3
        = inner ℝ A (u - u') / a3 - inner ℝ A (u - β) / a3 - inner ℝ A (α - u') / a3
          + inner ℝ A (α - β) / a3 := by ring
    rw [e2]; /-> ⊢ … ≤ … - (inner ℝ A (u - u') / a3 - inner ℝ A (u - β) / a3 - inner ℝ A (α - u') / a3 + inner ℝ A (α - β) / a3) -/ linarith
  refine key.trans (div_le_div_of_nonneg_right ?_ ha3p.le)
  --> ⊢ cu * ‖u - u'‖ ^ 2 + cu * ‖α - β‖ ^ 2 + ‖u - β‖ ^ 2 / 2 + ‖α - u'‖ ^ 2 / 2 ≤ cu * (4 * δ ^ 2 + 4 * d ^ 2) + (δ + d) ^ 2
  nlinarith

end

-- ==== G9 ====
open MeasureTheory Set

noncomputable section

def g3 (l : ℝ) (v : Space) : ℝ := 1 / r3 l v ^ 3

lemma g3_cont {l : ℝ} (hl : 0 < l) : Continuous (g3 l) := by
  unfold g3
  --> ⊢ Continuous fun v => 1 / r3 l v ^ 3
  exact continuous_const.div ((r3_cont l).pow 3) (fun v => (pow_pos (r3_pos hl v) 3).ne')

lemma g3_nonneg {l : ℝ} (hl : 0 < l) (v : Space) : 0 ≤ g3 l v := by
  unfold g3; have := r3_pos hl v; /-> this : 0 < r3 l v  ⊢ 0 ≤ 1 / r3 l v ^ 3 -/ positivity

lemma g3_le {l1 l : ℝ} (h1 : 0 < l1) (h12 : l1 < l) (v : Space) :
    g3 l v ≤ 2 / (l ^ 2 - l1 ^ 2) * (Pl l1 v - Pl l v) := by
  have hl : 0 < l := h1.trans h12
  have hp := r3_pos h1 v
  --> hp : 0 < r3 l1 v
  have hq := r3_pos hl v
  --> hq : 0 < r3 l v
  have hη : 0 < l ^ 2 - l1 ^ 2 := by nlinarith
  have e : r3 l v ^ 2 - r3 l1 v ^ 2 = l ^ 2 - l1 ^ 2 := by rw [r3_sq, r3_sq]; /-> ⊢ ‖v‖ ^ 2 + l ^ 2 - (‖v‖ ^ 2 + l1 ^ 2) = l ^ 2 - l1 ^ 2 -/ ring
  have hpq : r3 l1 v ≤ r3 l v := by
    unfold r3; /-> ⊢ √(‖v‖ ^ 2 + l1 ^ 2) ≤ √(‖v‖ ^ 2 + l ^ 2) -/ exact Real.sqrt_le_sqrt (by nlinarith)
  unfold g3 Pl
  --> ⊢ 1 / r3 l v ^ 3 ≤ 2 / (l ^ 2 - l1 ^ 2) * (1 / r3 l1 v - 1 / r3 l v)
  set p := r3 l1 v
  --> ⊢ 1 / r3 l v ^ 3 ≤ 2 / (l ^ 2 - l1 ^ 2) * (1 / p - 1 / r3 l v)
  set q := r3 l v
  --> ⊢ 1 / q ^ 3 ≤ 2 / (l ^ 2 - l1 ^ 2) * (1 / p - 1 / q)
  rw [← e]
  --> ⊢ 1 / q ^ 3 ≤ 2 / (q ^ 2 - p ^ 2) * (1 / p - 1 / q)
  have hqp : 0 < q ^ 2 - p ^ 2 := by rw [e]; /-> ⊢ 0 < l ^ 2 - l1 ^ 2 -/ exact hη
  have e2 : 2 / (q ^ 2 - p ^ 2) * (1 / p - 1 / q) = 2 / (p * q * (p + q)) := by
    have : q ^ 2 - p ^ 2 = (q - p) * (q + p) := by ring
    have hqp' : q - p ≠ 0 := by
      intro h0; rw [this, h0] at hqp; /-> hqp : 0 < 0 * (q + p);  h0 : q - p = 0  ⊢ False -/ simp at hqp
    rw [this]; field_simp; /-> ⊢ p + q = q + p -/ ring
  rw [e2, div_le_div_iff₀ (by positivity) (by positivity)]
  --> ⊢ 1 * (p * q * (p + q)) ≤ 2 * q ^ 3
  have a1 : p * q ≤ q * q := mul_le_mul_of_nonneg_right hpq hq.le
  have a2 : p + q ≤ 2 * q := by linarith
  have a3 : p * q * (p + q) ≤ q * q * (2 * q) := mul_le_mul a1 a2 (by positivity) (by positivity)
  nlinarith

def mτ (l1 l τ : ℝ) : ℝ := Real.exp (-τ ^ 2 * l1 ^ 2) - Real.exp (-τ ^ 2 * l ^ 2)

lemma mτ_bounds {l1 l : ℝ} (h1 : 0 < l1) (h12 : l1 < l) (τ : ℝ) :
    0 ≤ mτ l1 l τ ∧ mτ l1 l τ ≤ τ ^ 2 * (l ^ 2 - l1 ^ 2) * Real.exp (-τ ^ 2 * l1 ^ 2) := by
  have hη : 0 < l ^ 2 - l1 ^ 2 := by nlinarith
  have e : Real.exp (-τ ^ 2 * l ^ 2) = Real.exp (-τ ^ 2 * l1 ^ 2) * Real.exp (-(τ ^ 2 * (l ^ 2 - l1 ^ 2))) := by
    rw [← Real.exp_add]; congr 1; /-> ⊢ -τ ^ 2 * l ^ 2 = -τ ^ 2 * l1 ^ 2 + -(τ ^ 2 * (l ^ 2 - l1 ^ 2)) -/ ring
  have hy : 0 ≤ τ ^ 2 * (l ^ 2 - l1 ^ 2) := by positivity
  have b1 : Real.exp (-(τ ^ 2 * (l ^ 2 - l1 ^ 2))) ≤ 1 := Real.exp_le_one_iff.2 (by linarith)
  have b2 : 1 - τ ^ 2 * (l ^ 2 - l1 ^ 2) ≤ Real.exp (-(τ ^ 2 * (l ^ 2 - l1 ^ 2))) := by
    have := Real.add_one_le_exp (-(τ ^ 2 * (l ^ 2 - l1 ^ 2))); /-> this : -(τ ^ 2 * (l ^ 2 - l1 ^ 2)) + 1 ≤ Real.exp (-(τ ^ 2 * (l ^ 2 - l1 ^ 2))) -/ linarith
  have hp := Real.exp_pos (-τ ^ 2 * l1 ^ 2)
  --> hp : 0 < Real.exp (-τ ^ 2 * l1 ^ 2)
  unfold mτ
  --> ⊢ 0 ≤ Real.exp (-τ ^ 2 * l1 ^ 2) - Real.exp (-τ ^ 2 * l ^ 2) ∧ Real.exp (-τ ^ 2 * l1 ^ 2) - Real.exp (-τ ^ 2 * l ^ 2) ≤ …
  rw [e]
  --> ⊢ 0 ≤ Real.exp (-τ ^ 2 * l1 ^ 2) - Real.exp (-τ ^ 2 * l1 ^ 2) * Real.exp (-(τ ^ 2 * (l ^ 2 - l1 ^ 2))) ∧ Real.exp (-τ ^ 2 * l1 ^ 2) - Real.exp (-τ ^ 2 * l1 ^ 2) * Real.exp (-(τ ^ 2 * (l ^ 2 - l1 ^ 2))) ≤ …
  constructor <;> nlinarith

lemma expl_int {l1 l : ℝ} (h1 : 0 < l1) (h12 : l1 < l) :
    IntegrableOn (fun τ : ℝ => c0 * mτ l1 l τ * (Real.pi / (τ ^ 2 * detL))) (Ioi 0) ∧
    ∫ τ in Ioi (0:ℝ), c0 * mτ l1 l τ * (Real.pi / (τ ^ 2 * detL)) ≤ Real.pi * (l ^ 2 - l1 ^ 2) / (detL * l1) := by
  have hd := detL_pos
  --> hd : 0 < detL
  have hb : IntegrableOn (fun τ : ℝ => Real.pi * (l ^ 2 - l1 ^ 2) / detL * (c0 * Real.exp (-τ ^ 2 * l1 ^ 2))) (Ioi 0) :=
    (((exp_int h1).const_mul c0).const_mul _).integrableOn
  have hle : ∀ τ ∈ Ioi (0:ℝ), c0 * mτ l1 l τ * (Real.pi / (τ ^ 2 * detL))
      ≤ Real.pi * (l ^ 2 - l1 ^ 2) / detL * (c0 * Real.exp (-τ ^ 2 * l1 ^ 2)) := by
    intro τ hτ
    --> τ : ℝ;  hτ : τ ∈ Ioi 0
    have hτ0 : (0:ℝ) < τ := hτ
    have := (mτ_bounds h1 h12 τ).2
    --> this : mτ l1 l τ ≤ τ ^ 2 * (l ^ 2 - l1 ^ 2) * Real.exp (-τ ^ 2 * l1 ^ 2)
    have e : Real.pi * (l ^ 2 - l1 ^ 2) / detL * (c0 * Real.exp (-τ ^ 2 * l1 ^ 2))
        = c0 * (τ ^ 2 * (l ^ 2 - l1 ^ 2) * Real.exp (-τ ^ 2 * l1 ^ 2)) * (Real.pi / (τ ^ 2 * detL)) := by
      field_simp
    rw [e]
    --> ⊢ … ≤ c0 * (τ ^ 2 * (l ^ 2 - l1 ^ 2) * Real.exp (-τ ^ 2 * l1 ^ 2)) * (Real.pi / (τ ^ 2 * detL))
    exact mul_le_mul_of_nonneg_right (mul_le_mul_of_nonneg_left this c0_pos.le) (by positivity)
  have hnn : ∀ τ ∈ Ioi (0:ℝ), 0 ≤ c0 * mτ l1 l τ * (Real.pi / (τ ^ 2 * detL)) := by
    intro τ hτ
    --> τ : ℝ;  hτ : τ ∈ Ioi 0
    have := (mτ_bounds h1 h12 τ).1
    --> this : 0 ≤ mτ l1 l τ
    have := c0_pos
    --> this : 0 < c0
    positivity
  have hi : IntegrableOn (fun τ : ℝ => c0 * mτ l1 l τ * (Real.pi / (τ ^ 2 * detL))) (Ioi 0) := by
    refine Integrable.mono' hb ?_ ?_
    --> ⊢ AEStronglyMeasurable (fun τ => c0 * mτ l1 l τ * (Real.pi / (τ ^ 2 * detL))) (volume.restrict (Ioi 0))
    · unfold mτ
      --> ⊢ AEStronglyMeasurable (fun τ => c0 * (Real.exp (-τ ^ 2 * l1 ^ 2) - Real.exp (-τ ^ 2 * l ^ 2)) * (Real.pi / (τ ^ 2 * detL))) (volume.restrict (Ioi 0))
      exact (by fun_prop : Measurable _).aestronglyMeasurable
    --> ⊢ ∀ᵐ (a : ℝ) ∂volume.restrict (Ioi 0), ‖c0 * mτ l1 l a * (Real.pi / (a ^ 2 * detL))‖ ≤ Real.pi * (l ^ 2 - l1 ^ 2) / detL * (c0 * Real.exp (-a ^ 2 * l1 ^ 2))
    · rw [ae_restrict_iff' measurableSet_Ioi]
      --> ⊢ ∀ᵐ (x : ℝ), x ∈ Ioi 0 → ‖c0 * mτ l1 l x * (Real.pi / (x ^ 2 * detL))‖ ≤ Real.pi * (l ^ 2 - l1 ^ 2) / detL * (c0 * Real.exp (-x ^ 2 * l1 ^ 2))
      refine Filter.Eventually.of_forall (fun τ hτ => ?_)
      --> τ : ℝ;  hτ : τ ∈ Ioi 0
      --> ⊢ ‖c0 * mτ l1 l τ * (Real.pi / (τ ^ 2 * detL))‖ ≤ Real.pi * (l ^ 2 - l1 ^ 2) / detL * (c0 * Real.exp (-τ ^ 2 * l1 ^ 2))
      rw [Real.norm_of_nonneg (hnn τ hτ)]; /-> ⊢ c0 * mτ l1 l τ * (Real.pi / (τ ^ 2 * detL)) ≤ Real.pi * (l ^ 2 - l1 ^ 2) / detL * (c0 * Real.exp (-τ ^ 2 * l1 ^ 2)) -/ exact hle τ hτ
  refine ⟨hi, ?_⟩
  --> ⊢ ∫ (τ : ℝ) in Ioi 0, c0 * mτ l1 l τ * (Real.pi / (τ ^ 2 * detL)) ≤ Real.pi * (l ^ 2 - l1 ^ 2) / (detL * l1)
  calc _ ≤ ∫ τ in Ioi (0:ℝ), Real.pi * (l ^ 2 - l1 ^ 2) / detL * (c0 * Real.exp (-τ ^ 2 * l1 ^ 2)) :=
        setIntegral_mono_on hi hb measurableSet_Ioi hle
    _ = Real.pi * (l ^ 2 - l1 ^ 2) / (detL * l1) := by
        rw [integral_const_mul, integral_const_mul, coul_gauss h1]; /-> ⊢ Real.pi * (l ^ 2 - l1 ^ 2) / detL * (1 / l1) = Real.pi * (l ^ 2 - l1 ^ 2) / (detL * l1) -/ field_simp

lemma F2_integrable {l1 l : ℝ} (h1 : 0 < l1) (h12 : l1 < l) :
    Integrable (fun p : T2 × ℝ => c0 * mτ l1 l p.2 * Real.exp (-p.2 ^ 2 * ‖Lm p.1‖ ^ 2))
      ((volume : Measure T2).prod (volume.restrict (Ioi 0))) := by
  have := continuous_Lm
  --> this : Continuous Lm
  have hc : Continuous (fun p : T2 × ℝ => c0 * mτ l1 l p.2 * Real.exp (-p.2 ^ 2 * ‖Lm p.1‖ ^ 2)) := by
    unfold mτ; /-> ⊢ Continuous fun p => c0 * (Real.exp (-p.2 ^ 2 * l1 ^ 2) - Real.exp (-p.2 ^ 2 * l ^ 2)) * Real.exp (-p.2 ^ 2 * ‖Lm p.1‖ ^ 2) -/ fun_prop
  rw [integrable_prod_iff' hc.aestronglyMeasurable]
  --> ⊢ (∀ᵐ (y : ℝ) ∂volume.restrict (Ioi 0), Integrable (fun x => c0 * mτ l1 l (x, y).2 * Real.exp (-(x, y).2 ^ 2 * ‖Lm (x, y).1‖ ^ 2)) volume) ∧ Integrable (fun y => ∫ (x : T2), ‖c0 * mτ l1 l (x, y).2 * Real.exp (-(x, y).2 ^ 2 * ‖Lm (x, y).1‖ ^ 2)‖ ∂volume) (volume.restrict (Ioi 0))
  have key : ∀ τ : ℝ, (fun w : T2 => Real.exp (-τ ^ 2 * ‖Lm w‖ ^ 2))
      = fun w : T2 => Real.exp (-τ ^ 2 * ‖(0 : Space) - Lm w‖ ^ 2) := by
    intro τ; ext w; /-> τ : ℝ;  w : T2  ⊢ Real.exp (-τ ^ 2 * ‖Lm w‖ ^ 2) = Real.exp (-τ ^ 2 * ‖0 - Lm w‖ ^ 2) -/ simp
  constructor
  --> ⊢ ∀ᵐ (y : ℝ) ∂volume.restrict (Ioi 0), …
  · rw [ae_restrict_iff' measurableSet_Ioi]
    --> ⊢ ∀ᵐ (x : ℝ), x ∈ Ioi 0 → Integrable (fun x_1 => c0 * mτ l1 l (x_1, x).2 * Real.exp (-(x_1, x).2 ^ 2 * ‖Lm (x_1, x).1‖ ^ 2)) volume
    refine Filter.Eventually.of_forall (fun τ hτ => ?_)
    --> τ : ℝ;  hτ : τ ∈ Ioi 0
    --> ⊢ Integrable (fun x => c0 * mτ l1 l (x, τ).2 * Real.exp (-(x, τ).2 ^ 2 * ‖Lm (x, τ).1‖ ^ 2)) volume
    have hτ0 : (0:ℝ) < τ := hτ
    simp only
    --> ⊢ Integrable (fun x => c0 * mτ l1 l τ * Real.exp (-τ ^ 2 * ‖Lm x‖ ^ 2)) volume
    refine Integrable.const_mul ?_ _
    --> ⊢ Integrable (fun x => Real.exp (-τ ^ 2 * ‖Lm x‖ ^ 2)) volume
    rw [key τ]
    --> ⊢ Integrable (fun w => Real.exp (-τ ^ 2 * ‖0 - Lm w‖ ^ 2)) volume
    exact gauss_T2_integrable (by positivity) 0
  --> ⊢ Integrable (fun y => ∫ (x : T2), ‖c0 * mτ l1 l (x, y).2 * Real.exp (-(x, y).2 ^ 2 * ‖Lm (x, y).1‖ ^ 2)‖ ∂volume) (volume.restrict (Ioi 0))
  · refine (expl_int h1 h12).1.congr_fun (fun τ hτ => ?_) measurableSet_Ioi
    --> τ : ℝ;  hτ : τ ∈ Ioi 0
    --> ⊢ (fun τ => c0 * mτ l1 l τ * (Real.pi / (τ ^ 2 * detL))) τ = ∫ (x : T2), ‖c0 * mτ l1 l (x, τ).2 * Real.exp (-(x, τ).2 ^ 2 * ‖Lm (x, τ).1‖ ^ 2)‖ ∂volume
    have hτ0 : (0:ℝ) < τ := hτ
    have hm := (mτ_bounds h1 h12 τ).1
    --> hm : 0 ≤ mτ l1 l τ
    have : ∀ w : T2, ‖c0 * mτ l1 l τ * Real.exp (-τ ^ 2 * ‖Lm w‖ ^ 2)‖
        = c0 * mτ l1 l τ * Real.exp (-τ ^ 2 * ‖Lm w‖ ^ 2) := fun w =>
      Real.norm_of_nonneg (mul_nonneg (mul_nonneg c0_pos.le hm) (Real.exp_pos _).le)
    simp only [this]
    --> ⊢ … = ∫ (x : T2), c0 * mτ l1 l τ * Real.exp (-τ ^ 2 * ‖Lm x‖ ^ 2) ∂volume
    rw [integral_const_mul, key τ, gauss_T2 (by positivity) 0]

lemma Pl_diff {l1 l : ℝ} (h1 : 0 < l1) (h12 : l1 < l) (v : Space) :
    Pl l1 v - Pl l v = ∫ τ in Ioi (0:ℝ), c0 * mτ l1 l τ * Real.exp (-τ ^ 2 * ‖v‖ ^ 2) := by
  have hl : 0 < l := h1.trans h12
  rw [← Kw_wP h1, ← Kw_wP hl]
  --> ⊢ Kw (wP l1) v - Kw (wP l) v = ∫ (τ : ℝ) in Ioi 0, c0 * mτ l1 l τ * Real.exp (-τ ^ 2 * ‖v‖ ^ 2)
  unfold Kw
  --> ⊢ (∫ (τ : ℝ) in Ioi 0, wP l1 τ * Real.exp (-τ ^ 2 * ‖v‖ ^ 2)) - ∫ (τ : ℝ) in Ioi 0, wP l τ * Real.exp (-τ ^ 2 * ‖v‖ ^ 2) = …
  rw [← integral_sub (wexp_integrable _ (wP_nonneg _) (wP_meas _) (wP_int h1) v)
    (wexp_integrable _ (wP_nonneg _) (wP_meas _) (wP_int hl) v)]
  --> ⊢ ∫ (a : ℝ) in Ioi 0, wP l1 a * Real.exp (-a ^ 2 * ‖v‖ ^ 2) - wP l a * Real.exp (-a ^ 2 * ‖v‖ ^ 2) = …
  refine integral_congr_ae (Filter.Eventually.of_forall (fun τ => ?_))
  --> τ : ℝ  ⊢ (fun a => …) τ = (fun τ => …) τ
  simp only [wP, mτ]; /-> ⊢ c0 * Real.exp (-τ ^ 2 * l1 ^ 2) * Real.exp (-τ ^ 2 * ‖v‖ ^ 2) - c0 * Real.exp (-τ ^ 2 * l ^ 2) * Real.exp (-τ ^ 2 * ‖v‖ ^ 2) = c0 * (Real.exp (-τ ^ 2 * l1 ^ 2) - Real.exp (-τ ^ 2 * l ^ 2)) * Real.exp (-τ ^ 2 * ‖v‖ ^ 2) -/ ring

lemma g3L {l1 l : ℝ} (h1 : 0 < l1) (h12 : l1 < l) :
    Integrable (fun w : T2 => g3 l (Lm w)) ∧ ∫ w : T2, g3 l (Lm w) ≤ 2 * Real.pi / (detL * l1) := by
  have hl : 0 < l := h1.trans h12
  have hη : 0 < l ^ 2 - l1 ^ 2 := by nlinarith
  have hD : Integrable (fun w : T2 => Pl l1 (Lm w) - Pl l (Lm w)) := by
    simp_rw [Pl_diff h1 h12]
    --> ⊢ Integrable (fun w => ∫ (τ : ℝ) in Ioi 0, c0 * mτ l1 l τ * Real.exp (-τ ^ 2 * ‖Lm w‖ ^ 2)) volume
    exact (F2_integrable h1 h12).integral_prod_left
  have hDi : ∫ w : T2, (Pl l1 (Lm w) - Pl l (Lm w)) ≤ Real.pi * (l ^ 2 - l1 ^ 2) / (detL * l1) := by
    simp_rw [Pl_diff h1 h12]
    --> ⊢ ∫ (w : T2), ∫ (τ : ℝ) in Ioi 0, c0 * mτ l1 l τ * Real.exp (-τ ^ 2 * ‖Lm w‖ ^ 2) ≤ …
    rw [integral_integral_swap (f := fun (w : T2) (τ : ℝ) => c0 * mτ l1 l τ * Real.exp (-τ ^ 2 * ‖Lm w‖ ^ 2))
      (F2_integrable h1 h12)]
    --> ⊢ ∫ (y : ℝ) in Ioi 0, ∫ (x : T2), c0 * mτ l1 l y * Real.exp (-y ^ 2 * ‖Lm x‖ ^ 2) ≤ …
    refine le_trans (le_of_eq ?_) (expl_int h1 h12).2
    --> ⊢ … = ∫ (τ : ℝ) in Ioi 0, c0 * mτ l1 l τ * (Real.pi / (τ ^ 2 * detL))
    refine setIntegral_congr_fun measurableSet_Ioi (fun τ hτ => ?_)
    --> τ : ℝ;  hτ : τ ∈ Ioi 0
    --> ⊢ ∫ (x : T2), c0 * mτ l1 l τ * Real.exp (-τ ^ 2 * ‖Lm x‖ ^ 2) = c0 * mτ l1 l τ * (Real.pi / (τ ^ 2 * detL))
    have hτ0 : (0:ℝ) < τ := hτ
    have := gauss_T2 (b := τ ^ 2) (by positivity) 0
    --> this : ∫ (t : T2), Real.exp (-τ ^ 2 * ‖0 - Lm t‖ ^ 2) = Real.pi / (τ ^ 2 * detL)
    beta_reduce
    rw [integral_const_mul]
    --> ⊢ c0 * mτ l1 l τ * ∫ (a : T2), Real.exp (-τ ^ 2 * ‖Lm a‖ ^ 2) = c0 * mτ l1 l τ * (Real.pi / (τ ^ 2 * detL))
    congr 1
    --> ⊢ ∫ (a : T2), Real.exp (-τ ^ 2 * ‖Lm a‖ ^ 2) = Real.pi / (τ ^ 2 * detL)
    simpa using this
  have hc : Continuous (fun w : T2 => g3 l (Lm w)) := (g3_cont hl).comp continuous_Lm
  have hi : Integrable (fun w : T2 => g3 l (Lm w)) := by
    refine Integrable.mono' (hD.const_mul (2 / (l ^ 2 - l1 ^ 2))) hc.aestronglyMeasurable
      (Filter.Eventually.of_forall (fun w => ?_))
    --> w : T2  ⊢ ‖g3 l (Lm w)‖ ≤ 2 / (l ^ 2 - l1 ^ 2) * (Pl l1 (Lm w) - Pl l (Lm w))
    rw [Real.norm_of_nonneg (g3_nonneg hl _)]
    --> ⊢ g3 l (Lm w) ≤ 2 / (l ^ 2 - l1 ^ 2) * (Pl l1 (Lm w) - Pl l (Lm w))
    exact g3_le h1 h12 _
  refine ⟨hi, ?_⟩
  --> ⊢ ∫ (w : T2), g3 l (Lm w) ≤ 2 * Real.pi / (detL * l1)
  calc ∫ w : T2, g3 l (Lm w) ≤ ∫ w : T2, 2 / (l ^ 2 - l1 ^ 2) * (Pl l1 (Lm w) - Pl l (Lm w)) :=
        integral_mono hi (hD.const_mul _) (fun w => g3_le h1 h12 _)
    _ ≤ 2 / (l ^ 2 - l1 ^ 2) * (Real.pi * (l ^ 2 - l1 ^ 2) / (detL * l1)) := by
        rw [integral_const_mul]
        --> ⊢ 2 / (l ^ 2 - l1 ^ 2) * ∫ (a : T2), Pl l1 (Lm a) - Pl l (Lm a) ≤ …
        exact mul_le_mul_of_nonneg_left hDi (by positivity)
    _ = 2 * Real.pi / (detL * l1) := by
        have := detL_pos; field_simp

def half : T2 := fun _ => 1 / 2
def ctr {n : ℕ} (c : Fin n × Fin n) : Space := Lm (vec c + half)

lemma norm_cell {s : T2} (hs : s ∈ Uc) : ‖Lm (s - half)‖ ≤ 66 := by
  have h := norm_Lm_sq (s - half)
  --> h : ‖Lm (s - half)‖ ^ 2 = 76.18 ^ 2 * ((s - half) 0 ^ 2 + (s - half) 0 * (s - half) 1 + (s - half) 1 ^ 2)
  simp only [Uc, mem_Icc, Pi.le_def, Fin.forall_fin_two, Pi.zero_apply, Pi.one_apply] at hs
  --> hs : (0 ≤ s 0 ∧ 0 ≤ s 1) ∧ s 0 ≤ 1 ∧ s 1 ≤ 1
  obtain ⟨⟨a0, a1⟩, ⟨b0, b1⟩⟩ := hs
  --> a0 : 0 ≤ s 0;  a1 : 0 ≤ s 1;  b0 : s 0 ≤ 1;  b1 : s 1 ≤ 1
  simp only [Pi.sub_apply, half] at h
  --> h : ‖Lm (s - half)‖ ^ 2 = 76.18 ^ 2 * ((s 0 - 1 / 2) ^ 2 + (s 0 - 1 / 2) * (s 1 - 1 / 2) + (s 1 - 1 / 2) ^ 2)
  set p := s 0 - 1 / 2
  set q := s 1 - 1 / 2
  have hp : |p| ≤ 1 / 2 := abs_le.2 ⟨by simp only [p]; linarith, by simp only [p]; /-> ⊢ s 0 - 1 / 2 ≤ 1 / 2 -/ linarith⟩
  have hq : |q| ≤ 1 / 2 := abs_le.2 ⟨by simp only [q]; linarith, by simp only [q]; /-> ⊢ s 1 - 1 / 2 ≤ 1 / 2 -/ linarith⟩
  have hp2 : p ^ 2 ≤ 1 / 4 := by rw [← sq_abs]; /-> ⊢ |p| ^ 2 ≤ 1 / 4 -/ nlinarith [abs_nonneg p]
  have hq2 : q ^ 2 ≤ 1 / 4 := by rw [← sq_abs]; /-> ⊢ |q| ^ 2 ≤ 1 / 4 -/ nlinarith [abs_nonneg q]
  have hpq : p * q ≤ 1 / 4 := by nlinarith [sq_nonneg (p - q)]
  have : ‖Lm (s - half)‖ ^ 2 ≤ 66 ^ 2 := by rw [h]; /-> ⊢ 76.18 ^ 2 * (p ^ 2 + p * q + q ^ 2) ≤ 66 ^ 2 -/ nlinarith
  exact abs_le_of_sq_le_sq' this (by norm_num) |>.2

lemma Lm_cell {n : ℕ} (c : Fin n × Fin n) (s : T2) : Lm (s + vec c) = ctr c + Lm (s - half) := by
  unfold ctr; rw [← Lm_add]; congr 1; /-> ⊢ s + vec c = vec c + half + (s - half) -/ abel

lemma g3_box {l1 l : ℝ} (h1 : 0 < l1) (h12 : l1 < l) (n : ℕ) (r : Space) :
    ∫ t in Bx n, g3 l (r - Lm t) ≤ 2 * Real.pi / (detL * l1) := by
  have hl : 0 < l := h1.trans h12
  have e : ∀ t, g3 l (r - Lm t) = (fun w => g3 l (Lm w)) (Linv r - t) := by
    intro t; /-> t : T2 -/ simp only [Lm_sub, Lm_Linv]
  have hi : Integrable (fun t => g3 l (r - Lm t)) := by
    simp_rw [e]; /-> ⊢ Integrable (fun t => g3 l (Lm (Linv r - t))) volume -/ exact (g3L h1 h12).1.comp_sub_left _
  calc ∫ t in Bx n, g3 l (r - Lm t) ≤ ∫ t, g3 l (r - Lm t) :=
        setIntegral_le_integral hi (Filter.Eventually.of_forall (fun _ => g3_nonneg hl _))
    _ = ∫ w : T2, g3 l (Lm w) := by
        simp_rw [e]
        --> ⊢ ∫ (t : T2), g3 l (Lm (Linv r - t)) = ∫ (w : T2), g3 l (Lm w)
        exact integral_sub_left_eq_self (fun w => g3 l (Lm w)) volume (Linv r)
    _ ≤ _ := (g3L h1 h12).2

lemma int_le_const {g : T2 → ℝ} (hg : Continuous g) {C : ℝ} (h : ∀ t ∈ Uc, g t ≤ C) :
    ∫ t in Uc, g t ≤ C := by
  calc ∫ t in Uc, g t ≤ ∫ _t in Uc, C := setIntegral_mono_on (intU hg) (intU continuous_const) Uc_meas h
    _ = C := int_const_U C

theorem LS {l1 l : ℝ} (h1 : 0 < l1) (h12 : l1 < l) (n : ℕ) (c : Fin n × Fin n) :
    ∑ c' : Fin n × Fin n, g3 l (ctr c - ctr c') ≤ (1 + 66 / l) ^ 3 * (2 * Real.pi / (detL * l1)) := by
  have hl : 0 < l := h1.trans h12
  have hL := continuous_Lm
  --> hL : Continuous Lm
  have hg := g3_cont hl
  --> hg : Continuous (g3 l)
  have hpt : ∀ c' : Fin n × Fin n, g3 l (ctr c - ctr c')
      ≤ (1 + 66 / l) ^ 3 * ∫ s in Uc, g3 l (ctr c - Lm (s + vec c')) := by
    intro c'
    --> c' : Fin n × Fin n
    rw [← integral_const_mul, ← neg_le_neg_iff, ← integral_neg]
    --> ⊢ ∫ (a : T2) in Uc, -((1 + 66 / l) ^ 3 * g3 l (ctr c - Lm (a + vec c'))) ≤ -g3 l (ctr c - ctr c')
    refine int_le_const (by fun_prop) (fun s hs => ?_)
    --> s : T2;  hs : s ∈ Uc  ⊢ -((1 + 66 / l) ^ 3 * g3 l (ctr c - Lm (s + vec c'))) ≤ -g3 l (ctr c - ctr c')
    rw [neg_le_neg_iff]
    --> ⊢ g3 l (ctr c - ctr c') ≤ (1 + 66 / l) ^ 3 * g3 l (ctr c - Lm (s + vec c'))
    have hβ := norm_cell hs
    --> hβ : ‖Lm (s - half)‖ ≤ 66
    have e : ctr c - Lm (s + vec c') = (ctr c - ctr c') + (-Lm (s - half)) := by
      rw [Lm_cell]; /-> ⊢ ctr c - (ctr c' + Lm (s - half)) = ctr c - ctr c' + -Lm (s - half) -/ abel
    rw [e]
    --> ⊢ g3 l (ctr c - ctr c') ≤ (1 + 66 / l) ^ 3 * g3 l (ctr c - ctr c' + -Lm (s - half))
    set A := ctr c - ctr c'
    --> ⊢ g3 l A ≤ (1 + 66 / l) ^ 3 * g3 l (A + -Lm (s - half))
    have hd := r3_diff hl A (-Lm (s - half))
    --> hd : |r3 l (A + -Lm (s - half)) - r3 l A| ≤ ‖-Lm (s - half)‖
    rw [norm_neg] at hd
    --> hd : |r3 l (A + -Lm (s - half)) - r3 l A| ≤ ‖Lm (s - half)‖
    have ha := r3_pos hl A
    --> ha : 0 < r3 l A
    have hr := r3_pos hl (A + -Lm (s - half))
    --> hr : 0 < r3 l (A + -Lm (s - half))
    have hal := r3_ge hl A
    --> hal : l ≤ r3 l A
    have h2 : r3 l (A + -Lm (s - half)) ≤ (1 + 66 / l) * r3 l A := by
      have : r3 l (A + -Lm (s - half)) ≤ r3 l A + 66 := by linarith [(abs_le.1 hd).2]
      have h3 : 66 ≤ 66 / l * r3 l A := by
        rw [div_mul_eq_mul_div, le_div_iff₀ hl]; /-> ⊢ 66 * l ≤ 66 * r3 l A -/ nlinarith
      linarith
    unfold g3
    --> ⊢ 1 / r3 l A ^ 3 ≤ (1 + 66 / l) ^ 3 * (1 / r3 l (A + -Lm (s - half)) ^ 3)
    rw [mul_one_div, div_le_div_iff₀ (by positivity) (by positivity), one_mul, ← mul_pow]
    --> ⊢ r3 l (A + -Lm (s - half)) ^ 3 ≤ ((1 + 66 / l) * r3 l A) ^ 3
    exact pow_le_pow_left₀ hr.le h2 3
  calc ∑ c' : Fin n × Fin n, g3 l (ctr c - ctr c')
      ≤ ∑ c' : Fin n × Fin n, (1 + 66 / l) ^ 3 * ∫ s in Uc, g3 l (ctr c - Lm (s + vec c')) :=
        Finset.sum_le_sum (fun c' _ => hpt c')
    _ = (1 + 66 / l) ^ 3 * ∫ t in Bx n, g3 l (ctr c - Lm t) := by
        rw [← Finset.mul_sum, split_cells' n _ (intB (by fun_prop) n)]
    _ ≤ _ := mul_le_mul_of_nonneg_left (g3_box h1 h12 n _) (by positivity)

theorem LR_bound {T l1 δ : ℝ} (hT : 0 < T) (h1 : 0 < l1) (h12 : l1 < 1 / T) (hδ : 0 ≤ δ) (hδd : δ ≤ 66)
    (hH : 2 * 66 < 1 / T) (n : ℕ) (u : Fin n × Fin n → Space) (hu : ∀ c, ‖u c‖ ≤ δ) :
    form (KT T) n (fun c => ctr c + u c) ≤ (n : ℝ) ^ 2 * (Real.exp 1 *
      ((((1 / T) / (1 / T - 2 * 66)) * (4 * δ ^ 2 + 4 * 66 ^ 2) + (δ + 66) ^ 2) *
        ((1 + 66 / (1 / T)) ^ 3 * (2 * Real.pi / (detL * l1))))) := by
  set l := 1 / T with hl'
  --> ⊢ … ≤ ↑n ^ 2 * (Real.exp 1 * ((l / (l - 2 * 66) * (4 * δ ^ 2 + 4 * 66 ^ 2) + (δ + 66) ^ 2) * ((1 + 66 / l) ^ 3 * (2 * Real.pi / (detL * l1)))))
  have hl : 0 < l := by positivity
  set Hq := (l / (l - 2 * 66)) * (4 * δ ^ 2 + 4 * 66 ^ 2) + (δ + 66) ^ 2 with hHq
  --> ⊢ … ≤ ↑n ^ 2 * (Real.exp 1 * (Hq * …))
  have hHq0 : 0 ≤ Hq := by
    have : 0 < l - 2 * 66 := by linarith
    positivity
  have hL := continuous_Lm
  --> hL : Continuous Lm
  have hP := Pl_cont hl
  --> hP : Continuous (Pl l)
  refine (form_dom hT n _).trans ?_
  --> ⊢ (Real.exp 1 * form (Pl (1 / T)) n fun c => ctr c + u c) ≤ …
  have hev : ∀ v, Pl l (-v) = Pl l v := by intro v; unfold Pl r3; /-> v : Space  ⊢ 1 / √(‖-v‖ ^ 2 + l ^ 2) = 1 / √(‖v‖ ^ 2 + l ^ 2) -/ rw [norm_neg]
  rw [form_cells (Pl l) hP hev]
  --> ⊢ Real.exp 1 * ∑ c, ∑ c', ∫ (t : T2) (s : T2) in Uc, mixed (Pl l) (ctr c + u c) (ctr c' + u c') (Lm (t + vec c)) (Lm (s + vec c')) ≤ …
  have hcell : ∀ c c' : Fin n × Fin n, ∫ t in Uc, ∫ s in Uc,
      mixed (Pl l) (ctr c + u c) (ctr c' + u c') (Lm (t + vec c)) (Lm (s + vec c'))
      ≤ Hq * g3 l (ctr c - ctr c') := by
    intro c c'
    --> c c' : Fin n × Fin n
    refine int_le_const (continuous_parametric_integral_of_continuous
      (f := fun t s => mixed (Pl l) (ctr c + u c) (ctr c' + u c') (Lm (t + vec c)) (Lm (s + vec c')))
      (by unfold Function.uncurry mixed; fun_prop) Uc_compact) (fun t ht => ?_)
    --> t : T2;  ht : t ∈ Uc
    --> ⊢ ∫ (y : T2) in Uc, mixed (Pl l) (ctr c + u c) (ctr c' + u c') (Lm (t + vec c)) (Lm (y + vec c')) ∂volume ≤ Hq * g3 l (ctr c - ctr c')
    refine int_le_const (by unfold mixed; fun_prop) (fun s hs => ?_)
    --> s : T2;  hs : s ∈ Uc
    --> ⊢ mixed (Pl l) (ctr c + u c) (ctr c' + u c') (Lm (t + vec c)) (Lm (s + vec c')) ≤ Hq * g3 l (ctr c - ctr c')
    have := mixed_Pl hl hδ hδd hH (ctr c - ctr c') (u c) (u c') (Lm (t - half)) (Lm (s - half))
      (hu c) (hu c') (norm_cell ht) (norm_cell hs)
    --> this : Pl l (ctr c - ctr c' + (u c - u c')) - Pl l (ctr c - ctr c' + (u c - Lm (s - half))) - Pl l (ctr c - ctr c' + (Lm (t - half) - u c')) + Pl l (ctr c - ctr c' + (Lm (t - half) - Lm (s - half))) ≤ (l / (l - 2 * 66) * (4 * δ ^ 2 + 4 * 66 ^ 2) + (δ + 66) ^ 2) / r3 l (ctr c - ctr c') ^ 3
    unfold mixed g3
    --> ⊢ Pl l (ctr c + u c - (ctr c' + u c')) - Pl l (ctr c + u c - Lm (s + vec c')) - Pl l (Lm (t + vec c) - (ctr c' + u c')) + Pl l (Lm (t + vec c) - Lm (s + vec c')) ≤ Hq * (1 / r3 l (ctr c - ctr c') ^ 3)
    rw [Lm_cell, Lm_cell, mul_one_div]
    --> ⊢ … - Pl l (ctr c + u c - (ctr c' + Lm (s - half))) - Pl l (ctr c + Lm (t - half) - (ctr c' + u c')) + Pl l (ctr c + Lm (t - half) - (ctr c' + Lm (s - half))) ≤ Hq / r3 l (ctr c - ctr c') ^ 3
    convert this using 3 <;> (try congr 1) <;> abel_nf
  calc _ ≤ Real.exp 1 * ∑ c : Fin n × Fin n, ∑ c' : Fin n × Fin n, Hq * g3 l (ctr c - ctr c') :=
        mul_le_mul_of_nonneg_left (Finset.sum_le_sum (fun c _ => Finset.sum_le_sum (fun c' _ => hcell c c')))
          (Real.exp_pos 1).le
    _ ≤ Real.exp 1 * ∑ _c : Fin n × Fin n, Hq * ((1 + 66 / l) ^ 3 * (2 * Real.pi / (detL * l1))) := by
        refine mul_le_mul_of_nonneg_left (Finset.sum_le_sum (fun c _ => ?_)) (Real.exp_pos 1).le
        --> c : Fin n × Fin n;  x✝ : c ∈ Finset.univ
        --> ⊢ ∑ c', Hq * g3 l (ctr c - ctr c') ≤ Hq * ((1 + 66 / l) ^ 3 * (2 * Real.pi / (detL * l1)))
        rw [← Finset.mul_sum]
        --> ⊢ Hq * ∑ i, g3 l (ctr c - ctr i) ≤ Hq * ((1 + 66 / l) ^ 3 * (2 * Real.pi / (detL * l1)))
        exact mul_le_mul_of_nonneg_left (LS h1 h12 n c) hHq0
    _ = _ := by
        simp [Finset.card_univ, Fintype.card_prod]; /-> ⊢ Real.exp 1 * (↑n * ↑n * …) = ↑n ^ 2 * (Real.exp 1 * (Hq * ((1 + 66 / l) ^ 3 * (2 * Real.pi / (detL * l1))))) -/ ring

end

-- ==== G9a ====
open MeasureTheory Set

noncomputable section

lemma int_Uc_prod (f g : ℝ → ℝ) :
    ∫ s in Uc, f (s 0) * g (s 1) = (∫ t in (0:ℝ)..1, f t) * (∫ t in (0:ℝ)..1, g t) := by
  have h := integral_fintype_prod_volume_eq_prod (ι := Fin 2) (E := fun _ => ℝ)
    (fun i (t : ℝ) => (Icc (0:ℝ) 1).indicator (if i = 0 then f else g) t)
  --> h : ∫ (x : Fin 2 → ℝ), ∏ i, (Icc 0 1).indicator (if i = 0 then f else g) (x i) = ∏ i, ∫ (x : ℝ), (Icc 0 1).indicator (if i = 0 then f else g) x
  rw [Fin.prod_univ_two] at h
  --> h : … = (∫ (x : ℝ), (Icc 0 1).indicator (if 0 = 0 then f else g) x) * ∫ (x : ℝ), (Icc 0 1).indicator (if 1 = 0 then f else g) x
  simp only [if_true, show (1 : Fin 2) ≠ 0 by decide, if_false] at h
  --> h : … = (∫ (x : ℝ), (Icc 0 1).indicator f x) * ∫ (x : ℝ), (Icc 0 1).indicator g x
  rw [integral_indicator measurableSet_Icc, integral_indicator measurableSet_Icc,
    integral_Icc_eq_integral_Ioc, integral_Icc_eq_integral_Ioc,
    ← intervalIntegral.integral_of_le zero_le_one, ← intervalIntegral.integral_of_le zero_le_one] at h
  --> h : … = (∫ (x : ℝ) in 0..1, f x) * ∫ (x : ℝ) in 0..1, g x
  rw [← h, ← integral_indicator Uc_meas]
  --> ⊢ ∫ (x : T2), Uc.indicator (fun s => f (s 0) * g (s 1)) x ∂volume = ∫ (x : Fin 2 → ℝ), ∏ i, (Icc 0 1).indicator (if i = 0 then f else g) (x i)
  refine integral_congr_ae (Filter.Eventually.of_forall (fun s => ?_))
  --> s : T2  ⊢ Uc.indicator (fun s => f (s 0) * g (s 1)) s = (fun x => …) s
  beta_reduce
  --> ⊢ Uc.indicator (fun s => f (s 0) * g (s 1)) s = ∏ i, (Icc 0 1).indicator (if i = 0 then f else g) (s i)
  rw [Fin.prod_univ_two]
  --> ⊢ … = (Icc 0 1).indicator (if 0 = 0 then f else g) (s 0) * (Icc 0 1).indicator (if 1 = 0 then f else g) (s 1)
  simp only [if_true, show (1 : Fin 2) ≠ 0 by decide, if_false]
  --> ⊢ Uc.indicator (fun s => f (s 0) * g (s 1)) s = (Icc 0 1).indicator f (s 0) * (Icc 0 1).indicator g (s 1)
  by_cases hs : s ∈ Uc
  --> hs : s ∈ Uc
  · have hs' := hs
    --> hs' : s ∈ Uc
    simp only [Uc, mem_Icc, Pi.le_def, Fin.forall_fin_two, Pi.zero_apply, Pi.one_apply] at hs'
    --> hs' : (0 ≤ s 0 ∧ 0 ≤ s 1) ∧ s 0 ≤ 1 ∧ s 1 ≤ 1
    rw [Set.indicator_of_mem hs, Set.indicator_of_mem (show s 0 ∈ Icc (0:ℝ) 1 from ⟨hs'.1.1, hs'.2.1⟩),
      Set.indicator_of_mem (show s 1 ∈ Icc (0:ℝ) 1 from ⟨hs'.1.2, hs'.2.2⟩)]
  --> hs : s ∉ Uc
  · rw [Set.indicator_of_notMem hs]
    --> ⊢ 0 = (Icc 0 1).indicator f (s 0) * (Icc 0 1).indicator g (s 1)
    by_cases h0 : s 0 ∈ Icc (0:ℝ) 1
    --> h0 : s 0 ∈ Icc 0 1
    · have h1 : s 1 ∉ Icc (0:ℝ) 1 := by
        intro h1
        --> h1 : s 1 ∈ Icc 0 1  ⊢ False
        apply hs
        --> ⊢ s ∈ Uc
        simp only [Uc, mem_Icc, Pi.le_def, Fin.forall_fin_two, Pi.zero_apply, Pi.one_apply]
        --> ⊢ (0 ≤ s 0 ∧ 0 ≤ s 1) ∧ s 0 ≤ 1 ∧ s 1 ≤ 1
        exact ⟨⟨h0.1, h1.1⟩, ⟨h0.2, h1.2⟩⟩
      rw [Set.indicator_of_notMem h1, mul_zero]
    --> h0 : s 0 ∉ Icc 0 1
    · rw [Set.indicator_of_notMem h0, zero_mul]

lemma i1 : ∫ t in (0:ℝ)..1, (t - 1 / 2) = 0 := by
  rw [intervalIntegral.integral_comp_sub_right (fun x => x) (1 / 2), integral_id]; /-> ⊢ ((1 - 1 / 2) ^ 2 - (0 - 1 / 2) ^ 2) / 2 = 0 -/ norm_num
lemma i2 : ∫ t in (0:ℝ)..1, (t - 1 / 2) ^ 2 = 1 / 12 := by
  rw [intervalIntegral.integral_comp_sub_right (fun x => x ^ 2) (1 / 2), integral_pow]; /-> ⊢ ((1 - 1 / 2) ^ (2 + 1) - (0 - 1 / 2) ^ (2 + 1)) / (↑2 + 1) = 1 / 12 -/ norm_num
lemma i0 : ∫ _t in (0:ℝ)..1, (1 : ℝ) = 1 := by simp

lemma int_cell_sq : ∫ s in Uc, ‖Lm (s - half)‖ ^ 2 = 76.18 ^ 2 / 6 := by
  simp_rw [norm_Lm_sq]
  --> ⊢ ∫ (s : T2) in Uc, 76.18 ^ 2 * ((s - half) 0 ^ 2 + (s - half) 0 * (s - half) 1 + (s - half) 1 ^ 2) = 76.18 ^ 2 / 6
  simp only [Pi.sub_apply, half]
  --> ⊢ ∫ (s : T2) in Uc, 76.18 ^ 2 * ((s 0 - 1 / 2) ^ 2 + (s 0 - 1 / 2) * (s 1 - 1 / 2) + (s 1 - 1 / 2) ^ 2) = 76.18 ^ 2 / 6
  have a1 := int_Uc_prod (fun t => (t - 1 / 2) ^ 2) (fun _ => 1)
  --> a1 : ∫ (s : T2) in Uc, (s 0 - 1 / 2) ^ 2 * 1 = (∫ (t : ℝ) in 0..1, (t - 1 / 2) ^ 2) * ∫ (t : ℝ) in 0..1, 1
  have a2 := int_Uc_prod (fun t => (t - 1 / 2)) (fun t => (t - 1 / 2))
  --> a2 : ∫ (s : T2) in Uc, (s 0 - 1 / 2) * (s 1 - 1 / 2) = (∫ (t : ℝ) in 0..1, t - 1 / 2) * ∫ (t : ℝ) in 0..1, t - 1 / 2
  have a3 := int_Uc_prod (fun _ => 1) (fun t => (t - 1 / 2) ^ 2)
  --> a3 : ∫ (s : T2) in Uc, 1 * (s 1 - 1 / 2) ^ 2 = (∫ (t : ℝ) in 0..1, 1) * ∫ (t : ℝ) in 0..1, (t - 1 / 2) ^ 2
  rw [i2, i0] at a1
  --> a1 : ∫ (s : T2) in Uc, (s 0 - 1 / 2) ^ 2 * 1 = 1 / 12 * 1
  rw [i1] at a2
  --> a2 : ∫ (s : T2) in Uc, (s 0 - 1 / 2) * (s 1 - 1 / 2) = 0 * 0
  rw [i2, i0] at a3
  --> a3 : ∫ (s : T2) in Uc, 1 * (s 1 - 1 / 2) ^ 2 = 1 * (1 / 12)
  simp only [mul_one, one_mul] at a1 a3
  --> a1 : ∫ (s : T2) in Uc, (s 0 - 1 / 2) ^ 2 = 1 / 12;  a3 : ∫ (s : T2) in Uc, (s 1 - 1 / 2) ^ 2 = 1 / 12
  rw [integral_const_mul,
    integral_add (f := fun s : T2 => (s 0 - 1 / 2) ^ 2 + (s 0 - 1 / 2) * (s 1 - 1 / 2))
      (g := fun s : T2 => (s 1 - 1 / 2) ^ 2) (intU (by fun_prop)) (intU (by fun_prop)),
    integral_add (f := fun s : T2 => (s 0 - 1 / 2) ^ 2) (g := fun s : T2 => (s 0 - 1 / 2) * (s 1 - 1 / 2))
      (intU (by fun_prop)) (intU (by fun_prop)), a1, a2, a3]
  --> ⊢ 76.18 ^ 2 * (1 / 12 + 0 * 0 + 1 / 12) = 76.18 ^ 2 / 6
  norm_num

lemma int_cell_inner (u : Space) : ∫ s in Uc, inner ℝ u (Lm (s - half)) = 0 := by
  have e : ∀ s : T2, inner ℝ u (Lm (s - half))
      = inner ℝ u (edge 0) * ((s 0 - 1 / 2) * 1) + inner ℝ u (edge 1) * (1 * (s 1 - 1 / 2)) := by
    intro s
    --> s : T2
    unfold Lm
    --> ⊢ inner ℝ u (∑ k, (s - half) k • edge k) = …
    rw [Fin.sum_univ_two, inner_add_right, inner_smul_right, inner_smul_right]
    --> ⊢ (s - half) 0 * inner ℝ u (edge 0) + (s - half) 1 * inner ℝ u (edge 1) = …
    simp only [Pi.sub_apply, half]; /-> ⊢ (s 0 - 1 / 2) * inner ℝ u (edge 0) + (s 1 - 1 / 2) * inner ℝ u (edge 1) = … -/ ring
  simp_rw [e]
  --> ⊢ ∫ (s : T2) in Uc, inner ℝ u (edge 0) * ((s 0 - 1 / 2) * 1) + inner ℝ u (edge 1) * (1 * (s 1 - 1 / 2)) = 0
  have a1 := int_Uc_prod (fun t => (t - 1 / 2)) (fun _ => 1)
  --> a1 : ∫ (s : T2) in Uc, (s 0 - 1 / 2) * 1 = (∫ (t : ℝ) in 0..1, t - 1 / 2) * ∫ (t : ℝ) in 0..1, 1
  have a3 := int_Uc_prod (fun _ => 1) (fun t => (t - 1 / 2))
  --> a3 : ∫ (s : T2) in Uc, 1 * (s 1 - 1 / 2) = (∫ (t : ℝ) in 0..1, 1) * ∫ (t : ℝ) in 0..1, t - 1 / 2
  rw [i1] at a1 a3
  --> a1 : ∫ (s : T2) in Uc, (s 0 - 1 / 2) * 1 = 0 * ∫ (t : ℝ) in 0..1, 1
  --> a3 : ∫ (s : T2) in Uc, 1 * (s 1 - 1 / 2) = (∫ (t : ℝ) in 0..1, 1) * 0
  rw [integral_add (f := fun s : T2 => inner ℝ u (edge 0) * ((s 0 - 1 / 2) * 1))
      (g := fun s : T2 => inner ℝ u (edge 1) * (1 * (s 1 - 1 / 2))) (intU (by fun_prop)) (intU (by fun_prop)),
    integral_const_mul, integral_const_mul, a1, a3]
  --> ⊢ inner ℝ u (edge 0) * (0 * ∫ (t : ℝ) in 0..1, 1) + inner ℝ u (edge 1) * ((∫ (t : ℝ) in 0..1, 1) * 0) = 0
  simp

lemma int_cell_dist (u : Space) : ∫ s in Uc, ‖u - Lm (s - half)‖ ^ 2 = ‖u‖ ^ 2 + 76.18 ^ 2 / 6 := by
  have hL := continuous_Lm
  --> hL : Continuous Lm
  simp_rw [norm_sub_sq_real]
  --> ⊢ ∫ (s : T2) in Uc, ‖u‖ ^ 2 - 2 * inner ℝ u (Lm (s - half)) + ‖Lm (s - half)‖ ^ 2 = ‖u‖ ^ 2 + 76.18 ^ 2 / 6
  rw [integral_add (f := fun s : T2 => ‖u‖ ^ 2 - 2 * inner ℝ u (Lm (s - half)))
      (g := fun s : T2 => ‖Lm (s - half)‖ ^ 2) (intU (by fun_prop)) (intU (by fun_prop)),
    integral_sub (f := fun _ : T2 => ‖u‖ ^ 2) (g := fun s : T2 => 2 * inner ℝ u (Lm (s - half)))
      (intU (by fun_prop)) (intU (by fun_prop)), integral_const_mul, int_cell_inner, int_cell_sq, int_const_U]
  --> ⊢ ‖u‖ ^ 2 - 2 * 0 + 76.18 ^ 2 / 6 = ‖u‖ ^ 2 + 76.18 ^ 2 / 6
  ring

lemma int_cell_dist2 : ∫ t in Uc, ∫ s in Uc, ‖Lm (t - half) - Lm (s - half)‖ ^ 2 = 76.18 ^ 2 / 3 := by
  have hL := continuous_Lm
  --> hL : Continuous Lm
  simp_rw [int_cell_dist]
  --> ⊢ ∫ (t : T2) in Uc, ‖Lm (t - half)‖ ^ 2 + 76.18 ^ 2 / 6 = 76.18 ^ 2 / 3
  rw [integral_add (f := fun t : T2 => ‖Lm (t - half)‖ ^ 2) (g := fun _ : T2 => (76.18 : ℝ) ^ 2 / 6)
    (intU (by fun_prop)) (intU (by fun_prop)), int_cell_sq, int_const_U]
  --> ⊢ 76.18 ^ 2 / 6 + 76.18 ^ 2 / 6 = 76.18 ^ 2 / 3
  ring

lemma int_lin (c1 c2 c3 : ℝ) (f g : T2 → ℝ) (hf : Continuous f) (hg : Continuous g) :
    ∫ s in Uc, (c1 + c2 * f s + c3 * g s) = c1 + c2 * (∫ s in Uc, f s) + c3 * ∫ s in Uc, g s := by
  have h1 : ∫ s in Uc, (c1 + c2 * f s + c3 * g s) = (∫ s in Uc, (c1 + c2 * f s)) + ∫ s in Uc, c3 * g s :=
    integral_add (f := fun s : T2 => c1 + c2 * f s) (g := fun s : T2 => c3 * g s)
      (intU (by fun_prop)) (intU (by fun_prop))
  have h2 : ∫ s in Uc, (c1 + c2 * f s) = (∫ _s in Uc, c1) + ∫ s in Uc, c2 * f s :=
    integral_add (f := fun _ : T2 => c1) (g := fun s : T2 => c2 * f s) (intU (by fun_prop)) (intU (by fun_prop))
  have h3 : ∫ s in Uc, c2 * f s = c2 * ∫ s in Uc, f s := integral_const_mul _ _
  have h4 : ∫ s in Uc, c3 * g s = c3 * ∫ s in Uc, g s := integral_const_mul _ _
  rw [h1, h2, h3, h4, int_const_U]

lemma mixed_Pl' {l d δ : ℝ} (hl : 0 < l) (hδ : 0 ≤ δ) (hδd : δ ≤ d) (hH : 2 * d < l)
    (A u u' α β : Space) (hu : ‖u‖ ≤ δ) (hu' : ‖u'‖ ≤ δ) (hα : ‖α‖ ≤ d) (hβ : ‖β‖ ≤ d) :
    Pl l (A + (u - u')) - Pl l (A + (u - β)) - Pl l (A + (α - u')) + Pl l (A + (α - β))
      ≤ ((l / (l - 2 * d)) * ‖u - u'‖ ^ 2 + (l / (l - 2 * d)) * ‖α - β‖ ^ 2 + ‖u - β‖ ^ 2 / 2
          + ‖u' - α‖ ^ 2 / 2) * g3 l A := by
  have ha := r3_pos hl A
  --> ha : 0 < r3 l A
  have n1 : ‖u - u'‖ ≤ 2 * δ := by linarith [norm_sub_le u u']
  have n4 : ‖α - β‖ ≤ 2 * d := by linarith [norm_sub_le α β]
  have p1 := Pl_up hl hH A (u - u') (by linarith)
  --> p1 : Pl l (A + (u - u')) ≤ 1 / r3 l A - inner ℝ A (u - u') / r3 l A ^ 3 + l / (l - 2 * d) * ‖u - u'‖ ^ 2 / r3 l A ^ 3
  have p4 := Pl_up hl hH A (α - β) n4
  --> p4 : Pl l (A + (α - β)) ≤ 1 / r3 l A - inner ℝ A (α - β) / r3 l A ^ 3 + l / (l - 2 * d) * ‖α - β‖ ^ 2 / r3 l A ^ 3
  have p2 := Pl_low hl A (u - β)
  --> p2 : 1 / r3 l A - inner ℝ A (u - β) / r3 l A ^ 3 - ‖u - β‖ ^ 2 / (2 * r3 l A ^ 3) ≤ Pl l (A + (u - β))
  have p3 := Pl_low hl A (α - u')
  --> p3 : 1 / r3 l A - inner ℝ A (α - u') / r3 l A ^ 3 - ‖α - u'‖ ^ 2 / (2 * r3 l A ^ 3) ≤ Pl l (A + (α - u'))
  have hlin : inner ℝ A (u - u') - inner ℝ A (u - β) - inner ℝ A (α - u') + inner ℝ A (α - β) = 0 := by
    simp only [inner_sub_right]; ring
  rw [norm_sub_rev u' α]
  --> ⊢ … ≤ (… + ‖α - u'‖ ^ 2 / 2) * g3 l A
  unfold g3
  --> ⊢ … ≤ … * (1 / r3 l A ^ 3)
  set a3 := r3 l A ^ 3 with ha3
  --> ⊢ … ≤ … * (1 / a3)
  have ha3p : 0 < a3 := by positivity
  set cu := l / (l - 2 * d) with hcu
  --> ⊢ … ≤ (cu * ‖u - u'‖ ^ 2 + cu * ‖α - β‖ ^ 2 + ‖u - β‖ ^ 2 / 2 + ‖α - u'‖ ^ 2 / 2) * (1 / a3)
  have e : (cu * ‖u - u'‖ ^ 2 + cu * ‖α - β‖ ^ 2 + ‖u - β‖ ^ 2 / 2 + ‖α - u'‖ ^ 2 / 2) * (1 / a3)
      = cu * ‖u - u'‖ ^ 2 / a3 + cu * ‖α - β‖ ^ 2 / a3 + ‖u - β‖ ^ 2 / (2 * a3) + ‖α - u'‖ ^ 2 / (2 * a3)
        - (inner ℝ A (u - u') - inner ℝ A (u - β) - inner ℝ A (α - u') + inner ℝ A (α - β)) / a3 := by
    rw [hlin]; field_simp; ring
  rw [e]
  --> ⊢ … ≤ cu * ‖u - u'‖ ^ 2 / a3 + cu * ‖α - β‖ ^ 2 / a3 + ‖u - β‖ ^ 2 / (2 * a3) + ‖α - u'‖ ^ 2 / (2 * a3) - (inner ℝ A (u - u') - inner ℝ A (u - β) - inner ℝ A (α - u') + inner ℝ A (α - β)) / a3
  have e2 : (inner ℝ A (u - u') - inner ℝ A (u - β) - inner ℝ A (α - u') + inner ℝ A (α - β)) / a3
      = inner ℝ A (u - u') / a3 - inner ℝ A (u - β) / a3 - inner ℝ A (α - u') / a3
        + inner ℝ A (α - β) / a3 := by ring
  rw [e2]; linarith

/-- constants of the refined long-range bound -/
def cuT (T : ℝ) : ℝ := (1 / T) / (1 / T - 2 * 66)
def LRa (T l1 : ℝ) : ℝ := Real.exp 1 * ((cuT T * (76.18 ^ 2 / 3) + 76.18 ^ 2 / 6) *
  ((1 + 66 / (1 / T)) ^ 3 * (2 * Real.pi / (detL * l1))))
def LRb (T l1 : ℝ) : ℝ := Real.exp 1 * ((4 * cuT T + 1) *
  ((1 + 66 / (1 / T)) ^ 3 * (2 * Real.pi / (detL * l1))))

theorem LR_bound' {T l1 : ℝ} (hT : 0 < T) (h1 : 0 < l1) (h12 : l1 < 1 / T)
    (hH : 2 * 66 < 1 / T) (n : ℕ) (u : Fin n × Fin n → Space) (hu : ∀ c, ‖u c‖ ≤ 38) :
    form (KT T) n (fun c => ctr c + u c) ≤ (n : ℝ) ^ 2 * LRa T l1 + LRb T l1 * ∑ c, ‖u c‖ ^ 2 := by
  set l := 1 / T with hl'
  have hl : 0 < l := by positivity
  set cu := l / (l - 2 * 66) with hcu
  have hcu0 : 0 < cu := div_pos hl (by linarith)
  set G := (1 + 66 / l) ^ 3 * (2 * Real.pi / (detL * l1)) with hG
  have hL := continuous_Lm
  --> hL : Continuous Lm
  have hP := Pl_cont hl
  --> hP : Continuous (Pl l)
  refine (form_dom hT n _).trans ?_
  --> ⊢ (Real.exp 1 * form (Pl (1 / T)) n fun c => ctr c + u c) ≤ ↑n ^ 2 * LRa T l1 + LRb T l1 * ∑ c, ‖u c‖ ^ 2
  have hev : ∀ v, Pl l (-v) = Pl l v := by intro v; unfold Pl r3; rw [norm_neg]
  rw [form_cells (Pl l) hP hev]
  --> ⊢ Real.exp 1 * ∑ c, ∑ c', ∫ (t : T2) (s : T2) in Uc, mixed (Pl l) (ctr c + u c) (ctr c' + u c') (Lm (t + vec c)) (Lm (s + vec c')) ≤ …
  have hcell : ∀ c c' : Fin n × Fin n, ∫ t in Uc, ∫ s in Uc,
      mixed (Pl l) (ctr c + u c) (ctr c' + u c') (Lm (t + vec c)) (Lm (s + vec c'))
      ≤ ((cu * (76.18 ^ 2 / 3) + 76.18 ^ 2 / 6) + (2 * cu + 1 / 2) * (‖u c‖ ^ 2 + ‖u c'‖ ^ 2))
        * g3 l (ctr c - ctr c') := by
    intro c c'
    --> c c' : Fin n × Fin n
    set g := g3 l (ctr c - ctr c') with hg
    --> ⊢ ∫ (t : T2) (s : T2) in Uc, mixed (Pl l) (ctr c + u c) (ctr c' + u c') (Lm (t + vec c)) (Lm (s + vec c')) ≤ (cu * (76.18 ^ 2 / 3) + 76.18 ^ 2 / 6 + (2 * cu + 1 / 2) * (‖u c‖ ^ 2 + ‖u c'‖ ^ 2)) * g
    have hg0 : 0 ≤ g := g3_nonneg hl _
    have hb : ∫ t in Uc, ∫ s in Uc,
        mixed (Pl l) (ctr c + u c) (ctr c' + u c') (Lm (t + vec c)) (Lm (s + vec c'))
        ≤ ∫ t in Uc, ∫ s in Uc, (cu * ‖u c - u c'‖ ^ 2 + cu * ‖Lm (t - half) - Lm (s - half)‖ ^ 2
          + ‖u c - Lm (s - half)‖ ^ 2 / 2 + ‖u c' - Lm (t - half)‖ ^ 2 / 2) * g := by
      refine setIntegral_mono_on
        (intU (continuous_parametric_integral_of_continuous
          (f := fun t s => mixed (Pl l) (ctr c + u c) (ctr c' + u c') (Lm (t + vec c)) (Lm (s + vec c')))
          (by unfold Function.uncurry mixed; fun_prop) Uc_compact))
        (intU (continuous_parametric_integral_of_continuous
          (f := fun t s => (cu * ‖u c - u c'‖ ^ 2 + cu * ‖Lm (t - half) - Lm (s - half)‖ ^ 2
          + ‖u c - Lm (s - half)‖ ^ 2 / 2 + ‖u c' - Lm (t - half)‖ ^ 2 / 2) * g)
          (by unfold Function.uncurry; fun_prop) Uc_compact)) Uc_meas (fun t ht => ?_)
      --> t : T2;  ht : t ∈ Uc  ⊢ ∫ (s : T2) in Uc, … ≤ ∫ (s : T2) in Uc, …
      refine setIntegral_mono_on (intU (by unfold mixed; fun_prop)) (intU (by fun_prop)) Uc_meas (fun s hs => ?_)
      --> s : T2;  hs : s ∈ Uc
      --> ⊢ mixed (Pl l) (ctr c + u c) (ctr c' + u c') (Lm (t + vec c)) (Lm (s + vec c')) ≤ (cu * ‖u c - u c'‖ ^ 2 + cu * ‖Lm (t - half) - Lm (s - half)‖ ^ 2 + ‖u c - Lm (s - half)‖ ^ 2 / 2 + ‖u c' - Lm (t - half)‖ ^ 2 / 2) * g
      have := mixed_Pl' hl (by norm_num : (0:ℝ) ≤ 38) (by norm_num : (38:ℝ) ≤ 66) hH (ctr c - ctr c')
        (u c) (u c') (Lm (t - half)) (Lm (s - half)) (hu c) (hu c') (norm_cell ht) (norm_cell hs)
      --> this : Pl l (ctr c - ctr c' + (u c - u c')) - Pl l (ctr c - ctr c' + (u c - Lm (s - half))) - Pl l (ctr c - ctr c' + (Lm (t - half) - u c')) + Pl l (ctr c - ctr c' + (Lm (t - half) - Lm (s - half))) ≤ (l / (l - 2 * 66) * ‖u c - u c'‖ ^ 2 + l / (l - 2 * 66) * ‖Lm (t - half) - Lm (s - half)‖ ^ 2 + ‖u c - Lm (s - half)‖ ^ 2 / 2 + ‖u c' - Lm (t - half)‖ ^ 2 / 2) * g3 l (ctr c - ctr c')
      unfold mixed
      --> ⊢ Pl l (ctr c + u c - (ctr c' + u c')) - Pl l (ctr c + u c - Lm (s + vec c')) - Pl l (Lm (t + vec c) - (ctr c' + u c')) + Pl l (Lm (t + vec c) - Lm (s + vec c')) ≤ …
      rw [Lm_cell, Lm_cell]
      --> ⊢ … - Pl l (ctr c + u c - (ctr c' + Lm (s - half))) - Pl l (ctr c + Lm (t - half) - (ctr c' + u c')) + Pl l (ctr c + Lm (t - half) - (ctr c' + Lm (s - half))) ≤ …
      convert this using 3 <;> (try congr 1) <;> abel_nf
    refine hb.trans ?_
    --> ⊢ ∫ (t : T2) (s : T2) in Uc, (cu * ‖u c - u c'‖ ^ 2 + cu * ‖Lm (t - half) - Lm (s - half)‖ ^ 2 + ‖u c - Lm (s - half)‖ ^ 2 / 2 + ‖u c' - Lm (t - half)‖ ^ 2 / 2) * g ≤ …
    have hval : ∫ t in Uc, ∫ s in Uc, (cu * ‖u c - u c'‖ ^ 2 + cu * ‖Lm (t - half) - Lm (s - half)‖ ^ 2
          + ‖u c - Lm (s - half)‖ ^ 2 / 2 + ‖u c' - Lm (t - half)‖ ^ 2 / 2) * g
        = (cu * ‖u c - u c'‖ ^ 2 + cu * (76.18 ^ 2 / 3) + (‖u c‖ ^ 2 + 76.18 ^ 2 / 6) / 2
          + (‖u c'‖ ^ 2 + 76.18 ^ 2 / 6) / 2) * g := by
      have inner1 : ∀ t : T2, ∫ s in Uc, (cu * ‖u c - u c'‖ ^ 2 + cu * ‖Lm (t - half) - Lm (s - half)‖ ^ 2
          + ‖u c - Lm (s - half)‖ ^ 2 / 2 + ‖u c' - Lm (t - half)‖ ^ 2 / 2) * g
          = (cu * ‖u c - u c'‖ ^ 2 + (‖u c‖ ^ 2 + 76.18 ^ 2 / 6) / 2) * g
            + (cu * g) * (∫ s in Uc, ‖Lm (t - half) - Lm (s - half)‖ ^ 2)
            + (g / 2) * ‖u c' - Lm (t - half)‖ ^ 2 := by
        intro t
        --> t : T2
        have e1 : ∀ s : T2, (cu * ‖u c - u c'‖ ^ 2 + cu * ‖Lm (t - half) - Lm (s - half)‖ ^ 2
          + ‖u c - Lm (s - half)‖ ^ 2 / 2 + ‖u c' - Lm (t - half)‖ ^ 2 / 2) * g
          = (cu * ‖u c - u c'‖ ^ 2 + ‖u c' - Lm (t - half)‖ ^ 2 / 2) * g
            + (cu * g) * ‖Lm (t - half) - Lm (s - half)‖ ^ 2 + (g / 2) * ‖u c - Lm (s - half)‖ ^ 2 := by
          intro s; /-> s : T2 -/ ring
        simp_rw [e1]
        --> ⊢ ∫ (s : T2) in Uc, (cu * ‖u c - u c'‖ ^ 2 + ‖u c' - Lm (t - half)‖ ^ 2 / 2) * g + cu * g * ‖Lm (t - half) - Lm (s - half)‖ ^ 2 + g / 2 * ‖u c - Lm (s - half)‖ ^ 2 = …
        rw [int_lin _ _ _ _ _ (by fun_prop) (by fun_prop), int_cell_dist (u c)]
        --> ⊢ (… + …) + g / 2 * (‖u c‖ ^ 2 + 76.18 ^ 2 / 6) = ((cu * ‖u c - u c'‖ ^ 2 + (‖u c‖ ^ 2 + 76.18 ^ 2 / 6) / 2) * g + cu * g * ∫ (s : T2) in Uc, ‖Lm (t - half) - Lm (s - half)‖ ^ 2) + g / 2 * ‖u c' - Lm (t - half)‖ ^ 2
        ring
      simp_rw [inner1]
      --> ⊢ ∫ (t : T2) in Uc, ((cu * ‖u c - u c'‖ ^ 2 + (‖u c‖ ^ 2 + 76.18 ^ 2 / 6) / 2) * g + cu * g * ∫ (s : T2) in Uc, ‖Lm (t - half) - Lm (s - half)‖ ^ 2) + g / 2 * ‖u c' - Lm (t - half)‖ ^ 2 = …
      have hc2 : Continuous (fun t : T2 => ∫ s in Uc, ‖Lm (t - half) - Lm (s - half)‖ ^ 2) :=
        continuous_parametric_integral_of_continuous
          (f := fun t s => ‖Lm (t - half) - Lm (s - half)‖ ^ 2) (by unfold Function.uncurry; fun_prop) Uc_compact
      rw [int_lin _ _ _ _ _ hc2 (by fun_prop), int_cell_dist (u c'), int_cell_dist2]
      --> ⊢ … + cu * g * (76.18 ^ 2 / 3) + g / 2 * (‖u c'‖ ^ 2 + 76.18 ^ 2 / 6) = …
      ring
    rw [hval]
    --> ⊢ (cu * ‖u c - u c'‖ ^ 2 + cu * (76.18 ^ 2 / 3) + (‖u c‖ ^ 2 + 76.18 ^ 2 / 6) / 2 + (‖u c'‖ ^ 2 + 76.18 ^ 2 / 6) / 2) * g ≤ …
    refine mul_le_mul_of_nonneg_right ?_ hg0
    --> ⊢ … + (‖u c'‖ ^ 2 + 76.18 ^ 2 / 6) / 2 ≤ … + …
    have hpar : ‖u c - u c'‖ ^ 2 ≤ 2 * (‖u c‖ ^ 2 + ‖u c'‖ ^ 2) := by
      have := parallelogram_law_with_norm ℝ (u c) (u c')
      --> this : ‖u c + u c'‖ ^ 2 + ‖u c - u c'‖ ^ 2 = 2 * (‖u c‖ ^ 2 + ‖u c'‖ ^ 2)
      nlinarith [sq_nonneg ‖u c + u c'‖]
    nlinarith
  set C1 := cu * (76.18 ^ 2 / 3) + 76.18 ^ 2 / 6 with hC1
  set C2 := 2 * cu + 1 / 2 with hC2
  have hC10 : 0 ≤ C1 := by positivity
  have hC20 : 0 ≤ C2 := by positivity
  have hLS : ∀ c : Fin n × Fin n, ∑ c' : Fin n × Fin n, g3 l (ctr c - ctr c') ≤ G := fun c => LS h1 h12 n c
  have hsym : ∀ c c' : Fin n × Fin n, g3 l (ctr c - ctr c') = g3 l (ctr c' - ctr c) := by
    intro c c'; unfold g3 r3; /-> c c' : Fin n × Fin n  ⊢ 1 / √(‖ctr c - ctr c'‖ ^ 2 + l ^ 2) ^ 3 = 1 / √(‖ctr c' - ctr c‖ ^ 2 + l ^ 2) ^ 3 -/ rw [norm_sub_rev]
  have hsum : ∑ c : Fin n × Fin n, ∑ c' : Fin n × Fin n, (C1 + C2 * (‖u c‖ ^ 2 + ‖u c'‖ ^ 2)) * g3 l (ctr c - ctr c')
      ≤ (n : ℝ) ^ 2 * (C1 * G) + 2 * C2 * G * ∑ c, ‖u c‖ ^ 2 := by
    have e : ∀ c c' : Fin n × Fin n, (C1 + C2 * (‖u c‖ ^ 2 + ‖u c'‖ ^ 2)) * g3 l (ctr c - ctr c')
        = C1 * g3 l (ctr c - ctr c') + C2 * ‖u c‖ ^ 2 * g3 l (ctr c - ctr c')
          + C2 * ‖u c'‖ ^ 2 * g3 l (ctr c' - ctr c) := by
      intro c c'; rw [hsym c' c]; /-> c c' : Fin n × Fin n  ⊢ … = … + C2 * ‖u c'‖ ^ 2 * g3 l (ctr c - ctr c') -/ ring
    simp_rw [e, Finset.sum_add_distrib]
    --> ⊢ ∑ x, ∑ x_1, C1 * g3 l (ctr x - ctr x_1) + ∑ x, ∑ x_1, C2 * ‖u x‖ ^ 2 * g3 l (ctr x - ctr x_1) + ∑ x, ∑ x_1, C2 * ‖u x_1‖ ^ 2 * g3 l (ctr x_1 - ctr x) ≤ …
    have t1 : ∑ c : Fin n × Fin n, ∑ c' : Fin n × Fin n, C1 * g3 l (ctr c - ctr c') ≤ (n : ℝ) ^ 2 * (C1 * G) := by
      calc _ ≤ ∑ _c : Fin n × Fin n, C1 * G := by
            refine Finset.sum_le_sum (fun c _ => ?_)
            --> c : Fin n × Fin n;  x✝ : c ∈ Finset.univ  ⊢ ∑ c', C1 * g3 l (ctr c - ctr c') ≤ C1 * G
            rw [← Finset.mul_sum]; /-> ⊢ C1 * ∑ i, g3 l (ctr c - ctr i) ≤ C1 * G -/ exact mul_le_mul_of_nonneg_left (hLS c) hC10
        _ = _ := by
            simp only [Finset.sum_const, Finset.card_univ, Fintype.card_prod, Fintype.card_fin, nsmul_eq_mul]
            --> ⊢ ↑(n * n) * (C1 * G) = ↑n ^ 2 * (C1 * G)
            push_cast; /-> ⊢ ↑n * ↑n * (C1 * G) = ↑n ^ 2 * (C1 * G) -/ ring
    have t2 : ∑ c : Fin n × Fin n, ∑ c' : Fin n × Fin n, C2 * ‖u c‖ ^ 2 * g3 l (ctr c - ctr c')
        ≤ C2 * G * ∑ c, ‖u c‖ ^ 2 := by
      rw [Finset.mul_sum]
      --> ⊢ ∑ c, ∑ c', C2 * ‖u c‖ ^ 2 * g3 l (ctr c - ctr c') ≤ ∑ i, C2 * G * ‖u i‖ ^ 2
      refine Finset.sum_le_sum (fun c _ => ?_)
      --> c : Fin n × Fin n;  x✝ : c ∈ Finset.univ
      --> ⊢ ∑ c', C2 * ‖u c‖ ^ 2 * g3 l (ctr c - ctr c') ≤ C2 * G * ‖u c‖ ^ 2
      rw [← Finset.mul_sum]
      --> ⊢ C2 * ‖u c‖ ^ 2 * ∑ i, g3 l (ctr c - ctr i) ≤ C2 * G * ‖u c‖ ^ 2
      have := mul_le_mul_of_nonneg_left (hLS c) (by positivity : 0 ≤ C2 * ‖u c‖ ^ 2)
      --> this : C2 * ‖u c‖ ^ 2 * ∑ c', g3 l (ctr c - ctr c') ≤ C2 * ‖u c‖ ^ 2 * G
      linarith
    have t3 : ∑ c : Fin n × Fin n, ∑ c' : Fin n × Fin n, C2 * ‖u c'‖ ^ 2 * g3 l (ctr c' - ctr c)
        ≤ C2 * G * ∑ c, ‖u c‖ ^ 2 := by
      rw [Finset.sum_comm]; /-> ⊢ ∑ y, ∑ x, C2 * ‖u y‖ ^ 2 * g3 l (ctr y - ctr x) ≤ C2 * G * ∑ c, ‖u c‖ ^ 2 -/ exact t2
    linarith
  calc _ ≤ Real.exp 1 * ∑ c : Fin n × Fin n, ∑ c' : Fin n × Fin n,
        (C1 + C2 * (‖u c‖ ^ 2 + ‖u c'‖ ^ 2)) * g3 l (ctr c - ctr c') :=
        mul_le_mul_of_nonneg_left (Finset.sum_le_sum (fun c _ => Finset.sum_le_sum (fun c' _ => hcell c c')))
          (Real.exp_pos 1).le
    _ ≤ Real.exp 1 * ((n : ℝ) ^ 2 * (C1 * G) + 2 * C2 * G * ∑ c, ‖u c‖ ^ 2) :=
        mul_le_mul_of_nonneg_left hsum (Real.exp_pos 1).le
    _ = _ := by
        unfold LRa LRb cuT
        --> ⊢ … = ↑n ^ 2 * (Real.exp 1 * ((1 / T / (1 / T - 2 * 66) * (76.18 ^ 2 / 3) + 76.18 ^ 2 / 6) * ((1 + 66 / (1 / T)) ^ 3 * (2 * Real.pi / (detL * l1))))) + Real.exp 1 * ((4 * (1 / T / (1 / T - 2 * 66)) + 1) * ((1 + 66 / (1 / T)) ^ 3 * (2 * Real.pi / (detL * l1)))) * ∑ c, ‖u c‖ ^ 2
        rw [← hl', ← hcu, ← hG, hC1, hC2]; /-> ⊢ Real.exp 1 * (↑n ^ 2 * ((cu * (76.18 ^ 2 / 3) + 76.18 ^ 2 / 6) * G) + 2 * (2 * cu + 1 / 2) * G * ∑ c, ‖u c‖ ^ 2) = ↑n ^ 2 * (Real.exp 1 * ((cu * (76.18 ^ 2 / 3) + 76.18 ^ 2 / 6) * G)) + Real.exp 1 * ((4 * cu + 1) * G) * ∑ c, ‖u c‖ ^ 2 -/ ring

end

-- ==== H2 ====
open MeasureTheory Set

noncomputable section

lemma cosh_add_le {x y z : ℝ} (h : x ^ 2 + y ^ 2 = z ^ 2) : Real.cosh x + Real.cosh y ≤ 1 + Real.cosh z := by
  have hx := Real.hasSum_cosh x
  --> hx : HasSum (fun n => x ^ (2 * n) / ↑(2 * n).factorial) (Real.cosh x)
  have hy := Real.hasSum_cosh y
  --> hy : HasSum (fun n => y ^ (2 * n) / ↑(2 * n).factorial) (Real.cosh y)
  have hz := Real.hasSum_cosh z
  --> hz : HasSum (fun n => z ^ (2 * n) / ↑(2 * n).factorial) (Real.cosh z)
  have h1 : HasSum (fun n : ℕ => if n = 0 then (1 : ℝ) else 0) 1 := hasSum_ite_eq 0 1
  refine hasSum_le (fun n => ?_) (hx.add hy) (h1.add hz)
  --> n : ℕ
  --> ⊢ x ^ (2 * n) / ↑(2 * n).factorial + y ^ (2 * n) / ↑(2 * n).factorial ≤ (if n = 0 then 1 else 0) + z ^ (2 * n) / ↑(2 * n).factorial
  rcases Nat.eq_zero_or_pos n with h0 | h0
  --> h0 : n = 0
  · subst h0; /-> ⊢ x ^ (2 * 0) / ↑(2 * 0).factorial + y ^ (2 * 0) / ↑(2 * 0).factorial ≤ (if 0 = 0 then 1 else 0) + z ^ (2 * 0) / ↑(2 * 0).factorial -/ simp
  --> h0 : n > 0
  · rw [if_neg h0.ne', zero_add, ← add_div]
    --> ⊢ (x ^ (2 * n) + y ^ (2 * n)) / ↑(2 * n).factorial ≤ z ^ (2 * n) / ↑(2 * n).factorial
    refine div_le_div_of_nonneg_right ?_ (by positivity)
    --> ⊢ x ^ (2 * n) + y ^ (2 * n) ≤ z ^ (2 * n)
    rw [pow_mul, pow_mul, pow_mul, ← h]
    --> ⊢ (x ^ 2) ^ n + (y ^ 2) ^ n ≤ (x ^ 2 + y ^ 2) ^ n
    exact pow_add_pow_le (sq_nonneg x) (sq_nonneg y) h0.ne'

def rot (u : Space) : Space := !₂[-u 1, u 0]

lemma norm_sq2 (u : Space) : ‖u‖ ^ 2 = u 0 ^ 2 + u 1 ^ 2 := by
  rw [EuclideanSpace.norm_sq_eq]; simp [Fin.sum_univ_two]

lemma inner2 (A u : Space) : inner ℝ A u = A 0 * u 0 + A 1 * u 1 := by
  simp [PiLp.inner_apply, Fin.sum_univ_two]; ring

lemma norm_rot (u : Space) : ‖rot u‖ = ‖u‖ := by
  have : ‖rot u‖ ^ 2 = ‖u‖ ^ 2 := by
    rw [norm_sq2, norm_sq2]; simp [rot]; /-> ⊢ u.ofLp 1 ^ 2 + u.ofLp 0 ^ 2 = u.ofLp 0 ^ 2 + u.ofLp 1 ^ 2 -/ ring
  exact (pow_left_inj₀ (norm_nonneg _) (norm_nonneg _) (by norm_num)).1 this

lemma inner_rot (A u : Space) : (inner ℝ A u) ^ 2 + (inner ℝ A (rot u)) ^ 2 = ‖A‖ ^ 2 * ‖u‖ ^ 2 := by
  rw [inner2, inner2, norm_sq2, norm_sq2]; simp [rot]; /-> ⊢ (A.ofLp 0 * u.ofLp 0 + A.ofLp 1 * u.ofLp 1) ^ 2 + (-(A.ofLp 0 * u.ofLp 1) + A.ofLp 1 * u.ofLp 0) ^ 2 = (A.ofLp 0 ^ 2 + A.ofLp 1 ^ 2) * (u.ofLp 0 ^ 2 + u.ofLp 1 ^ 2) -/ ring

lemma exp_pair (τ Rr s : ℝ) : Real.exp (-τ ^ 2 * (Rr + 2 * s)) + Real.exp (-τ ^ 2 * (Rr - 2 * s))
    = Real.exp (-τ ^ 2 * Rr) * (2 * Real.cosh (2 * τ ^ 2 * s)) := by
  rw [Real.cosh_eq, show -τ ^ 2 * (Rr + 2 * s) = -τ ^ 2 * Rr + -(2 * τ ^ 2 * s) by ring,
    show -τ ^ 2 * (Rr - 2 * s) = -τ ^ 2 * Rr + (2 * τ ^ 2 * s) by ring, Real.exp_add, Real.exp_add]
  --> ⊢ Real.exp (-τ ^ 2 * Rr) * Real.exp (-(2 * τ ^ 2 * s)) + Real.exp (-τ ^ 2 * Rr) * Real.exp (2 * τ ^ 2 * s) = Real.exp (-τ ^ 2 * Rr) * (2 * ((Real.exp (2 * τ ^ 2 * s) + Real.exp (-(2 * τ ^ 2 * s))) / 2))
  ring

lemma stageA_tau (A h : Space) (τ : ℝ) :
    Real.exp (-τ ^ 2 * ‖A + h‖ ^ 2) + Real.exp (-τ ^ 2 * ‖A - h‖ ^ 2)
      + (Real.exp (-τ ^ 2 * ‖A + rot h‖ ^ 2) + Real.exp (-τ ^ 2 * ‖A - rot h‖ ^ 2))
    ≤ 2 * Real.exp (-τ ^ 2 * (√(‖A‖ ^ 2 + ‖h‖ ^ 2)) ^ 2) + Real.exp (-τ ^ 2 * (‖A‖ - ‖h‖) ^ 2)
      + Real.exp (-τ ^ 2 * (‖A‖ + ‖h‖) ^ 2) := by
  rw [Real.sq_sqrt (by positivity), norm_add_sq_real, norm_sub_sq_real, norm_add_sq_real,
    norm_sub_sq_real, norm_rot]
  --> ⊢ Real.exp (-τ ^ 2 * (‖A‖ ^ 2 + 2 * inner ℝ A h + ‖h‖ ^ 2)) + Real.exp (-τ ^ 2 * (‖A‖ ^ 2 - 2 * inner ℝ A h + ‖h‖ ^ 2)) + (Real.exp (-τ ^ 2 * (‖A‖ ^ 2 + 2 * inner ℝ A (rot h) + ‖h‖ ^ 2)) + Real.exp (-τ ^ 2 * (‖A‖ ^ 2 - 2 * inner ℝ A (rot h) + ‖h‖ ^ 2))) ≤ 2 * Real.exp (-τ ^ 2 * (‖A‖ ^ 2 + ‖h‖ ^ 2)) + Real.exp (-τ ^ 2 * (‖A‖ - ‖h‖) ^ 2) + Real.exp (-τ ^ 2 * (‖A‖ + ‖h‖) ^ 2)
  set Rr := ‖A‖ ^ 2 + ‖h‖ ^ 2 with hR
  --> ⊢ … ≤ 2 * Real.exp (-τ ^ 2 * Rr) + Real.exp (-τ ^ 2 * (‖A‖ - ‖h‖) ^ 2) + Real.exp (-τ ^ 2 * (‖A‖ + ‖h‖) ^ 2)
  set s1 := inner ℝ A h
  --> ⊢ Real.exp (-τ ^ 2 * (‖A‖ ^ 2 + 2 * s1 + ‖h‖ ^ 2)) + Real.exp (-τ ^ 2 * (‖A‖ ^ 2 - 2 * s1 + ‖h‖ ^ 2)) + … ≤ …
  set s2 := inner ℝ A (rot h)
  --> ⊢ … + (Real.exp (-τ ^ 2 * (‖A‖ ^ 2 + 2 * s2 + ‖h‖ ^ 2)) + Real.exp (-τ ^ 2 * (‖A‖ ^ 2 - 2 * s2 + ‖h‖ ^ 2))) ≤ …
  have e1 : ‖A‖ ^ 2 + 2 * s1 + ‖h‖ ^ 2 = Rr + 2 * s1 := by rw [hR]; /-> ⊢ ‖A‖ ^ 2 + 2 * s1 + ‖h‖ ^ 2 = ‖A‖ ^ 2 + ‖h‖ ^ 2 + 2 * s1 -/ ring
  have e2 : ‖A‖ ^ 2 - 2 * s1 + ‖h‖ ^ 2 = Rr - 2 * s1 := by rw [hR]; /-> ⊢ ‖A‖ ^ 2 - 2 * s1 + ‖h‖ ^ 2 = ‖A‖ ^ 2 + ‖h‖ ^ 2 - 2 * s1 -/ ring
  have e3 : ‖A‖ ^ 2 + 2 * s2 + ‖h‖ ^ 2 = Rr + 2 * s2 := by rw [hR]; /-> ⊢ ‖A‖ ^ 2 + 2 * s2 + ‖h‖ ^ 2 = ‖A‖ ^ 2 + ‖h‖ ^ 2 + 2 * s2 -/ ring
  have e4 : ‖A‖ ^ 2 - 2 * s2 + ‖h‖ ^ 2 = Rr - 2 * s2 := by rw [hR]; /-> ⊢ ‖A‖ ^ 2 - 2 * s2 + ‖h‖ ^ 2 = ‖A‖ ^ 2 + ‖h‖ ^ 2 - 2 * s2 -/ ring
  have e5 : (‖A‖ - ‖h‖) ^ 2 = Rr - 2 * (‖A‖ * ‖h‖) := by rw [hR]; /-> ⊢ (‖A‖ - ‖h‖) ^ 2 = ‖A‖ ^ 2 + ‖h‖ ^ 2 - 2 * (‖A‖ * ‖h‖) -/ ring
  have e6 : (‖A‖ + ‖h‖) ^ 2 = Rr + 2 * (‖A‖ * ‖h‖) := by rw [hR]; /-> ⊢ (‖A‖ + ‖h‖) ^ 2 = ‖A‖ ^ 2 + ‖h‖ ^ 2 + 2 * (‖A‖ * ‖h‖) -/ ring
  rw [e1, e2, e3, e4, e5, e6, exp_pair, exp_pair]
  --> ⊢ Real.exp (-τ ^ 2 * Rr) * (2 * Real.cosh (2 * τ ^ 2 * s1)) + Real.exp (-τ ^ 2 * Rr) * (2 * Real.cosh (2 * τ ^ 2 * s2)) ≤ 2 * Real.exp (-τ ^ 2 * Rr) + Real.exp (-τ ^ 2 * (Rr - 2 * (‖A‖ * ‖h‖))) + Real.exp (-τ ^ 2 * (Rr + 2 * (‖A‖ * ‖h‖)))
  have h3 : Real.exp (-τ ^ 2 * (Rr - 2 * (‖A‖ * ‖h‖))) + Real.exp (-τ ^ 2 * (Rr + 2 * (‖A‖ * ‖h‖)))
      = Real.exp (-τ ^ 2 * Rr) * (2 * Real.cosh (2 * τ ^ 2 * (‖A‖ * ‖h‖))) := by
    rw [add_comm, exp_pair]
  have hc := cosh_add_le (x := 2 * τ ^ 2 * s1) (y := 2 * τ ^ 2 * s2) (z := 2 * τ ^ 2 * (‖A‖ * ‖h‖)) (by
    --> ⊢ (2 * τ ^ 2 * s1) ^ 2 + (2 * τ ^ 2 * s2) ^ 2 = (2 * τ ^ 2 * (‖A‖ * ‖h‖)) ^ 2
    have := inner_rot A h
    --> this : inner ℝ A h ^ 2 + inner ℝ A (rot h) ^ 2 = ‖A‖ ^ 2 * ‖h‖ ^ 2
    calc (2 * τ ^ 2 * s1) ^ 2 + (2 * τ ^ 2 * s2) ^ 2 = (2 * τ ^ 2) ^ 2 * (s1 ^ 2 + s2 ^ 2) := by ring
      _ = _ := by rw [this]; /-> ⊢ (2 * τ ^ 2) ^ 2 * (‖A‖ ^ 2 * ‖h‖ ^ 2) = (2 * τ ^ 2 * (‖A‖ * ‖h‖)) ^ 2 -/ ring)
  --> hc : Real.cosh (2 * τ ^ 2 * s1) + Real.cosh (2 * τ ^ 2 * s2) ≤ 1 + Real.cosh (2 * τ ^ 2 * (‖A‖ * ‖h‖))
  have hp := Real.exp_pos (-τ ^ 2 * Rr)
  --> hp : 0 < Real.exp (-τ ^ 2 * Rr)
  nlinarith

lemma inv_norm_gauss {v : Space} (hv : v ≠ 0) :
    1 / ‖v‖ = c0 * ∫ τ in Ioi (0:ℝ), Real.exp (-τ ^ 2 * ‖v‖ ^ 2) := (coul_gauss (norm_pos_iff.2 hv)).symm

lemma stageA (A h : Space) (hh : ‖h‖ < ‖A‖) :
    1 / ‖A + h‖ + 1 / ‖A - h‖ + (1 / ‖A + rot h‖ + 1 / ‖A - rot h‖)
      ≤ 2 / √(‖A‖ ^ 2 + ‖h‖ ^ 2) + 1 / (‖A‖ - ‖h‖) + 1 / (‖A‖ + ‖h‖) := by
  have ha : 0 < ‖A‖ := lt_of_le_of_lt (norm_nonneg _) hh
  have p1 : 0 < ‖A + h‖ := by
    have := norm_sub_norm_le A (-h); rw [norm_neg, sub_neg_eq_add] at this; /-> this : ‖A‖ - ‖h‖ ≤ ‖A + h‖ -/ linarith
  have p2 : 0 < ‖A - h‖ := by have := norm_sub_norm_le A h; /-> this : ‖A‖ - ‖h‖ ≤ ‖A - h‖ -/ linarith
  have p3 : 0 < ‖A + rot h‖ := by
    have := norm_sub_norm_le A (-rot h); rw [norm_neg, sub_neg_eq_add, norm_rot] at this; /-> this : ‖A‖ - ‖h‖ ≤ ‖A + rot h‖ -/ linarith
  have p4 : 0 < ‖A - rot h‖ := by have := norm_sub_norm_le A (rot h); rw [norm_rot] at this; /-> this : ‖A‖ - ‖h‖ ≤ ‖A - rot h‖ -/ linarith
  have p5 : 0 < √(‖A‖ ^ 2 + ‖h‖ ^ 2) := by positivity
  have p6 : 0 < ‖A‖ - ‖h‖ := by linarith
  have p7 : 0 < ‖A‖ + ‖h‖ := by positivity
  rw [← coul_gauss p1, ← coul_gauss p2, ← coul_gauss p3, ← coul_gauss p4,
    show 2 / √(‖A‖ ^ 2 + ‖h‖ ^ 2) = 2 * (1 / √(‖A‖ ^ 2 + ‖h‖ ^ 2)) by ring,
    ← coul_gauss p5, ← coul_gauss p6, ← coul_gauss p7]
  have i1 := (exp_int p1).integrableOn (s := Ioi (0:ℝ))
  --> i1 : IntegrableOn (fun τ => Real.exp (-τ ^ 2 * ‖A + h‖ ^ 2)) (Ioi 0) volume  ⊢ (long)
  have i2 := (exp_int p2).integrableOn (s := Ioi (0:ℝ))
  --> i2 : IntegrableOn (fun τ => Real.exp (-τ ^ 2 * ‖A - h‖ ^ 2)) (Ioi 0) volume  ⊢ (long)
  have i3 := (exp_int p3).integrableOn (s := Ioi (0:ℝ))
  --> i3 : IntegrableOn (fun τ => Real.exp (-τ ^ 2 * ‖A + rot h‖ ^ 2)) (Ioi 0) volume  ⊢ (long)
  have i4 := (exp_int p4).integrableOn (s := Ioi (0:ℝ))
  --> i4 : IntegrableOn (fun τ => Real.exp (-τ ^ 2 * ‖A - rot h‖ ^ 2)) (Ioi 0) volume  ⊢ (long)
  have i5 := (exp_int p5).integrableOn (s := Ioi (0:ℝ))
  --> i5 : IntegrableOn (fun τ => Real.exp (-τ ^ 2 * √(‖A‖ ^ 2 + ‖h‖ ^ 2) ^ 2)) (Ioi 0) volume  ⊢ (long)
  have i6 := (exp_int p6).integrableOn (s := Ioi (0:ℝ))
  --> i6 : IntegrableOn (fun τ => Real.exp (-τ ^ 2 * (‖A‖ - ‖h‖) ^ 2)) (Ioi 0) volume  ⊢ (long)
  have i7 := (exp_int p7).integrableOn (s := Ioi (0:ℝ))
  --> i7 : IntegrableOn (fun τ => Real.exp (-τ ^ 2 * (‖A‖ + ‖h‖) ^ 2)) (Ioi 0) volume  ⊢ (long)
  have key := integral_mono ((i1.add i2).add (i3.add i4)) (((i5.const_mul 2).add i6).add i7)
    (fun τ => stageA_tau A h τ)
  --> key : ∫ (x : ℝ) in Ioi 0, (((fun τ => Real.exp (-τ ^ 2 * ‖A + h‖ ^ 2)) + fun τ => Real.exp (-τ ^ 2 * ‖A - h‖ ^ 2)) + ((fun τ => Real.exp (-τ ^ 2 * ‖A + rot h‖ ^ 2)) + fun τ => Real.exp (-τ ^ 2 * ‖A - rot h‖ ^ 2))) x ≤ ∫ (x : ℝ) in Ioi 0, (((fun x => 2 * Real.exp (-x ^ 2 * √(‖A‖ ^ 2 + ‖h‖ ^ 2) ^ 2)) + fun τ => Real.exp (-τ ^ 2 * (‖A‖ - ‖h‖) ^ 2)) + fun τ => Real.exp (-τ ^ 2 * (‖A‖ + ‖h‖) ^ 2)) x
  --> ⊢ (long)
  rw [integral_add' (i1.add i2) (i3.add i4), integral_add' i1 i2, integral_add' i3 i4,
    integral_add' ((i5.const_mul 2).add i6) i7, integral_add' (i5.const_mul 2) i6,
    integral_const_mul] at key
  --> key : ((∫ (a : ℝ) in Ioi 0, Real.exp (-a ^ 2 * ‖A + h‖ ^ 2)) + ∫ (a : ℝ) in Ioi 0, Real.exp (-a ^ 2 * ‖A - h‖ ^ 2)) + ((∫ (a : ℝ) in Ioi 0, Real.exp (-a ^ 2 * ‖A + rot h‖ ^ 2)) + ∫ (a : ℝ) in Ioi 0, Real.exp (-a ^ 2 * ‖A - rot h‖ ^ 2)) ≤ ((2 * ∫ (a : ℝ) in Ioi 0, Real.exp (-a ^ 2 * √(‖A‖ ^ 2 + ‖h‖ ^ 2) ^ 2)) + ∫ (a : ℝ) in Ioi 0, Real.exp (-a ^ 2 * (‖A‖ - ‖h‖) ^ 2)) + ∫ (a : ℝ) in Ioi 0, Real.exp (-a ^ 2 * (‖A‖ + ‖h‖) ^ 2)
  --> ⊢ (long)
  have := c0_pos
  --> this : 0 < c0  ⊢ (long)
  nlinarith

lemma inv_sqrt_le {a w : ℝ} (ha : 0 < a) (hw : 0 ≤ w) :
    1 / √(a ^ 2 + w) ≤ 1 / a * (1 - w / (2 * a ^ 2) + 3 * w ^ 2 / (8 * a ^ 4)) := by
  set y := √(a ^ 2 + w) / a with hy
  have hs : 0 < √(a ^ 2 + w) := by positivity
  have hy0 : 0 < y := by positivity
  have hy2 : y ^ 2 = 1 + w / a ^ 2 := by
    rw [hy, div_pow, Real.sq_sqrt (by positivity)]; /-> ⊢ (a ^ 2 + w) / a ^ 2 = 1 + w / a ^ 2 -/ field_simp
  have hy1 : 1 ≤ y := by
    by_contra hlt
    --> hlt : ¬1 ≤ y  ⊢ False
    rw [not_le] at hlt
    --> hlt : y < 1
    have : y ^ 2 < 1 := by nlinarith
    have h0 : 0 ≤ w / a ^ 2 := by positivity
    linarith
  have hx : w / a ^ 2 = y ^ 2 - 1 := by linarith
  have e1 : 1 / √(a ^ 2 + w) = 1 / a * (1 / y) := by rw [hy]; /-> ⊢ 1 / √(a ^ 2 + w) = 1 / a * (1 / (√(a ^ 2 + w) / a)) -/ field_simp
  have e2 : 1 - w / (2 * a ^ 2) + 3 * w ^ 2 / (8 * a ^ 4)
      = 1 - (w / a ^ 2) / 2 + 3 * (w / a ^ 2) ^ 2 / 8 := by field_simp
  rw [e1, e2, hx]
  --> ⊢ 1 / a * (1 / y) ≤ 1 / a * (1 - (y ^ 2 - 1) / 2 + 3 * (y ^ 2 - 1) ^ 2 / 8)
  refine mul_le_mul_of_nonneg_left ?_ (by positivity)
  --> ⊢ 1 / y ≤ 1 - (y ^ 2 - 1) / 2 + 3 * (y ^ 2 - 1) ^ 2 / 8
  rw [div_le_iff₀ hy0]
  --> ⊢ 1 ≤ (1 - (y ^ 2 - 1) / 2 + 3 * (y ^ 2 - 1) ^ 2 / 8) * y
  have : 0 ≤ (y - 1) ^ 3 * (3 * y ^ 2 + 9 * y + 8) := by
    have : 0 ≤ y - 1 := by linarith
    positivity
  nlinarith

/-- The bound after averaging over eight symmetries. -/
def Xi (a U W : ℝ) : ℝ :=
  1 / (2 * a) * (1 - (U + W) / (2 * a ^ 2) + 3 * ((U + W) ^ 2 + 4 * U * W) / (8 * a ^ 4))
    + a * (a ^ 2 - (U + W)) / (2 * ((a ^ 2 - (U + W)) ^ 2 - 4 * U * W))

def Lam (a w : ℝ) : ℝ := 2 / √(a ^ 2 + w) + 2 * a / (a ^ 2 - w)

lemma stageA' (A h : Space) (hh : ‖h‖ < ‖A‖) :
    1 / ‖A + h‖ + 1 / ‖A - h‖ + (1 / ‖A + rot h‖ + 1 / ‖A - rot h‖) ≤ Lam ‖A‖ (‖h‖ ^ 2) := by
  refine (stageA A h hh).trans (le_of_eq ?_)
  --> ⊢ 2 / √(‖A‖ ^ 2 + ‖h‖ ^ 2) + 1 / (‖A‖ - ‖h‖) + 1 / (‖A‖ + ‖h‖) = Lam ‖A‖ (‖h‖ ^ 2)
  unfold Lam
  --> ⊢ … = 2 / √(‖A‖ ^ 2 + ‖h‖ ^ 2) + 2 * ‖A‖ / (‖A‖ ^ 2 - ‖h‖ ^ 2)
  have p6 : ‖A‖ - ‖h‖ ≠ 0 := by linarith
  have p7 : ‖A‖ + ‖h‖ ≠ 0 := by have := norm_nonneg h; have := norm_nonneg A; /-> this✝ : 0 ≤ ‖h‖;  this : 0 ≤ ‖A‖ -/ linarith
  have p8 : ‖A‖ ^ 2 - ‖h‖ ^ 2 ≠ 0 := by
    have : ‖A‖ ^ 2 - ‖h‖ ^ 2 = (‖A‖ - ‖h‖) * (‖A‖ + ‖h‖) := by ring
    rw [this]; /-> ⊢ (‖A‖ - ‖h‖) * (‖A‖ + ‖h‖) ≠ 0 -/ exact mul_ne_zero p6 p7
  rw [add_assoc]; congr 1
  --> ⊢ 1 / (‖A‖ - ‖h‖) + 1 / (‖A‖ + ‖h‖) = 2 * ‖A‖ / (‖A‖ ^ 2 - ‖h‖ ^ 2)
  field_simp; /-> ⊢ (‖A‖ + ‖h‖ + (‖A‖ - ‖h‖)) * (‖A‖ ^ 2 - ‖h‖ ^ 2) = ‖A‖ * (‖A‖ - ‖h‖) * (‖A‖ + ‖h‖) * 2 -/ ring

lemma Lam_pair_c {a : ℝ} (ha : 0 < a) (u v : Space) (huv : ‖u‖ + ‖v‖ < a) :
    Lam a (‖u - v‖ ^ 2) + Lam a (‖u + v‖ ^ 2)
      ≤ 2 * (1 / a * (2 - (‖u‖ ^ 2 + ‖v‖ ^ 2) / a ^ 2
          + 3 * (2 * (‖u‖ ^ 2 + ‖v‖ ^ 2) ^ 2 + 8 * (inner ℝ u v) ^ 2) / (8 * a ^ 4)))
        + 4 * a * (a ^ 2 - (‖u‖ ^ 2 + ‖v‖ ^ 2)) / ((a ^ 2 - (‖u‖ ^ 2 + ‖v‖ ^ 2)) ^ 2 - 4 * (inner ℝ u v) ^ 2) := by
  set U := ‖u‖ ^ 2 with hU
  --> ⊢ … ≤ 2 * (1 / a * (2 - (U + ‖v‖ ^ 2) / a ^ 2 + 3 * (2 * (U + ‖v‖ ^ 2) ^ 2 + 8 * inner ℝ u v ^ 2) / (8 * a ^ 4))) + 4 * a * (a ^ 2 - (U + ‖v‖ ^ 2)) / ((a ^ 2 - (U + ‖v‖ ^ 2)) ^ 2 - 4 * inner ℝ u v ^ 2)
  set W := ‖v‖ ^ 2 with hW
  --> ⊢ … ≤ 2 * (1 / a * (2 - (U + W) / a ^ 2 + 3 * (2 * (U + W) ^ 2 + 8 * inner ℝ u v ^ 2) / (8 * a ^ 4))) + 4 * a * (a ^ 2 - (U + W)) / ((a ^ 2 - (U + W)) ^ 2 - 4 * inner ℝ u v ^ 2)
  set c := inner ℝ u v with hc
  --> ⊢ … ≤ 2 * (1 / a * (2 - (U + W) / a ^ 2 + 3 * (2 * (U + W) ^ 2 + 8 * c ^ 2) / (8 * a ^ 4))) + 4 * a * (a ^ 2 - (U + W)) / ((a ^ 2 - (U + W)) ^ 2 - 4 * c ^ 2)
  have w1 : ‖u - v‖ ^ 2 = U + W - 2 * c := by rw [norm_sub_sq_real]; /-> ⊢ ‖u‖ ^ 2 - 2 * inner ℝ u v + ‖v‖ ^ 2 = U + W - 2 * c -/ ring
  have w2 : ‖u + v‖ ^ 2 = U + W + 2 * c := by rw [norm_add_sq_real]; /-> ⊢ ‖u‖ ^ 2 + 2 * inner ℝ u v + ‖v‖ ^ 2 = U + W + 2 * c -/ ring
  have hu0 := norm_nonneg u
  --> hu0 : 0 ≤ ‖u‖
  have hv0 := norm_nonneg v
  --> hv0 : 0 ≤ ‖v‖
  have hw1 : 0 ≤ U + W - 2 * c := by rw [← w1]; /-> ⊢ 0 ≤ ‖u - v‖ ^ 2 -/ positivity
  have hw2 : 0 ≤ U + W + 2 * c := by rw [← w2]; /-> ⊢ 0 ≤ ‖u + v‖ ^ 2 -/ positivity
  have hq1 : 0 < a ^ 2 - (U + W - 2 * c) := by
    have h3 : ‖u - v‖ ≤ ‖u‖ + ‖v‖ := norm_sub_le u v
    have : ‖u - v‖ ^ 2 < a ^ 2 := by nlinarith [norm_nonneg (u - v)]
    rw [← w1]; /-> ⊢ 0 < a ^ 2 - ‖u - v‖ ^ 2 -/ linarith
  have hq2 : 0 < a ^ 2 - (U + W + 2 * c) := by
    have h3 : ‖u + v‖ ≤ ‖u‖ + ‖v‖ := norm_add_le u v
    have : ‖u + v‖ ^ 2 < a ^ 2 := by nlinarith [norm_nonneg (u + v)]
    rw [← w2]; /-> ⊢ 0 < a ^ 2 - ‖u + v‖ ^ 2 -/ linarith
  rw [w1, w2]
  --> ⊢ Lam a (U + W - 2 * c) + Lam a (U + W + 2 * c) ≤ …
  unfold Lam
  --> ⊢ 2 / √(a ^ 2 + (U + W - 2 * c)) + 2 * a / (a ^ 2 - (U + W - 2 * c)) + (2 / √(a ^ 2 + (U + W + 2 * c)) + 2 * a / (a ^ 2 - (U + W + 2 * c))) ≤ …
  have t1 := inv_sqrt_le ha hw1
  --> t1 : 1 / √(a ^ 2 + (U + W - 2 * c)) ≤ 1 / a * (1 - (U + W - 2 * c) / (2 * a ^ 2) + 3 * (U + W - 2 * c) ^ 2 / (8 * a ^ 4))
  have t2 := inv_sqrt_le ha hw2
  --> t2 : 1 / √(a ^ 2 + (U + W + 2 * c)) ≤ 1 / a * (1 - (U + W + 2 * c) / (2 * a ^ 2) + 3 * (U + W + 2 * c) ^ 2 / (8 * a ^ 4))
  have e1 : 2 * a / (a ^ 2 - (U + W - 2 * c)) + 2 * a / (a ^ 2 - (U + W + 2 * c))
      = 4 * a * (a ^ 2 - (U + W)) / ((a ^ 2 - (U + W)) ^ 2 - 4 * c ^ 2) := by
    have : (a ^ 2 - (U + W)) ^ 2 - 4 * c ^ 2 = (a ^ 2 - (U + W - 2 * c)) * (a ^ 2 - (U + W + 2 * c)) := by ring
    rw [this]; field_simp; /-> ⊢ 2 * (a ^ 2 - (U + W + 2 * c) + (a ^ 2 - (U + W - 2 * c))) = 4 * (a ^ 2 - (U + W)) -/ ring
  have e3 : 1 / a * (1 - (U + W - 2 * c) / (2 * a ^ 2) + 3 * (U + W - 2 * c) ^ 2 / (8 * a ^ 4))
      + 1 / a * (1 - (U + W + 2 * c) / (2 * a ^ 2) + 3 * (U + W + 2 * c) ^ 2 / (8 * a ^ 4))
      = 1 / a * (2 - (U + W) / a ^ 2 + 3 * (2 * (U + W) ^ 2 + 8 * c ^ 2) / (8 * a ^ 4)) := by
    field_simp; /-> ⊢ a ^ 2 * (a ^ 2 * 2 - (U + W - 2 * c)) * 8 + 2 * (U + W - 2 * c) ^ 2 * 3 + (a ^ 2 * 8 * (a ^ 2 * 2 - (U + W + 2 * c)) + 2 * 3 * (U + W + 2 * c) ^ 2) = 2 * (a ^ 2 * 8 * (a ^ 2 * 2 - (U + W)) + 3 * ((U + W) ^ 2 * 2 + c ^ 2 * 8)) -/ ring
  have f1 : 2 / √(a ^ 2 + (U + W - 2 * c)) = 2 * (1 / √(a ^ 2 + (U + W - 2 * c))) := by ring
  have f2 : 2 / √(a ^ 2 + (U + W + 2 * c)) = 2 * (1 / √(a ^ 2 + (U + W + 2 * c))) := by ring
  rw [f1, f2]
  --> ⊢ 2 * (1 / √(a ^ 2 + (U + W - 2 * c))) + 2 * a / (a ^ 2 - (U + W - 2 * c)) + (2 * (1 / √(a ^ 2 + (U + W + 2 * c))) + 2 * a / (a ^ 2 - (U + W + 2 * c))) ≤ …
  linarith

/-- The bound after averaging over sixteen symmetries. -/
def Xi2 (a U W : ℝ) : ℝ :=
  1 / (2 * a) * (1 - (U + W) / (2 * a ^ 2) + 3 * ((U + W) ^ 2 + 2 * U * W) / (8 * a ^ 4))
    + a / 4 * ((a ^ 2 - (U + W)) / ((a ^ 2 - (U + W)) ^ 2 - 4 * U * W) + 1 / (a ^ 2 - (U + W)))

lemma Lam_quad {a : ℝ} (ha : 0 < a) (u v : Space) (huv : ‖u‖ + ‖v‖ < a) :
    (Lam a (‖u - v‖ ^ 2) + Lam a (‖u + v‖ ^ 2)) + (Lam a (‖u - rot v‖ ^ 2) + Lam a (‖u + rot v‖ ^ 2))
      ≤ 16 * Xi2 a (‖u‖ ^ 2) (‖v‖ ^ 2) := by
  have h1 := Lam_pair_c ha u v huv
  --> h1 : Lam a (‖u - v‖ ^ 2) + Lam a (‖u + v‖ ^ 2) ≤ 2 * (1 / a * (2 - (‖u‖ ^ 2 + ‖v‖ ^ 2) / a ^ 2 + 3 * (2 * (‖u‖ ^ 2 + ‖v‖ ^ 2) ^ 2 + 8 * inner ℝ u v ^ 2) / (8 * a ^ 4))) + 4 * a * (a ^ 2 - (‖u‖ ^ 2 + ‖v‖ ^ 2)) / ((a ^ 2 - (‖u‖ ^ 2 + ‖v‖ ^ 2)) ^ 2 - 4 * inner ℝ u v ^ 2)
  have h2 := Lam_pair_c ha u (rot v) (by rw [norm_rot]; /-> ⊢ ‖u‖ + ‖v‖ < a -/ exact huv)
  --> h2 : Lam a (‖u - rot v‖ ^ 2) + Lam a (‖u + rot v‖ ^ 2) ≤ 2 * (1 / a * (2 - (‖u‖ ^ 2 + ‖rot v‖ ^ 2) / a ^ 2 + 3 * (2 * (‖u‖ ^ 2 + ‖rot v‖ ^ 2) ^ 2 + 8 * inner ℝ u (rot v) ^ 2) / (8 * a ^ 4))) + 4 * a * (a ^ 2 - (‖u‖ ^ 2 + ‖rot v‖ ^ 2)) / ((a ^ 2 - (‖u‖ ^ 2 + ‖rot v‖ ^ 2)) ^ 2 - 4 * inner ℝ u (rot v) ^ 2)
  rw [norm_rot] at h2
  --> h2 : … ≤ 2 * (1 / a * (2 - (‖u‖ ^ 2 + ‖v‖ ^ 2) / a ^ 2 + 3 * (2 * (‖u‖ ^ 2 + ‖v‖ ^ 2) ^ 2 + 8 * inner ℝ u (rot v) ^ 2) / (8 * a ^ 4))) + 4 * a * (a ^ 2 - (‖u‖ ^ 2 + ‖v‖ ^ 2)) / ((a ^ 2 - (‖u‖ ^ 2 + ‖v‖ ^ 2)) ^ 2 - 4 * inner ℝ u (rot v) ^ 2)
  have hcc := inner_rot u v
  --> hcc : inner ℝ u v ^ 2 + inner ℝ u (rot v) ^ 2 = ‖u‖ ^ 2 * ‖v‖ ^ 2
  set U := ‖u‖ ^ 2 with hU
  --> ⊢ … ≤ 16 * Xi2 a U (‖v‖ ^ 2)
  set W := ‖v‖ ^ 2 with hW
  --> ⊢ … ≤ 16 * Xi2 a U W
  set c1 := inner ℝ u v
  set c2 := inner ℝ u (rot v)
  have hu0 := norm_nonneg u
  --> hu0 : 0 ≤ ‖u‖
  have hv0 := norm_nonneg v
  --> hv0 : 0 ≤ ‖v‖
  have hD : 0 < (a ^ 2 - (U + W)) ^ 2 - 4 * U * W := by
    have : (a ^ 2 - (U + W)) ^ 2 - 4 * U * W
        = (a - (‖u‖ + ‖v‖)) * (a + (‖u‖ + ‖v‖)) * ((a - (‖u‖ - ‖v‖)) * (a + (‖u‖ - ‖v‖))) := by
      rw [hU, hW]; /-> ⊢ (a ^ 2 - (‖u‖ ^ 2 + ‖v‖ ^ 2)) ^ 2 - 4 * ‖u‖ ^ 2 * ‖v‖ ^ 2 = … -/ ring
    rw [this]
    --> ⊢ 0 < (a - (‖u‖ + ‖v‖)) * (a + (‖u‖ + ‖v‖)) * ((a - (‖u‖ - ‖v‖)) * (a + (‖u‖ - ‖v‖)))
    have b1 : 0 < a - (‖u‖ + ‖v‖) := by linarith
    have b2 : 0 < a + (‖u‖ + ‖v‖) := by linarith
    have b3 : 0 < a - (‖u‖ - ‖v‖) := by linarith
    have b4 : 0 < a + (‖u‖ - ‖v‖) := by linarith
    positivity
  have hQ1 : 0 < a ^ 2 - (U + W) := by
    have : (‖u‖ + ‖v‖) ^ 2 < a ^ 2 := by nlinarith
    have : U + W ≤ (‖u‖ + ‖v‖) ^ 2 := by rw [hU, hW]; /-> ⊢ ‖u‖ ^ 2 + ‖v‖ ^ 2 ≤ (‖u‖ + ‖v‖) ^ 2 -/ nlinarith
    linarith
  set Q := a ^ 2 - (U + W) with hQ
  have p1 : 0 ≤ c1 ^ 2 := sq_nonneg _
  have p2 : 0 ≤ c2 ^ 2 := sq_nonneg _
  have d1 : 0 < Q ^ 2 - 4 * c1 ^ 2 := by nlinarith
  have d2 : 0 < Q ^ 2 - 4 * c2 ^ 2 := by nlinarith
  have key : 1 / (Q ^ 2 - 4 * c1 ^ 2) + 1 / (Q ^ 2 - 4 * c2 ^ 2) ≤ 1 / (Q ^ 2 - 4 * U * W) + 1 / Q ^ 2 := by
    have hZ : 0 < Q ^ 2 := by positivity
    rw [div_add_div _ _ d1.ne' d2.ne', div_add_div _ _ hD.ne' hZ.ne',
      div_le_div_iff₀ (by positivity) (by positivity)]
    --> ⊢ (1 * (Q ^ 2 - 4 * c2 ^ 2) + (Q ^ 2 - 4 * c1 ^ 2) * 1) * ((Q ^ 2 - 4 * U * W) * Q ^ 2) ≤ (1 * Q ^ 2 + (Q ^ 2 - 4 * U * W) * 1) * ((Q ^ 2 - 4 * c1 ^ 2) * (Q ^ 2 - 4 * c2 ^ 2))
    have e : 4 * U * W = 4 * c1 ^ 2 + 4 * c2 ^ 2 := by linarith
    rw [e] at hD ⊢
    --> hD : 0 < Q ^ 2 - (4 * c1 ^ 2 + 4 * c2 ^ 2)
    --> ⊢ … * ((Q ^ 2 - (4 * c1 ^ 2 + 4 * c2 ^ 2)) * Q ^ 2) ≤ (1 * Q ^ 2 + (Q ^ 2 - (4 * c1 ^ 2 + 4 * c2 ^ 2)) * 1) * …
    set p := 4 * c1 ^ 2
    --> ⊢ (1 * (Q ^ 2 - 4 * c2 ^ 2) + (Q ^ 2 - p) * 1) * ((Q ^ 2 - (p + 4 * c2 ^ 2)) * Q ^ 2) ≤ (1 * Q ^ 2 + (Q ^ 2 - (p + 4 * c2 ^ 2)) * 1) * ((Q ^ 2 - p) * (Q ^ 2 - 4 * c2 ^ 2))
    set q := 4 * c2 ^ 2
    --> ⊢ (1 * (Q ^ 2 - q) + (Q ^ 2 - p) * 1) * ((Q ^ 2 - (p + q)) * Q ^ 2) ≤ (1 * Q ^ 2 + (Q ^ 2 - (p + q)) * 1) * ((Q ^ 2 - p) * (Q ^ 2 - q))
    set Z := Q ^ 2
    --> ⊢ (1 * (Z - q) + (Z - p) * 1) * ((Z - (p + q)) * Z) ≤ (1 * Z + (Z - (p + q)) * 1) * ((Z - p) * (Z - q))
    have hp : 0 ≤ p := by positivity
    have hq : 0 ≤ q := by positivity
    have hpq : 0 ≤ p * q := mul_nonneg hp hq
    have h2Z : 0 < 2 * Z - (p + q) := by nlinarith
    nlinarith [mul_nonneg hpq h2Z.le]
  have hT : 4 * a * Q / (Q ^ 2 - 4 * c1 ^ 2) + 4 * a * Q / (Q ^ 2 - 4 * c2 ^ 2)
      ≤ 4 * a * Q * (1 / (Q ^ 2 - 4 * U * W) + 1 / Q ^ 2) := by
    have := mul_le_mul_of_nonneg_left key (by positivity : 0 ≤ 4 * a * Q)
    --> this : 4 * a * Q * (1 / (Q ^ 2 - 4 * c1 ^ 2) + 1 / (Q ^ 2 - 4 * c2 ^ 2)) ≤ 4 * a * Q * (1 / (Q ^ 2 - 4 * U * W) + 1 / Q ^ 2)
    calc _ = 4 * a * Q * (1 / (Q ^ 2 - 4 * c1 ^ 2) + 1 / (Q ^ 2 - 4 * c2 ^ 2)) := by ring
      _ ≤ _ := this
  have e16 : 16 * Xi2 a U W = 2 * (1 / a * (2 - (U + W) / a ^ 2 + 3 * (2 * (U + W) ^ 2 + 8 * c1 ^ 2) / (8 * a ^ 4)))
      + 2 * (1 / a * (2 - (U + W) / a ^ 2 + 3 * (2 * (U + W) ^ 2 + 8 * c2 ^ 2) / (8 * a ^ 4)))
      + 4 * a * Q * (1 / (Q ^ 2 - 4 * U * W) + 1 / Q ^ 2) := by
    unfold Xi2
    --> ⊢ 16 * (1 / (2 * a) * (1 - (U + W) / (2 * a ^ 2) + 3 * ((U + W) ^ 2 + 2 * U * W) / (8 * a ^ 4)) + a / 4 * ((a ^ 2 - (U + W)) / ((a ^ 2 - (U + W)) ^ 2 - 4 * U * W) + 1 / (a ^ 2 - (U + W)))) = …
    rw [← hQ]
    --> ⊢ 16 * (… + a / 4 * (Q / (Q ^ 2 - 4 * U * W) + 1 / Q)) = …
    have e : U * W = c1 ^ 2 + c2 ^ 2 := hcc.symm
    have e' : 3 * ((U + W) ^ 2 + 2 * U * W) / (8 * a ^ 4)
        = (3 * (2 * (U + W) ^ 2 + 8 * c1 ^ 2) / (8 * a ^ 4) + 3 * (2 * (U + W) ^ 2 + 8 * c2 ^ 2) / (8 * a ^ 4)) / 4 := by
      rw [mul_assoc 2 U W, e]; /-> ⊢ 3 * ((U + W) ^ 2 + 2 * (c1 ^ 2 + c2 ^ 2)) / (8 * a ^ 4) = … -/ ring
    rw [e']
    --> ⊢ 16 * (1 / (2 * a) * (1 - (U + W) / (2 * a ^ 2) + (… + …) / 4) + a / 4 * (Q / (Q ^ 2 - 4 * U * W) + 1 / Q)) = 2 * (1 / a * (2 - (U + W) / a ^ 2 + 3 * (2 * (U + W) ^ 2 + 8 * c1 ^ 2) / (8 * a ^ 4))) + 2 * (1 / a * (2 - (U + W) / a ^ 2 + 3 * (2 * (U + W) ^ 2 + 8 * c2 ^ 2) / (8 * a ^ 4))) + …
    field_simp
    --> ⊢ 16 * ((a ^ 2 * (2 * a ^ 2 - (U + W)) * 8 * 4 + 2 * 3 * (2 * (U + W) ^ 2 + 8 * c1 ^ 2 + (2 * (U + W) ^ 2 + 8 * c2 ^ 2))) * Q + 2 ^ 2 * a ^ 6 * 8 * (Q ^ 2 / (Q ^ 2 - U * W * 4) + 1)) = 2 ^ 2 * 4 * (2 * Q * (a ^ 2 * (2 * a ^ 2 - (U + W)) * 8 + 3 * (2 * (U + W) ^ 2 + 8 * c1 ^ 2) + (a ^ 2 * (2 * a ^ 2 - (U + W)) * 8 + 3 * (2 * (U + W) ^ 2 + 8 * c2 ^ 2))) + a ^ 6 * 8 * 4 * (Q ^ 2 / (Q ^ 2 - U * W * 4) + 1))
    ring
  rw [e16]
  --> ⊢ … ≤ 2 * (1 / a * (2 - (U + W) / a ^ 2 + 3 * (2 * (U + W) ^ 2 + 8 * c1 ^ 2) / (8 * a ^ 4))) + 2 * (1 / a * (2 - (U + W) / a ^ 2 + 3 * (2 * (U + W) ^ 2 + 8 * c2 ^ 2) / (8 * a ^ 4))) + 4 * a * Q * (1 / (Q ^ 2 - 4 * U * W) + 1 / Q ^ 2)
  linarith

lemma Lam_pair {a : ℝ} (ha : 0 < a) (u v : Space) (huv : ‖u‖ + ‖v‖ < a) :
    Lam a (‖u - v‖ ^ 2) + Lam a (‖u + v‖ ^ 2) ≤ 8 * Xi a (‖u‖ ^ 2) (‖v‖ ^ 2) := by
  set U := ‖u‖ ^ 2 with hU
  --> ⊢ Lam a (‖u - v‖ ^ 2) + Lam a (‖u + v‖ ^ 2) ≤ 8 * Xi a U (‖v‖ ^ 2)
  set W := ‖v‖ ^ 2 with hW
  --> ⊢ Lam a (‖u - v‖ ^ 2) + Lam a (‖u + v‖ ^ 2) ≤ 8 * Xi a U W
  set c := inner ℝ u v with hc
  have w1 : ‖u - v‖ ^ 2 = U + W - 2 * c := by rw [norm_sub_sq_real]; ring
  have w2 : ‖u + v‖ ^ 2 = U + W + 2 * c := by rw [norm_add_sq_real]; ring
  have hcs : c ^ 2 ≤ U * W := by
    have := abs_real_inner_le_norm u v
    --> this : |inner ℝ u v| ≤ ‖u‖ * ‖v‖
    rw [hU, hW, ← mul_pow, ← sq_abs c]
    --> ⊢ |c| ^ 2 ≤ (‖u‖ * ‖v‖) ^ 2
    exact pow_le_pow_left₀ (abs_nonneg _) this 2
  have hu0 := norm_nonneg u
  --> hu0 : 0 ≤ ‖u‖
  have hv0 := norm_nonneg v
  --> hv0 : 0 ≤ ‖v‖
  have hQ : 0 < (a ^ 2 - (U + W)) ^ 2 - 4 * U * W := by
    have : (a ^ 2 - (U + W)) ^ 2 - 4 * U * W
        = (a - (‖u‖ + ‖v‖)) * (a + (‖u‖ + ‖v‖)) * ((a - (‖u‖ - ‖v‖)) * (a + (‖u‖ - ‖v‖))) := by
      rw [hU, hW]; ring
    rw [this]
    --> ⊢ 0 < (a - (‖u‖ + ‖v‖)) * (a + (‖u‖ + ‖v‖)) * ((a - (‖u‖ - ‖v‖)) * (a + (‖u‖ - ‖v‖)))
    have b1 : 0 < a - (‖u‖ + ‖v‖) := by linarith
    have b2 : 0 < a + (‖u‖ + ‖v‖) := by linarith
    have b3 : 0 < a - (‖u‖ - ‖v‖) := by linarith
    have b4 : 0 < a + (‖u‖ - ‖v‖) := by linarith
    positivity
  have hQ1 : 0 < a ^ 2 - (U + W) := by
    have : (‖u‖ + ‖v‖) ^ 2 < a ^ 2 := by nlinarith
    have : U + W ≤ (‖u‖ + ‖v‖) ^ 2 := by rw [hU, hW]; nlinarith
    linarith
  have hw1 : 0 ≤ U + W - 2 * c := by rw [← w1]; positivity
  have hw2 : 0 ≤ U + W + 2 * c := by rw [← w2]; positivity
  have hq1 : 0 < a ^ 2 - (U + W - 2 * c) := by
    have h3 : ‖u - v‖ ≤ ‖u‖ + ‖v‖ := norm_sub_le u v
    have : ‖u - v‖ ^ 2 < a ^ 2 := by nlinarith [norm_nonneg (u - v)]
    rw [← w1]; linarith
  have hq2 : 0 < a ^ 2 - (U + W + 2 * c) := by
    have h3 : ‖u + v‖ ≤ ‖u‖ + ‖v‖ := norm_add_le u v
    have : ‖u + v‖ ^ 2 < a ^ 2 := by nlinarith [norm_nonneg (u + v)]
    rw [← w2]; linarith
  rw [w1, w2]
  --> ⊢ Lam a (U + W - 2 * c) + Lam a (U + W + 2 * c) ≤ 8 * Xi a U W
  unfold Lam Xi
  --> ⊢ 2 / √(a ^ 2 + (U + W - 2 * c)) + 2 * a / (a ^ 2 - (U + W - 2 * c)) + (2 / √(a ^ 2 + (U + W + 2 * c)) + 2 * a / (a ^ 2 - (U + W + 2 * c))) ≤ 8 * (1 / (2 * a) * (1 - (U + W) / (2 * a ^ 2) + 3 * ((U + W) ^ 2 + 4 * U * W) / (8 * a ^ 4)) + a * (a ^ 2 - (U + W)) / (2 * ((a ^ 2 - (U + W)) ^ 2 - 4 * U * W)))
  have t1 := inv_sqrt_le ha hw1
  --> t1 : 1 / √(a ^ 2 + (U + W - 2 * c)) ≤ 1 / a * (1 - (U + W - 2 * c) / (2 * a ^ 2) + 3 * (U + W - 2 * c) ^ 2 / (8 * a ^ 4))
  have t2 := inv_sqrt_le ha hw2
  --> t2 : 1 / √(a ^ 2 + (U + W + 2 * c)) ≤ 1 / a * (1 - (U + W + 2 * c) / (2 * a ^ 2) + 3 * (U + W + 2 * c) ^ 2 / (8 * a ^ 4))
  have e1 : 2 * a / (a ^ 2 - (U + W - 2 * c)) + 2 * a / (a ^ 2 - (U + W + 2 * c))
      = 4 * a * (a ^ 2 - (U + W)) / ((a ^ 2 - (U + W)) ^ 2 - 4 * c ^ 2) := by
    have : (a ^ 2 - (U + W)) ^ 2 - 4 * c ^ 2 = (a ^ 2 - (U + W - 2 * c)) * (a ^ 2 - (U + W + 2 * c)) := by ring
    rw [this]; field_simp; ring
  have hq3 : 0 < (a ^ 2 - (U + W)) ^ 2 - 4 * c ^ 2 := by nlinarith
  have e2 : 4 * a * (a ^ 2 - (U + W)) / ((a ^ 2 - (U + W)) ^ 2 - 4 * c ^ 2)
      ≤ 4 * a * (a ^ 2 - (U + W)) / ((a ^ 2 - (U + W)) ^ 2 - 4 * U * W) :=
    div_le_div_of_nonneg_left (by positivity) hQ (by nlinarith)
  have e3 : 1 / a * (1 - (U + W - 2 * c) / (2 * a ^ 2) + 3 * (U + W - 2 * c) ^ 2 / (8 * a ^ 4))
      + 1 / a * (1 - (U + W + 2 * c) / (2 * a ^ 2) + 3 * (U + W + 2 * c) ^ 2 / (8 * a ^ 4))
      = 1 / a * (2 - (U + W) / a ^ 2 + 3 * (2 * (U + W) ^ 2 + 8 * c ^ 2) / (8 * a ^ 4)) := by
    field_simp; ring
  have e4 : 1 / a * (2 - (U + W) / a ^ 2 + 3 * (2 * (U + W) ^ 2 + 8 * c ^ 2) / (8 * a ^ 4))
      ≤ 1 / a * (2 - (U + W) / a ^ 2 + 3 * (2 * (U + W) ^ 2 + 8 * (U * W)) / (8 * a ^ 4)) := by
    refine mul_le_mul_of_nonneg_left ?_ (by positivity)
    --> ⊢ 2 - (U + W) / a ^ 2 + … ≤ 2 - (U + W) / a ^ 2 + …
    have : 3 * (2 * (U + W) ^ 2 + 8 * c ^ 2) / (8 * a ^ 4) ≤ 3 * (2 * (U + W) ^ 2 + 8 * (U * W)) / (8 * a ^ 4) :=
      div_le_div_of_nonneg_right (by nlinarith) (by positivity)
    linarith
  have e5 : 8 * (1 / (2 * a) * (1 - (U + W) / (2 * a ^ 2) + 3 * ((U + W) ^ 2 + 4 * U * W) / (8 * a ^ 4))
      + a * (a ^ 2 - (U + W)) / (2 * ((a ^ 2 - (U + W)) ^ 2 - 4 * U * W)))
      = 2 * (1 / a * (2 - (U + W) / a ^ 2 + 3 * (2 * (U + W) ^ 2 + 8 * (U * W)) / (8 * a ^ 4)))
        + 4 * a * (a ^ 2 - (U + W)) / ((a ^ 2 - (U + W)) ^ 2 - 4 * U * W) := by
    field_simp; /-> ⊢ 8 * (8 * a ^ 2 * (2 * a ^ 2 - (U + W)) + 2 * 3 * ((U + W) ^ 2 + U * W * 4) + 8 * 2 * a ^ 6 * (a ^ 2 - (U + W)) / ((a ^ 2 - (U + W)) ^ 2 - U * W * 4)) = 2 ^ 2 * (2 * (8 * a ^ 2 * (2 * a ^ 2 - (U + W)) + 3 * (2 * (U + W) ^ 2 + 8 * U * W)) + 8 * a ^ 6 * 4 * (a ^ 2 - (U + W)) / ((a ^ 2 - (U + W)) ^ 2 - U * W * 4)) -/ ring
  rw [e5]
  --> ⊢ … ≤ 2 * (1 / a * (2 - (U + W) / a ^ 2 + 3 * (2 * (U + W) ^ 2 + 8 * (U * W)) / (8 * a ^ 4))) + 4 * a * (a ^ 2 - (U + W)) / ((a ^ 2 - (U + W)) ^ 2 - 4 * U * W)
  have f1 : 2 / √(a ^ 2 + (U + W - 2 * c)) = 2 * (1 / √(a ^ 2 + (U + W - 2 * c))) := by ring
  have f2 : 2 / √(a ^ 2 + (U + W + 2 * c)) = 2 * (1 / √(a ^ 2 + (U + W + 2 * c))) := by ring
  rw [f1, f2]
  --> ⊢ 2 * (1 / √(a ^ 2 + (U + W - 2 * c))) + 2 * a / (a ^ 2 - (U + W - 2 * c)) + (2 * (1 / √(a ^ 2 + (U + W + 2 * c))) + 2 * a / (a ^ 2 - (U + W + 2 * c))) ≤ …
  linarith

end

-- ==== H2b ====
open MeasureTheory Set

noncomputable section

def En (D t : ℝ) (n : ℕ) : ℝ := (D + t) ^ n + (D - t) ^ n

lemma En_ge {D t : ℝ} (ht : |t| ≤ D) (n : ℕ) : 2 * D ^ n ≤ En D t n := by
  have hD : 0 ≤ D := (abs_nonneg t).trans ht
  obtain ⟨h1, h2⟩ := abs_le.1 ht
  --> h1 : -D ≤ t;  h2 : t ≤ D
  induction n with
  --> ⊢ 2 * D ^ 0 ≤ En D t 0
  | zero => simp [En]; /-> ⊢ 2 ≤ 1 + 1 -/ norm_num
  | succ n ih =>
    --> ih : 2 * D ^ n ≤ En D t n  ⊢ 2 * D ^ (n + 1) ≤ En D t (n + 1)
    have e : En D t (n + 1) = D * En D t n + t * ((D + t) ^ n - (D - t) ^ n) := by
      unfold En; /-> ⊢ (D + t) ^ (n + 1) + (D - t) ^ (n + 1) = D * ((D + t) ^ n + (D - t) ^ n) + t * ((D + t) ^ n - (D - t) ^ n) -/ ring
    have hs : 0 ≤ t * ((D + t) ^ n - (D - t) ^ n) := by
      rcases le_total 0 t with h0 | h0
      --> h0 : 0 ≤ t
      · exact mul_nonneg h0 (sub_nonneg.2 (pow_le_pow_left₀ (by linarith) (by linarith) n))
      --> h0 : t ≤ 0
      · exact mul_nonneg_of_nonpos_of_nonpos h0 (sub_nonpos.2 (pow_le_pow_left₀ (by linarith) (by linarith) n))
    rw [e, pow_succ]
    --> ⊢ 2 * (D ^ n * D) ≤ D * En D t n + t * ((D + t) ^ n - (D - t) ^ n)
    nlinarith [mul_le_mul_of_nonneg_left ih hD]

lemma En_sum_le {D p q : ℝ} (hD : 0 ≤ D) (h : p ^ 2 + q ^ 2 = D ^ 2) (n : ℕ) :
    En D p (n + 1) + En D q (n + 1) ≤ (2 * D) ^ (n + 1) + 2 * D ^ (n + 1) := by
  have hp : |p| ≤ D := abs_le_of_sq_le_sq' (by nlinarith [sq_nonneg q]) hD |> fun h => abs_le.2 h
  have hq : |q| ≤ D := abs_le_of_sq_le_sq' (by nlinarith [sq_nonneg p]) hD |> fun h => abs_le.2 h
  induction n with
  --> ⊢ En D p (0 + 1) + En D q (0 + 1) ≤ (2 * D) ^ (0 + 1) + 2 * D ^ (0 + 1)
  | zero => simp [En]; /-> ⊢ D + D + (D + D) ≤ 2 * D + 2 * D -/ linarith
  | succ n ih =>
    --> ih : En D p (n + 1) + En D q (n + 1) ≤ (2 * D) ^ (n + 1) + 2 * D ^ (n + 1)
    --> ⊢ En D p (n + 1 + 1) + En D q (n + 1 + 1) ≤ (2 * D) ^ (n + 1 + 1) + 2 * D ^ (n + 1 + 1)
    have hrec : ∀ t : ℝ, En D t (n + 2) = 2 * D * En D t (n + 1) - (D ^ 2 - t ^ 2) * En D t n := by
      intro t; unfold En; /-> t : ℝ  ⊢ (D + t) ^ (n + 2) + (D - t) ^ (n + 2) = 2 * D * ((D + t) ^ (n + 1) + (D - t) ^ (n + 1)) - (D ^ 2 - t ^ 2) * ((D + t) ^ n + (D - t) ^ n) -/ ring
    have g1 := En_ge hp n
    --> g1 : 2 * D ^ n ≤ En D p n
    have g2 := En_ge hq n
    --> g2 : 2 * D ^ n ≤ En D q n
    have e1 : D ^ 2 - p ^ 2 = q ^ 2 := by linarith
    have e2 : D ^ 2 - q ^ 2 = p ^ 2 := by linarith
    rw [show n + 1 + 1 = n + 2 from rfl, hrec p, hrec q, e1, e2]
    --> ⊢ 2 * D * En D p (n + 1) - q ^ 2 * En D p n + (2 * D * En D q (n + 1) - p ^ 2 * En D q n) ≤ (2 * D) ^ (n + 2) + 2 * D ^ (n + 2)
    have b1 : q ^ 2 * (2 * D ^ n) ≤ q ^ 2 * En D p n := mul_le_mul_of_nonneg_left g1 (sq_nonneg q)
    have b2 : p ^ 2 * (2 * D ^ n) ≤ p ^ 2 * En D q n := mul_le_mul_of_nonneg_left g2 (sq_nonneg p)
    have b3 := mul_le_mul_of_nonneg_left ih (by linarith : 0 ≤ 2 * D)
    --> b3 : 2 * D * (En D p (n + 1) + En D q (n + 1)) ≤ 2 * D * ((2 * D) ^ (n + 1) + 2 * D ^ (n + 1))
    have e3 : q ^ 2 * (2 * D ^ n) + p ^ 2 * (2 * D ^ n) = 2 * D ^ (n + 2) := by
      rw [← add_mul, add_comm, h]; /-> ⊢ D ^ 2 * (2 * D ^ n) = 2 * D ^ (n + 2) -/ ring
    have e4 : 2 * D * ((2 * D) ^ (n + 1) + 2 * D ^ (n + 1)) - 2 * D ^ (n + 2) = (2 * D) ^ (n + 2) + 2 * D ^ (n + 2) := by
      ring
    nlinarith

lemma cosh4_le {s1 s2 s3 s4 m k : ℝ} (hm : s1 ^ 2 + s2 ^ 2 = m ^ 2) (h3 : s3 ^ 2 = m ^ 2 / 2 + s1 * s2)
    (h4 : s4 ^ 2 = m ^ 2 / 2 - s1 * s2) (hk : k ^ 2 = m ^ 2 / 2) :
    Real.cosh s1 + Real.cosh s2 + (Real.cosh s3 + Real.cosh s4) ≤ 1 + Real.cosh m + 2 * Real.cosh k := by
  have a1 := Real.hasSum_cosh s1
  --> a1 : HasSum (fun n => s1 ^ (2 * n) / ↑(2 * n).factorial) (Real.cosh s1)
  have a2 := Real.hasSum_cosh s2
  --> a2 : HasSum (fun n => s2 ^ (2 * n) / ↑(2 * n).factorial) (Real.cosh s2)
  have a3 := Real.hasSum_cosh s3
  --> a3 : HasSum (fun n => s3 ^ (2 * n) / ↑(2 * n).factorial) (Real.cosh s3)
  have a4 := Real.hasSum_cosh s4
  --> a4 : HasSum (fun n => s4 ^ (2 * n) / ↑(2 * n).factorial) (Real.cosh s4)
  have am := Real.hasSum_cosh m
  --> am : HasSum (fun n => m ^ (2 * n) / ↑(2 * n).factorial) (Real.cosh m)
  have ak := Real.hasSum_cosh k
  --> ak : HasSum (fun n => k ^ (2 * n) / ↑(2 * n).factorial) (Real.cosh k)
  have h1 : HasSum (fun n : ℕ => if n = 0 then (1 : ℝ) else 0) 1 := hasSum_ite_eq 0 1
  refine hasSum_le (fun n => ?_) ((a1.add a2).add (a3.add a4)) ((h1.add am).add (ak.mul_left 2))
  --> n : ℕ
  --> ⊢ s1 ^ (2 * n) / ↑(2 * n).factorial + s2 ^ (2 * n) / ↑(2 * n).factorial + (s3 ^ (2 * n) / ↑(2 * n).factorial + s4 ^ (2 * n) / ↑(2 * n).factorial) ≤ (if n = 0 then 1 else 0) + m ^ (2 * n) / ↑(2 * n).factorial + 2 * (k ^ (2 * n) / ↑(2 * n).factorial)
  rcases Nat.eq_zero_or_pos n with h0 | h0
  --> h0 : n = 0
  · subst h0; simp; /-> ⊢ 1 + 1 ≤ 2 -/ norm_num
  --> h0 : n > 0
  · obtain ⟨j, rfl⟩ : ∃ j, n = j + 1 := ⟨n - 1, by omega⟩
    --> ⊢ s1 ^ (2 * (j + 1)) / ↑(2 * (j + 1)).factorial + s2 ^ (2 * (j + 1)) / ↑(2 * (j + 1)).factorial + (s3 ^ (2 * (j + 1)) / ↑(2 * (j + 1)).factorial + s4 ^ (2 * (j + 1)) / ↑(2 * (j + 1)).factorial) ≤ (if j + 1 = 0 then 1 else 0) + m ^ (2 * (j + 1)) / ↑(2 * (j + 1)).factorial + 2 * (k ^ (2 * (j + 1)) / ↑(2 * (j + 1)).factorial)
    rw [if_neg (by omega), zero_add]
    --> ⊢ s1 ^ (2 * (j + 1)) / ↑(2 * (j + 1)).factorial + s2 ^ (2 * (j + 1)) / ↑(2 * (j + 1)).factorial + (s3 ^ (2 * (j + 1)) / ↑(2 * (j + 1)).factorial + s4 ^ (2 * (j + 1)) / ↑(2 * (j + 1)).factorial) ≤ m ^ (2 * (j + 1)) / ↑(2 * (j + 1)).factorial + 2 * (k ^ (2 * (j + 1)) / ↑(2 * (j + 1)).factorial)
    have hf : (0 : ℝ) < ((2 * (j + 1)).factorial : ℝ) := by positivity
    rw [← add_div, ← add_div, ← add_div, ← mul_div_assoc, ← add_div]
    --> ⊢ (s1 ^ (2 * (j + 1)) + s2 ^ (2 * (j + 1)) + (s3 ^ (2 * (j + 1)) + s4 ^ (2 * (j + 1)))) / ↑(2 * (j + 1)).factorial ≤ (m ^ (2 * (j + 1)) + 2 * k ^ (2 * (j + 1))) / ↑(2 * (j + 1)).factorial
    refine div_le_div_of_nonneg_right ?_ hf.le
    --> ⊢ … + … ≤ m ^ (2 * (j + 1)) + 2 * k ^ (2 * (j + 1))
    simp only [pow_mul]
    --> ⊢ (s1 ^ 2) ^ (j + 1) + (s2 ^ 2) ^ (j + 1) + ((s3 ^ 2) ^ (j + 1) + (s4 ^ 2) ^ (j + 1)) ≤ (m ^ 2) ^ (j + 1) + 2 * (k ^ 2) ^ (j + 1)
    set D := m ^ 2 with hD
    --> ⊢ … ≤ D ^ (j + 1) + 2 * (k ^ 2) ^ (j + 1)
    set p := s1 ^ 2 - s2 ^ 2 with hp
    set q := 2 * (s1 * s2) with hq
    have hpq : p ^ 2 + q ^ 2 = D ^ 2 := by rw [hp, hq, ← hm]; /-> ⊢ (s1 ^ 2 - s2 ^ 2) ^ 2 + (2 * (s1 * s2)) ^ 2 = (s1 ^ 2 + s2 ^ 2) ^ 2 -/ ring
    have key := En_sum_le (sq_nonneg m) hpq j
    --> key : En (m ^ 2) p (j + 1) + En (m ^ 2) q (j + 1) ≤ (2 * m ^ 2) ^ (j + 1) + 2 * (m ^ 2) ^ (j + 1)
    have e1 : s1 ^ 2 = (D + p) / 2 := by rw [hp, ← hm]; /-> ⊢ s1 ^ 2 = (s1 ^ 2 + s2 ^ 2 + (s1 ^ 2 - s2 ^ 2)) / 2 -/ ring
    have e2 : s2 ^ 2 = (D - p) / 2 := by rw [hp, ← hm]; /-> ⊢ s2 ^ 2 = (s1 ^ 2 + s2 ^ 2 - (s1 ^ 2 - s2 ^ 2)) / 2 -/ ring
    have e3 : s3 ^ 2 = (D + q) / 2 := by rw [h3, hq]; /-> ⊢ D / 2 + s1 * s2 = (D + 2 * (s1 * s2)) / 2 -/ ring
    have e4 : s4 ^ 2 = (D - q) / 2 := by rw [h4, hq]; /-> ⊢ D / 2 - s1 * s2 = (D - 2 * (s1 * s2)) / 2 -/ ring
    rw [e1, e2, e3, e4, hk]
    --> ⊢ ((D + p) / 2) ^ (j + 1) + ((D - p) / 2) ^ (j + 1) + (((D + q) / 2) ^ (j + 1) + ((D - q) / 2) ^ (j + 1)) ≤ D ^ (j + 1) + 2 * (D / 2) ^ (j + 1)
    simp only [div_pow]
    --> ⊢ (D + p) ^ (j + 1) / 2 ^ (j + 1) + (D - p) ^ (j + 1) / 2 ^ (j + 1) + ((D + q) ^ (j + 1) / 2 ^ (j + 1) + (D - q) ^ (j + 1) / 2 ^ (j + 1)) ≤ D ^ (j + 1) + 2 * (D ^ (j + 1) / 2 ^ (j + 1))
    unfold En at key
    --> key : (m ^ 2 + p) ^ (j + 1) + (m ^ 2 - p) ^ (j + 1) + ((m ^ 2 + q) ^ (j + 1) + (m ^ 2 - q) ^ (j + 1)) ≤ …
    have h2 : (0 : ℝ) < 2 ^ (j + 1) := by positivity
    have e5 : (2 * D) ^ (j + 1) = 2 ^ (j + 1) * D ^ (j + 1) := mul_pow _ _ _
    rw [e5] at key
    --> key : … ≤ 2 ^ (j + 1) * D ^ (j + 1) + 2 * (m ^ 2) ^ (j + 1)
    rw [← add_div, ← add_div, ← add_div, div_le_iff₀ h2]
    --> ⊢ (D + p) ^ (j + 1) + (D - p) ^ (j + 1) + ((D + q) ^ (j + 1) + (D - q) ^ (j + 1)) ≤ (D ^ (j + 1) + 2 * (D ^ (j + 1) / 2 ^ (j + 1))) * 2 ^ (j + 1)
    have e6 : (D ^ (j + 1) + 2 * (D ^ (j + 1) / 2 ^ (j + 1))) * 2 ^ (j + 1)
        = 2 ^ (j + 1) * D ^ (j + 1) + 2 * D ^ (j + 1) := by field_simp
    rw [e6]; /-> ⊢ … ≤ 2 ^ (j + 1) * D ^ (j + 1) + 2 * D ^ (j + 1) -/ linarith

def r45 (u : Space) : Space := (1 / √2 : ℝ) • (u + rot u)

lemma inner_self_rot (u : Space) : inner ℝ u (rot u) = 0 := by
  rw [inner2]; simp [rot]; /-> ⊢ -(u.ofLp 0 * u.ofLp 1) + u.ofLp 1 * u.ofLp 0 = 0 -/ ring

lemma norm_r45 (u : Space) : ‖r45 u‖ = ‖u‖ := by
  have h2 : (0:ℝ) < √2 := by positivity
  have : ‖r45 u‖ ^ 2 = ‖u‖ ^ 2 := by
    unfold r45
    --> ⊢ ‖(1 / √2) • (u + rot u)‖ ^ 2 = ‖u‖ ^ 2
    rw [norm_smul, mul_pow, norm_add_sq_real, inner_self_rot, norm_rot, Real.norm_of_nonneg (by positivity),
      div_pow, Real.sq_sqrt (by norm_num)]
    --> ⊢ 1 ^ 2 / 2 * (‖u‖ ^ 2 + 2 * 0 + ‖u‖ ^ 2) = ‖u‖ ^ 2
    ring
  exact (pow_left_inj₀ (norm_nonneg _) (norm_nonneg _) (by norm_num)).1 this

lemma rot_rot (u : Space) : rot (rot u) = -u := by
  ext k; /-> k : Fin 2  ⊢ (rot (rot u)).ofLp k = (-u).ofLp k -/ fin_cases k <;> simp [rot]

lemma rot_add' (u v : Space) : rot (u + v) = rot u + rot v := by
  ext k; /-> k : Fin 2  ⊢ (rot (u + v)).ofLp k = (rot u + rot v).ofLp k -/ fin_cases k <;> simp [rot] <;> ring

lemma rot_smul' (c : ℝ) (u : Space) : rot (c • u) = c • rot u := by
  ext k; /-> k : Fin 2  ⊢ (rot (c • u)).ofLp k = (c • rot u).ofLp k -/ fin_cases k <;> simp [rot]

lemma rot_r45 (u : Space) : rot (r45 u) = r45 (rot u) := by
  unfold r45; /-> ⊢ rot ((1 / √2) • (u + rot u)) = (1 / √2) • (rot u + rot (rot u)) -/ rw [rot_smul', rot_add']

lemma inner_r45 (A h : Space) : inner ℝ A (r45 h) = (inner ℝ A h + inner ℝ A (rot h)) / √2 := by
  unfold r45; rw [inner_smul_right, inner_add_right]; /-> ⊢ 1 / √2 * (inner ℝ A h + inner ℝ A (rot h)) = (inner ℝ A h + inner ℝ A (rot h)) / √2 -/ ring

lemma inner_rot_r45 (A h : Space) : inner ℝ A (rot (r45 h)) = (inner ℝ A (rot h) - inner ℝ A h) / √2 := by
  rw [rot_r45, inner_r45, rot_rot, inner_neg_right]; /-> ⊢ (inner ℝ A (rot h) + -inner ℝ A h) / √2 = (inner ℝ A (rot h) - inner ℝ A h) / √2 -/ ring

lemma stageA8_tau (A h : Space) (τ : ℝ) :
    (Real.exp (-τ ^ 2 * ‖A + h‖ ^ 2) + Real.exp (-τ ^ 2 * ‖A - h‖ ^ 2)
      + (Real.exp (-τ ^ 2 * ‖A + rot h‖ ^ 2) + Real.exp (-τ ^ 2 * ‖A - rot h‖ ^ 2)))
    + (Real.exp (-τ ^ 2 * ‖A + r45 h‖ ^ 2) + Real.exp (-τ ^ 2 * ‖A - r45 h‖ ^ 2)
      + (Real.exp (-τ ^ 2 * ‖A + rot (r45 h)‖ ^ 2) + Real.exp (-τ ^ 2 * ‖A - rot (r45 h)‖ ^ 2)))
    ≤ (2 * Real.exp (-τ ^ 2 * (√(‖A‖ ^ 2 + ‖h‖ ^ 2)) ^ 2) + Real.exp (-τ ^ 2 * (‖A‖ - ‖h‖) ^ 2)
      + Real.exp (-τ ^ 2 * (‖A‖ + ‖h‖) ^ 2))
      + 2 * (Real.exp (-τ ^ 2 * (√(‖A‖ ^ 2 + ‖h‖ ^ 2 - √2 * ‖A‖ * ‖h‖)) ^ 2)
        + Real.exp (-τ ^ 2 * (√(‖A‖ ^ 2 + ‖h‖ ^ 2 + √2 * ‖A‖ * ‖h‖)) ^ 2)) := by
  have hs2 : (√2 : ℝ) ^ 2 = 2 := Real.sq_sqrt (by norm_num)
  have hs0 : (0:ℝ) < √2 := by positivity
  have hpos1 : 0 ≤ ‖A‖ ^ 2 + ‖h‖ ^ 2 - √2 * ‖A‖ * ‖h‖ := by
    have : √2 ≤ 2 := by nlinarith
    nlinarith [sq_nonneg (‖A‖ - ‖h‖), mul_nonneg (norm_nonneg A) (norm_nonneg h)]
  rw [Real.sq_sqrt (by positivity), Real.sq_sqrt hpos1, Real.sq_sqrt (by positivity)]
  --> ⊢ … ≤ 2 * Real.exp (-τ ^ 2 * (‖A‖ ^ 2 + ‖h‖ ^ 2)) + Real.exp (-τ ^ 2 * (‖A‖ - ‖h‖) ^ 2) + Real.exp (-τ ^ 2 * (‖A‖ + ‖h‖) ^ 2) + 2 * (Real.exp (-τ ^ 2 * …) + Real.exp (-τ ^ 2 * …))
  simp only [norm_add_sq_real, norm_sub_sq_real, norm_rot, norm_r45]
  set Rr := ‖A‖ ^ 2 + ‖h‖ ^ 2 with hR
  set s1 := inner ℝ A h
  set s2 := inner ℝ A (rot h)
  set s3 := inner ℝ A (r45 h) with hs3
  set s4 := inner ℝ A (rot (r45 h)) with hs4
  have f : ∀ s : ℝ, ‖A‖ ^ 2 + 2 * s + ‖h‖ ^ 2 = Rr + 2 * s := fun s => by rw [hR]; /-> s : ℝ  ⊢ ‖A‖ ^ 2 + 2 * s + ‖h‖ ^ 2 = ‖A‖ ^ 2 + ‖h‖ ^ 2 + 2 * s -/ ring
  have g : ∀ s : ℝ, ‖A‖ ^ 2 - 2 * s + ‖h‖ ^ 2 = Rr - 2 * s := fun s => by rw [hR]; /-> s : ℝ  ⊢ ‖A‖ ^ 2 - 2 * s + ‖h‖ ^ 2 = ‖A‖ ^ 2 + ‖h‖ ^ 2 - 2 * s -/ ring
  have e5 : (‖A‖ - ‖h‖) ^ 2 = Rr - 2 * (‖A‖ * ‖h‖) := by rw [hR]; ring
  have e6 : (‖A‖ + ‖h‖) ^ 2 = Rr + 2 * (‖A‖ * ‖h‖) := by rw [hR]; ring
  have e7 : Rr - √2 * ‖A‖ * ‖h‖ = Rr - 2 * (‖A‖ * ‖h‖ / √2) := by
    have : 2 * (‖A‖ * ‖h‖ / √2) = √2 * ‖A‖ * ‖h‖ := by
      field_simp; rw [hs2]; /-> ⊢ 2 * ‖A‖ * ‖h‖ = ‖A‖ * ‖h‖ * 2 -/ ring
    rw [this]
  have e8 : Rr + √2 * ‖A‖ * ‖h‖ = Rr + 2 * (‖A‖ * ‖h‖ / √2) := by
    have : 2 * (‖A‖ * ‖h‖ / √2) = √2 * ‖A‖ * ‖h‖ := by
      field_simp; rw [hs2]; ring
    rw [this]
  rw [f, g, f, g, f, g, f, g, e5, e6, e7, e8, exp_pair, exp_pair, exp_pair, exp_pair]
  have h3 : Real.exp (-τ ^ 2 * (Rr - 2 * (‖A‖ * ‖h‖))) + Real.exp (-τ ^ 2 * (Rr + 2 * (‖A‖ * ‖h‖)))
      = Real.exp (-τ ^ 2 * Rr) * (2 * Real.cosh (2 * τ ^ 2 * (‖A‖ * ‖h‖))) := by
    rw [add_comm, exp_pair]
  have h4 : Real.exp (-τ ^ 2 * (Rr - 2 * (‖A‖ * ‖h‖ / √2))) + Real.exp (-τ ^ 2 * (Rr + 2 * (‖A‖ * ‖h‖ / √2)))
      = Real.exp (-τ ^ 2 * Rr) * (2 * Real.cosh (2 * τ ^ 2 * (‖A‖ * ‖h‖ / √2))) := by
    rw [add_comm, exp_pair]
  have hir := inner_rot A h
  --> hir : inner ℝ A h ^ 2 + inner ℝ A (rot h) ^ 2 = ‖A‖ ^ 2 * ‖h‖ ^ 2  ⊢ (long)
  have i3 : s3 = (s1 + s2) / √2 := inner_r45 A h
  have i4 : s4 = (s2 - s1) / √2 := inner_rot_r45 A h
  have hc := cosh4_le (s1 := 2 * τ ^ 2 * s1) (s2 := 2 * τ ^ 2 * s2) (s3 := 2 * τ ^ 2 * s3) (s4 := 2 * τ ^ 2 * s4)
    (m := 2 * τ ^ 2 * (‖A‖ * ‖h‖)) (k := 2 * τ ^ 2 * (‖A‖ * ‖h‖ / √2))
    (by
      --> ⊢ (2 * τ ^ 2 * s1) ^ 2 + (2 * τ ^ 2 * s2) ^ 2 = (2 * τ ^ 2 * (‖A‖ * ‖h‖)) ^ 2
      calc (2 * τ ^ 2 * s1) ^ 2 + (2 * τ ^ 2 * s2) ^ 2 = (2 * τ ^ 2) ^ 2 * (s1 ^ 2 + s2 ^ 2) := by ring
        _ = _ := by rw [hir]; ring)
    (by
      --> ⊢ (2 * τ ^ 2 * s3) ^ 2 = (2 * τ ^ 2 * (‖A‖ * ‖h‖)) ^ 2 / 2 + 2 * τ ^ 2 * s1 * (2 * τ ^ 2 * s2)
      rw [i3, mul_pow, div_pow, hs2, mul_pow (2 * τ ^ 2) (‖A‖ * ‖h‖), mul_pow ‖A‖ ‖h‖, ← hir]; /-> ⊢ (2 * τ ^ 2) ^ 2 * ((s1 + s2) ^ 2 / 2) = (2 * τ ^ 2) ^ 2 * (inner ℝ A h ^ 2 + inner ℝ A (rot h) ^ 2) / 2 + 2 * τ ^ 2 * s1 * (2 * τ ^ 2 * s2) -/ ring)
    (by
      --> ⊢ (2 * τ ^ 2 * s4) ^ 2 = (2 * τ ^ 2 * (‖A‖ * ‖h‖)) ^ 2 / 2 - 2 * τ ^ 2 * s1 * (2 * τ ^ 2 * s2)
      rw [i4, mul_pow, div_pow, hs2, mul_pow (2 * τ ^ 2) (‖A‖ * ‖h‖), mul_pow ‖A‖ ‖h‖, ← hir]; /-> ⊢ (2 * τ ^ 2) ^ 2 * ((s2 - s1) ^ 2 / 2) = (2 * τ ^ 2) ^ 2 * (inner ℝ A h ^ 2 + inner ℝ A (rot h) ^ 2) / 2 - 2 * τ ^ 2 * s1 * (2 * τ ^ 2 * s2) -/ ring)
    (by
      --> ⊢ (2 * τ ^ 2 * (‖A‖ * ‖h‖ / √2)) ^ 2 = (2 * τ ^ 2 * (‖A‖ * ‖h‖)) ^ 2 / 2
      rw [mul_pow, div_pow, hs2]; /-> ⊢ (2 * τ ^ 2) ^ 2 * ((‖A‖ * ‖h‖) ^ 2 / 2) = (2 * τ ^ 2 * (‖A‖ * ‖h‖)) ^ 2 / 2 -/ ring)
  --> hc : Real.cosh (2 * τ ^ 2 * s1) + Real.cosh (2 * τ ^ 2 * s2) + (Real.cosh (2 * τ ^ 2 * s3) + Real.cosh (2 * τ ^ 2 * s4)) ≤ 1 + Real.cosh (2 * τ ^ 2 * (‖A‖ * ‖h‖)) + 2 * Real.cosh (2 * τ ^ 2 * (‖A‖ * ‖h‖ / √2))
  --> ⊢ (long)
  have hp := Real.exp_pos (-τ ^ 2 * Rr)
  --> hp : 0 < Real.exp (-τ ^ 2 * Rr)  ⊢ (long)
  nlinarith

lemma chi_le {a h : ℝ} (ha : 0 < a) (hh0 : 0 ≤ h) (hh : h < a) :
    1 / √(a ^ 2 + h ^ 2 - √2 * a * h) + 1 / √(a ^ 2 + h ^ 2 + √2 * a * h) ≤ 2 / a * (1 + h ^ 2 / (4 * a ^ 2)) := by
  have hs2 : (√2 : ℝ) ^ 2 = 2 := Real.sq_sqrt (by norm_num)
  have hs0 : (0:ℝ) < √2 := by positivity
  have hs3 : √2 < 2 := by nlinarith
  set p := a ^ 2 + h ^ 2 - √2 * a * h with hp
  --> ⊢ 1 / √p + 1 / √(a ^ 2 + h ^ 2 + √2 * a * h) ≤ 2 / a * (1 + h ^ 2 / (4 * a ^ 2))
  set q := a ^ 2 + h ^ 2 + √2 * a * h with hq
  --> ⊢ 1 / √p + 1 / √q ≤ 2 / a * (1 + h ^ 2 / (4 * a ^ 2))
  have hah : 0 ≤ a * h := by positivity
  have hp0 : 0 < p := by
    rw [hp]; /-> ⊢ 0 < a ^ 2 + h ^ 2 - √2 * a * h -/ nlinarith [sq_nonneg (a - h), mul_pos ha ha]
  have hq0 : 0 < q := by rw [hq]; /-> ⊢ 0 < a ^ 2 + h ^ 2 + √2 * a * h -/ positivity
  have hpq : p * q = a ^ 4 + h ^ 4 := by
    rw [hp, hq]
    --> ⊢ (a ^ 2 + h ^ 2 - √2 * a * h) * (a ^ 2 + h ^ 2 + √2 * a * h) = a ^ 4 + h ^ 4
    have : (a ^ 2 + h ^ 2 - √2 * a * h) * (a ^ 2 + h ^ 2 + √2 * a * h)
        = (a ^ 2 + h ^ 2) ^ 2 - (√2) ^ 2 * (a * h) ^ 2 := by ring
    rw [this, hs2]; /-> ⊢ (a ^ 2 + h ^ 2) ^ 2 - 2 * (a * h) ^ 2 = a ^ 4 + h ^ 4 -/ ring
  have hsp := Real.sqrt_pos.2 hp0
  --> hsp : 0 < √p
  have hsq := Real.sqrt_pos.2 hq0
  --> hsq : 0 < √q
  have e1 : (1 / √p + 1 / √q) ^ 2 = (p + q) / (p * q) + 2 / (√p * √q) := by
    have a1 : √p ^ 2 = p := Real.sq_sqrt hp0.le
    have a2 : √q ^ 2 = q := Real.sq_sqrt hq0.le
    have : (1 / √p + 1 / √q) ^ 2 = 1 / √p ^ 2 + 1 / √q ^ 2 + 2 / (√p * √q) := by field_simp; /-> ⊢ (√q + √p) ^ 2 = √q ^ 2 + √p ^ 2 + √p * √q * 2 -/ ring
    rw [this, a1, a2]; field_simp; /-> ⊢ (q + p) * √p * √q + p * q * 2 = √p * √q * (p + q) + p * q * 2 -/ ring
  have e2 : a ^ 2 ≤ √p * √q := by
    rw [← Real.sqrt_mul hp0.le, hpq]
    --> ⊢ a ^ 2 ≤ √(a ^ 4 + h ^ 4)
    exact Real.le_sqrt_of_sq_le (by nlinarith [sq_nonneg (h ^ 2)])
  have e3 : (p + q) / (p * q) ≤ 2 * (a ^ 2 + h ^ 2) / a ^ 4 := by
    rw [hpq]
    --> ⊢ (p + q) / (a ^ 4 + h ^ 4) ≤ 2 * (a ^ 2 + h ^ 2) / a ^ 4
    have : p + q = 2 * (a ^ 2 + h ^ 2) := by rw [hp, hq]; /-> ⊢ a ^ 2 + h ^ 2 - √2 * a * h + (a ^ 2 + h ^ 2 + √2 * a * h) = 2 * (a ^ 2 + h ^ 2) -/ ring
    rw [this]
    --> ⊢ 2 * (a ^ 2 + h ^ 2) / (a ^ 4 + h ^ 4) ≤ 2 * (a ^ 2 + h ^ 2) / a ^ 4
    exact div_le_div_of_nonneg_left (by positivity) (by positivity) (by nlinarith [sq_nonneg (h ^ 2)])
  have e4 : 2 / (√p * √q) ≤ 2 / a ^ 2 := div_le_div_of_nonneg_left (by norm_num) (by positivity) e2
  have e5 : (1 / √p + 1 / √q) ^ 2 ≤ (2 / a * (1 + h ^ 2 / (4 * a ^ 2))) ^ 2 := by
    rw [e1]
    --> ⊢ (p + q) / (p * q) + 2 / (√p * √q) ≤ (2 / a * (1 + h ^ 2 / (4 * a ^ 2))) ^ 2
    have : 2 * (a ^ 2 + h ^ 2) / a ^ 4 + 2 / a ^ 2 ≤ (2 / a * (1 + h ^ 2 / (4 * a ^ 2))) ^ 2 := by
      have e6 : (2 / a * (1 + h ^ 2 / (4 * a ^ 2))) ^ 2 - (2 * (a ^ 2 + h ^ 2) / a ^ 4 + 2 / a ^ 2)
          = h ^ 4 / (4 * a ^ 6) := by field_simp; /-> ⊢ 2 * (2 * (a ^ 2 * 4 + h ^ 2) ^ 2 - a ^ 2 * 4 ^ 2 * (a ^ 2 + h ^ 2 + a ^ 2)) = h ^ 4 * 4 -/ ring
      have : 0 ≤ h ^ 4 / (4 * a ^ 6) := by positivity
      linarith
    linarith
  exact abs_le_of_sq_le_sq' e5 (by positivity) |>.2

lemma poly_g {x : ℝ} (hx0 : 0 ≤ x) (hx1 : x ≤ 0.55) :
    2 * (1 + x) * (1 - x ^ 2 + x ^ 4) + 2 * (1 - x ^ 2 / 2 + 3 * x ^ 4 / 8)
      ≤ 4 * (1 + x / 4 - 0.35 * x ^ 2) ^ 2 := by
  have b1 : x ^ 2 ≤ 0.55 * x := by
    have := mul_le_mul_of_nonneg_right hx1 hx0
    --> this : x * x ≤ 0.55 * x
    calc x ^ 2 = x * x := by ring
      _ ≤ _ := this
  have b2 : x ^ 3 ≤ 0.3025 * x := by
    have h1 : x ^ 3 = x ^ 2 * x := by ring
    have h2 : x ^ 2 * x ≤ 0.55 * x * x := mul_le_mul_of_nonneg_right b1 hx0
    have h3 : 0.55 * x * x = 0.55 * x ^ 2 := by ring
    linarith
  have g : 0 ≤ 0.45 + 1.3 * x - 2.26 * x ^ 2 - 2 * x ^ 3 := by linarith
  have e : 4 * (1 + x / 4 - 0.35 * x ^ 2) ^ 2 - (2 * (1 + x) * (1 - x ^ 2 + x ^ 4) + 2 * (1 - x ^ 2 / 2 + 3 * x ^ 4 / 8))
      = x ^ 2 * (0.45 + 1.3 * x - 2.26 * x ^ 2 - 2 * x ^ 3) := by ring
  have := mul_nonneg (sq_nonneg x) g
  --> this : 0 ≤ x ^ 2 * (0.45 + 1.3 * x - 2.26 * x ^ 2 - 2 * x ^ 3)
  linarith

def chiE (a h : ℝ) : ℝ := 1 / √(a ^ 2 + h ^ 2 - √2 * a * h) + 1 / √(a ^ 2 + h ^ 2 + √2 * a * h)

lemma chi_le2 {a h : ℝ} (ha : 0 < a) (hh0 : 0 ≤ h) (hx : h ^ 2 ≤ 0.55 * a ^ 2) :
    chiE a h ≤ 2 / a * (1 + h ^ 2 / (4 * a ^ 2) - 0.35 * h ^ 4 / a ^ 4) := by
  unfold chiE
  --> ⊢ 1 / √(a ^ 2 + h ^ 2 - √2 * a * h) + 1 / √(a ^ 2 + h ^ 2 + √2 * a * h) ≤ …
  have hs2 : (√2 : ℝ) ^ 2 = 2 := Real.sq_sqrt (by norm_num)
  have hs0 : (0:ℝ) < √2 := by positivity
  have hs3 : √2 < 2 := by nlinarith
  set p := a ^ 2 + h ^ 2 - √2 * a * h with hp
  --> ⊢ 1 / √p + 1 / √(a ^ 2 + h ^ 2 + √2 * a * h) ≤ 2 / a * (1 + h ^ 2 / (4 * a ^ 2) - 0.35 * h ^ 4 / a ^ 4)
  set q := a ^ 2 + h ^ 2 + √2 * a * h with hq
  --> ⊢ 1 / √p + 1 / √q ≤ 2 / a * (1 + h ^ 2 / (4 * a ^ 2) - 0.35 * h ^ 4 / a ^ 4)
  have hah : 0 ≤ a * h := by positivity
  have hp0 : 0 < p := by
    rw [hp]; nlinarith [sq_nonneg (a - h), mul_pos ha ha]
  have hq0 : 0 < q := by rw [hq]; positivity
  have hpq : p * q = (a ^ 2) ^ 2 + h ^ 4 := by
    rw [hp, hq]
    --> ⊢ (a ^ 2 + h ^ 2 - √2 * a * h) * (a ^ 2 + h ^ 2 + √2 * a * h) = (a ^ 2) ^ 2 + h ^ 4
    have : (a ^ 2 + h ^ 2 - √2 * a * h) * (a ^ 2 + h ^ 2 + √2 * a * h)
        = (a ^ 2 + h ^ 2) ^ 2 - (√2) ^ 2 * (a * h) ^ 2 := by ring
    rw [this, hs2]; /-> ⊢ (a ^ 2 + h ^ 2) ^ 2 - 2 * (a * h) ^ 2 = (a ^ 2) ^ 2 + h ^ 4 -/ ring
  have hsp := Real.sqrt_pos.2 hp0
  --> hsp : 0 < √p
  have hsq := Real.sqrt_pos.2 hq0
  --> hsq : 0 < √q
  have e1 : (1 / √p + 1 / √q) ^ 2 = (p + q) / (p * q) + 2 * (1 / √(p * q)) := by
    have a1 : √p ^ 2 = p := Real.sq_sqrt hp0.le
    have a2 : √q ^ 2 = q := Real.sq_sqrt hq0.le
    rw [Real.sqrt_mul hp0.le]
    --> ⊢ (1 / √p + 1 / √q) ^ 2 = (p + q) / (p * q) + 2 * (1 / (√p * √q))
    have : (1 / √p + 1 / √q) ^ 2 = 1 / √p ^ 2 + 1 / √q ^ 2 + 2 * (1 / (√p * √q)) := by field_simp; ring
    rw [this, a1, a2]; field_simp; ring
  set x := h ^ 2 / a ^ 2 with hxd
  have hx0 : 0 ≤ x := by positivity
  have hx1 : x ≤ 0.55 := by rw [hxd, div_le_iff₀ (by positivity)]; /-> ⊢ h ^ 2 ≤ 0.55 * a ^ 2 -/ exact hx
  have hh2 : h ^ 2 = x * a ^ 2 := by rw [hxd]; /-> ⊢ h ^ 2 = h ^ 2 / a ^ 2 * a ^ 2 -/ field_simp
  have hh4 : h ^ 4 = x ^ 2 * a ^ 4 := by
    have : h ^ 4 = (h ^ 2) ^ 2 := by ring
    rw [this, hh2]; /-> ⊢ (x * a ^ 2) ^ 2 = x ^ 2 * a ^ 4 -/ ring
  have e2 := inv_sqrt_le (a := a ^ 2) (w := h ^ 4) (by positivity) (by positivity)
  --> e2 : 1 / √((a ^ 2) ^ 2 + h ^ 4) ≤ 1 / a ^ 2 * (1 - h ^ 4 / (2 * (a ^ 2) ^ 2) + 3 * (h ^ 4) ^ 2 / (8 * (a ^ 2) ^ 4))
  have e2' : 1 / √(p * q) ≤ 1 / a ^ 2 * (1 - x ^ 2 / 2 + 3 * x ^ 4 / 8) := by
    rw [hpq]
    --> ⊢ 1 / √((a ^ 2) ^ 2 + h ^ 4) ≤ 1 / a ^ 2 * (1 - x ^ 2 / 2 + 3 * x ^ 4 / 8)
    refine e2.trans (le_of_eq ?_)
    --> ⊢ 1 / a ^ 2 * (1 - h ^ 4 / (2 * (a ^ 2) ^ 2) + 3 * (h ^ 4) ^ 2 / (8 * (a ^ 2) ^ 4)) = …
    rw [hh4]; /-> ⊢ 1 / a ^ 2 * (1 - x ^ 2 * a ^ 4 / (2 * (a ^ 2) ^ 2) + 3 * (x ^ 2 * a ^ 4) ^ 2 / (8 * (a ^ 2) ^ 4)) = … -/ field_simp
  have e3 : (p + q) / (p * q) ≤ 1 / a ^ 2 * (2 * (1 + x) * (1 - x ^ 2 + x ^ 4)) := by
    have h1 : p + q = 2 * (1 + x) * a ^ 2 := by rw [hp, hq, hh2]; /-> ⊢ a ^ 2 + x * a ^ 2 - √2 * a * h + (a ^ 2 + x * a ^ 2 + √2 * a * h) = 2 * (1 + x) * a ^ 2 -/ ring
    have h2 : p * q = a ^ 4 * (1 + x ^ 2) := by rw [hpq, hh4]; /-> ⊢ (a ^ 2) ^ 2 + x ^ 2 * a ^ 4 = a ^ 4 * (1 + x ^ 2) -/ ring
    rw [h1, h2, div_le_iff₀ (by positivity)]
    --> ⊢ 2 * (1 + x) * a ^ 2 ≤ 1 / a ^ 2 * (2 * (1 + x) * (1 - x ^ 2 + x ^ 4)) * (a ^ 4 * (1 + x ^ 2))
    have h3 : 1 ≤ (1 - x ^ 2 + x ^ 4) * (1 + x ^ 2) := by nlinarith [sq_nonneg (x ^ 3)]
    have h4 : 1 / a ^ 2 * (2 * (1 + x) * (1 - x ^ 2 + x ^ 4)) * (a ^ 4 * (1 + x ^ 2))
        = 2 * (1 + x) * a ^ 2 * ((1 - x ^ 2 + x ^ 4) * (1 + x ^ 2)) := by field_simp
    rw [h4]
    --> ⊢ 2 * (1 + x) * a ^ 2 ≤ 2 * (1 + x) * a ^ 2 * ((1 - x ^ 2 + x ^ 4) * (1 + x ^ 2))
    have h5 : 0 ≤ 2 * (1 + x) * a ^ 2 := by positivity
    nlinarith
  have eR : 2 / a * (1 + h ^ 2 / (4 * a ^ 2) - 0.35 * h ^ 4 / a ^ 4) = 2 / a * (1 + x / 4 - 0.35 * x ^ 2) := by
    rw [hh4, hh2]; /-> ⊢ 2 / a * (1 + x * a ^ 2 / (4 * a ^ 2) - 0.35 * (x ^ 2 * a ^ 4) / a ^ 4) = 2 / a * (1 + x / 4 - 0.35 * x ^ 2) -/ field_simp
  rw [eR]
  --> ⊢ 1 / √p + 1 / √q ≤ 2 / a * (1 + x / 4 - 0.35 * x ^ 2)
  have hRpos : 0 ≤ 2 / a * (1 + x / 4 - 0.35 * x ^ 2) := by
    have : 0 ≤ 1 + x / 4 - 0.35 * x ^ 2 := by nlinarith
    positivity
  have e5 : (1 / √p + 1 / √q) ^ 2 ≤ (2 / a * (1 + x / 4 - 0.35 * x ^ 2)) ^ 2 := by
    rw [e1]
    --> ⊢ (p + q) / (p * q) + 2 * (1 / √(p * q)) ≤ (2 / a * (1 + x / 4 - 0.35 * x ^ 2)) ^ 2
    have e6 : (2 / a * (1 + x / 4 - 0.35 * x ^ 2)) ^ 2 = 1 / a ^ 2 * (4 * (1 + x / 4 - 0.35 * x ^ 2) ^ 2) := by
      field_simp; /-> ⊢ 2 ^ 2 * (4 + x - x ^ 2 * 4 * 0.35) ^ 2 = 4 * (4 + x - x ^ 2 * 4 * 0.35) ^ 2 -/ ring
    rw [e6]
    --> ⊢ (p + q) / (p * q) + 2 * (1 / √(p * q)) ≤ 1 / a ^ 2 * (4 * (1 + x / 4 - 0.35 * x ^ 2) ^ 2)
    have e7 := poly_g hx0 hx1
    --> e7 : 2 * (1 + x) * (1 - x ^ 2 + x ^ 4) + 2 * (1 - x ^ 2 / 2 + 3 * x ^ 4 / 8) ≤ 4 * (1 + x / 4 - 0.35 * x ^ 2) ^ 2
    have e8 := mul_le_mul_of_nonneg_left e7 (by positivity : 0 ≤ 1 / a ^ 2)
    --> e8 : 1 / a ^ 2 * (2 * (1 + x) * (1 - x ^ 2 + x ^ 4) + 2 * (1 - x ^ 2 / 2 + 3 * x ^ 4 / 8)) ≤ 1 / a ^ 2 * (4 * (1 + x / 4 - 0.35 * x ^ 2) ^ 2)
    have e9 := mul_le_mul_of_nonneg_left e2' (by norm_num : (0:ℝ) ≤ 2)
    --> e9 : 2 * (1 / √(p * q)) ≤ 2 * (1 / a ^ 2 * (1 - x ^ 2 / 2 + 3 * x ^ 4 / 8))
    rw [mul_add] at e8
    --> e8 : 1 / a ^ 2 * (2 * (1 + x) * (1 - x ^ 2 + x ^ 4)) + 1 / a ^ 2 * (2 * (1 - x ^ 2 / 2 + 3 * x ^ 4 / 8)) ≤ …
    have e10 : 1 / a ^ 2 * (2 * (1 - x ^ 2 / 2 + 3 * x ^ 4 / 8)) = 2 * (1 / a ^ 2 * (1 - x ^ 2 / 2 + 3 * x ^ 4 / 8)) := by
      ring
    linarith
  exact abs_le_of_sq_le_sq' e5 hRpos |>.2

/-- the bound on the diagonal directions holds with the constant `κ` up to the radius `H` -/
def ChiOK (a κ H : ℝ) : Prop :=
  ∀ h : ℝ, 0 ≤ h → h ≤ H → h < a → chiE a h ≤ 2 / a * (1 + h ^ 2 / (4 * a ^ 2) - κ * h ^ 4 / a ^ 4)

lemma ChiOK_zero {a : ℝ} (ha : 0 < a) (H : ℝ) : ChiOK a 0 H := by
  intro h h0 _ hlt
  --> h : ℝ;  h0 : 0 ≤ h;  a✝ : h ≤ H;  hlt : h < a
  --> ⊢ chiE a h ≤ 2 / a * (1 + h ^ 2 / (4 * a ^ 2) - 0 * h ^ 4 / a ^ 4)
  have := chi_le ha h0 hlt
  --> this : 1 / √(a ^ 2 + h ^ 2 - √2 * a * h) + 1 / √(a ^ 2 + h ^ 2 + √2 * a * h) ≤ 2 / a * (1 + h ^ 2 / (4 * a ^ 2))
  unfold chiE
  --> ⊢ 1 / √(a ^ 2 + h ^ 2 - √2 * a * h) + 1 / √(a ^ 2 + h ^ 2 + √2 * a * h) ≤ …
  simpa using this

lemma ChiOK_k {a H : ℝ} (ha : 0 < a) (hH : H ^ 2 ≤ 0.55 * a ^ 2) : ChiOK a 0.35 H := by
  intro h h0 hle _
  --> h : ℝ;  h0 : 0 ≤ h;  hle : h ≤ H;  a✝ : h < a
  --> ⊢ chiE a h ≤ 2 / a * (1 + h ^ 2 / (4 * a ^ 2) - 0.35 * h ^ 4 / a ^ 4)
  exact chi_le2 ha h0 ((pow_le_pow_left₀ h0 hle 2).trans hH)

def f8 (A h : Space) : ℝ :=
  (1 / ‖A + h‖ + 1 / ‖A - h‖ + (1 / ‖A + rot h‖ + 1 / ‖A - rot h‖))
    + (1 / ‖A + r45 h‖ + 1 / ‖A - r45 h‖ + (1 / ‖A + rot (r45 h)‖ + 1 / ‖A - rot (r45 h)‖))

lemma stageA8 (A h : Space) (hh : ‖h‖ < ‖A‖) {κ : ℝ}
    (hchi : chiE ‖A‖ ‖h‖ ≤ 2 / ‖A‖ * (1 + ‖h‖ ^ 2 / (4 * ‖A‖ ^ 2) - κ * ‖h‖ ^ 4 / ‖A‖ ^ 4)) :
    f8 A h ≤ Lam ‖A‖ (‖h‖ ^ 2) + 4 / ‖A‖ * (1 + ‖h‖ ^ 2 / (4 * ‖A‖ ^ 2) - κ * ‖h‖ ^ 4 / ‖A‖ ^ 4) := by
  have ha : 0 < ‖A‖ := lt_of_le_of_lt (norm_nonneg _) hh
  have pp : ∀ w : Space, ‖w‖ = ‖h‖ → 0 < ‖A + w‖ ∧ 0 < ‖A - w‖ := by
    intro w hw
    --> w : Space;  hw : ‖w‖ = ‖h‖
    constructor
    --> ⊢ 0 < ‖A + w‖
    · have := norm_sub_norm_le A (-w); rw [norm_neg, sub_neg_eq_add, hw] at this; /-> this : ‖A‖ - ‖h‖ ≤ ‖A + w‖ -/ linarith
    --> ⊢ 0 < ‖A - w‖
    · have := norm_sub_norm_le A w; rw [hw] at this; /-> this : ‖A‖ - ‖h‖ ≤ ‖A - w‖ -/ linarith
  obtain ⟨p1, p2⟩ := pp h rfl
  --> p1 : 0 < ‖A + h‖;  p2 : 0 < ‖A - h‖
  obtain ⟨p3, p4⟩ := pp (rot h) (norm_rot h)
  --> p3 : 0 < ‖A + rot h‖;  p4 : 0 < ‖A - rot h‖
  obtain ⟨p5, p6⟩ := pp (r45 h) (norm_r45 h)
  --> p5 : 0 < ‖A + r45 h‖;  p6 : 0 < ‖A - r45 h‖
  obtain ⟨p7, p8⟩ := pp (rot (r45 h)) (by rw [norm_rot, norm_r45])
  --> p7 : 0 < ‖A + rot (r45 h)‖;  p8 : 0 < ‖A - rot (r45 h)‖
  have hs2 : (√2 : ℝ) ^ 2 = 2 := Real.sq_sqrt (by norm_num)
  have hs0 : (0:ℝ) < √2 := by positivity
  have hs3 : √2 < 2 := by nlinarith
  have q9 : 0 < √(‖A‖ ^ 2 + ‖h‖ ^ 2) := by positivity
  have q10 : 0 < ‖A‖ - ‖h‖ := by linarith
  have q11 : 0 < ‖A‖ + ‖h‖ := by positivity
  have q12 : 0 < √(‖A‖ ^ 2 + ‖h‖ ^ 2 - √2 * ‖A‖ * ‖h‖) := by
    apply Real.sqrt_pos.2
    --> ⊢ 0 < ‖A‖ ^ 2 + ‖h‖ ^ 2 - √2 * ‖A‖ * ‖h‖
    nlinarith [sq_nonneg (‖A‖ - ‖h‖), mul_pos ha ha, mul_nonneg ha.le (norm_nonneg h)]
  have q13 : 0 < √(‖A‖ ^ 2 + ‖h‖ ^ 2 + √2 * ‖A‖ * ‖h‖) := by positivity
  have I : ∀ {d : ℝ}, 0 < d → IntegrableOn (fun τ : ℝ => Real.exp (-τ ^ 2 * d ^ 2)) (Ioi (0:ℝ)) :=
    fun hd => (exp_int hd).integrableOn
  have key := integral_mono
    ((((I p1).add (I p2)).add ((I p3).add (I p4))).add (((I p5).add (I p6)).add ((I p7).add (I p8))))
    (((((I q9).const_mul 2).add (I q10)).add (I q11)).add (((I q12).add (I q13)).const_mul 2))
    (fun τ => stageA8_tau A h τ)
  rw [integral_add' (((I p1).add (I p2)).add ((I p3).add (I p4))) (((I p5).add (I p6)).add ((I p7).add (I p8))),
    integral_add' ((I p1).add (I p2)) ((I p3).add (I p4)), integral_add' ((I p5).add (I p6)) ((I p7).add (I p8)),
    integral_add' (I p1) (I p2), integral_add' (I p3) (I p4), integral_add' (I p5) (I p6), integral_add' (I p7) (I p8),
    integral_add' ((((I q9).const_mul 2).add (I q10)).add (I q11)) (((I q12).add (I q13)).const_mul 2),
    integral_add' (((I q9).const_mul 2).add (I q10)) (I q11), integral_add' ((I q9).const_mul 2) (I q10),
    integral_const_mul, integral_const_mul, integral_add' (I q12) (I q13)] at key
  have key2 := mul_le_mul_of_nonneg_left key c0_pos.le
  have G : ∀ {d : ℝ}, 0 < d → c0 * ∫ τ in Ioi (0:ℝ), Real.exp (-τ ^ 2 * d ^ 2) = 1 / d := fun hd => coul_gauss hd
  unfold chiE at hchi
  --> hchi : 1 / √(‖A‖ ^ 2 + ‖h‖ ^ 2 - √2 * ‖A‖ * ‖h‖) + 1 / √(‖A‖ ^ 2 + ‖h‖ ^ 2 + √2 * ‖A‖ * ‖h‖) ≤ …
  have hLam : Lam ‖A‖ (‖h‖ ^ 2) = 2 * (1 / √(‖A‖ ^ 2 + ‖h‖ ^ 2)) + 1 / (‖A‖ - ‖h‖) + 1 / (‖A‖ + ‖h‖) := by
    unfold Lam
    --> ⊢ 2 / √(‖A‖ ^ 2 + ‖h‖ ^ 2) + 2 * ‖A‖ / (‖A‖ ^ 2 - ‖h‖ ^ 2) = …
    have p8' : ‖A‖ ^ 2 - ‖h‖ ^ 2 ≠ 0 := by
      have : ‖A‖ ^ 2 - ‖h‖ ^ 2 = (‖A‖ - ‖h‖) * (‖A‖ + ‖h‖) := by ring
      rw [this]; positivity
    rw [add_assoc]; congr 1
    --> ⊢ 2 / √(‖A‖ ^ 2 + ‖h‖ ^ 2) = 2 * (1 / √(‖A‖ ^ 2 + ‖h‖ ^ 2))
    · ring
    --> ⊢ 2 * ‖A‖ / (‖A‖ ^ 2 - ‖h‖ ^ 2) = 1 / (‖A‖ - ‖h‖) + 1 / (‖A‖ + ‖h‖)
    · field_simp; /-> ⊢ 2 * ‖A‖ * (‖A‖ - ‖h‖) * (‖A‖ + ‖h‖) = (‖A‖ ^ 2 - ‖h‖ ^ 2) * (‖A‖ + ‖h‖ + (‖A‖ - ‖h‖)) -/ ring
  unfold f8
  --> ⊢ 1 / ‖A + h‖ + 1 / ‖A - h‖ + (1 / ‖A + rot h‖ + 1 / ‖A - rot h‖) + (1 / ‖A + r45 h‖ + 1 / ‖A - r45 h‖ + (1 / ‖A + rot (r45 h)‖ + 1 / ‖A - rot (r45 h)‖)) ≤ …
  rw [hLam, ← G p1, ← G p2, ← G p3, ← G p4, ← G p5, ← G p6, ← G p7, ← G p8, ← G q9, ← G q10, ← G q11]
  rw [← G q12, ← G q13] at hchi
  --> hchi : (c0 * ∫ (τ : ℝ) in Ioi 0, Real.exp (-τ ^ 2 * … ^ 2)) + c0 * ∫ (τ : ℝ) in Ioi 0, Real.exp (-τ ^ 2 * … ^ 2) ≤ …
  --> ⊢ (long)
  have e : 4 / ‖A‖ * (1 + ‖h‖ ^ 2 / (4 * ‖A‖ ^ 2) - κ * ‖h‖ ^ 4 / ‖A‖ ^ 4)
      = 2 * (2 / ‖A‖ * (1 + ‖h‖ ^ 2 / (4 * ‖A‖ ^ 2) - κ * ‖h‖ ^ 4 / ‖A‖ ^ 4)) := by ring
  rw [e]
  nlinarith

end

-- ==== H1 ====
open MeasureTheory Set

noncomputable section

def ann (Δ : ℝ) (k : ℕ) : Set Space := {u | k * Δ ≤ ‖u‖ ∧ ‖u‖ < (k + 1) * Δ}

def areaK (Δ : ℝ) (k : ℕ) : ℝ := Real.pi * (((k + 1) * Δ) ^ 2 - (k * Δ) ^ 2)

lemma vol_ball (r : ℝ) (hr : 0 ≤ r) : volume.real (Metric.ball (0 : Space) r) = Real.pi * r ^ 2 := by
  unfold Measure.real
  --> ⊢ (volume (Metric.ball 0 r)).toReal = Real.pi * r ^ 2
  rw [EuclideanSpace.volume_ball_fin_two, ENNReal.toReal_mul, ENNReal.toReal_pow,
    ENNReal.toReal_ofReal hr, ENNReal.toReal_ofReal Real.pi_pos.le]
  --> ⊢ r ^ 2 * Real.pi = Real.pi * r ^ 2
  ring

lemma ann_eq (Δ : ℝ) (k : ℕ) : ann Δ k = Metric.ball (0 : Space) ((k + 1) * Δ) \ Metric.ball 0 (k * Δ) := by
  ext u; /-> u : Space  ⊢ u ∈ ann Δ k ↔ u ∈ Metric.ball 0 ((↑k + 1) * Δ) \ Metric.ball 0 (↑k * Δ) -/ simp [ann, and_comm]

lemma ann_meas (Δ : ℝ) (k : ℕ) : MeasurableSet (ann Δ k) := by
  rw [ann_eq]; /-> ⊢ MeasurableSet (Metric.ball 0 ((↑k + 1) * Δ) \ Metric.ball 0 (↑k * Δ)) -/ exact measurableSet_ball.diff measurableSet_ball

lemma vol_ann {Δ : ℝ} (hΔ : 0 < Δ) (k : ℕ) : volume.real (ann Δ k) = areaK Δ k := by
  rw [ann_eq, measureReal_diff (Metric.ball_subset_ball (by nlinarith)) measurableSet_ball,
    vol_ball _ (by positivity), vol_ball _ (by positivity)]
  --> ⊢ Real.pi * ((↑k + 1) * Δ) ^ 2 - Real.pi * (↑k * Δ) ^ 2 = areaK Δ k
  unfold areaK; /-> ⊢ Real.pi * ((↑k + 1) * Δ) ^ 2 - Real.pi * (↑k * Δ) ^ 2 = Real.pi * (((↑k + 1) * Δ) ^ 2 - (↑k * Δ) ^ 2) -/ ring

lemma ann_fin (Δ : ℝ) (k : ℕ) : volume (ann Δ k) ≠ ⊤ := by
  rw [ann_eq]
  --> ⊢ volume (Metric.ball 0 ((↑k + 1) * Δ) \ Metric.ball 0 (↑k * Δ)) ≠ ⊤
  exact (measure_lt_top_of_subset diff_subset (measure_ball_lt_top (μ := volume)).ne).ne

lemma areaK_nonneg {Δ : ℝ} (hΔ : 0 < Δ) (k : ℕ) : 0 ≤ areaK Δ k := by
  rw [← vol_ann hΔ]; /-> ⊢ 0 ≤ volume.real (ann Δ k) -/ exact measureReal_nonneg

lemma exists_ann {Δ : ℝ} (hΔ : 0 < Δ) (K : ℕ) (u : Space) (hu : ‖u‖ < K * Δ) : ∃ k < K, u ∈ ann Δ k := by
  refine ⟨⌊‖u‖ / Δ⌋₊, ?_, ?_, ?_⟩
  --> ⊢ ⌊‖u‖ / Δ⌋₊ < K
  · rw [Nat.floor_lt (by positivity), div_lt_iff₀ hΔ]; /-> ⊢ ‖u‖ < ↑K * Δ -/ exact hu
  --> ⊢ ↑⌊‖u‖ / Δ⌋₊ * Δ ≤ ‖u‖
  · have := Nat.floor_le (a := ‖u‖ / Δ) (by positivity)
    --> this : ↑⌊‖u‖ / Δ⌋₊ ≤ ‖u‖ / Δ
    rwa [le_div_iff₀ hΔ] at this
  --> ⊢ ‖u‖ < (↑⌊‖u‖ / Δ⌋₊ + 1) * Δ
  · have := Nat.lt_floor_add_one (‖u‖ / Δ)
    --> this : ‖u‖ / Δ < ↑⌊‖u‖ / Δ⌋₊ + 1
    rwa [div_lt_iff₀ hΔ] at this

lemma ann_unique {Δ : ℝ} (hΔ : 0 < Δ) {k l : ℕ} {u : Space} (h1 : u ∈ ann Δ k) (h2 : u ∈ ann Δ l) : k = l := by
  obtain ⟨a1, a2⟩ := h1
  --> a1 : ↑k * Δ ≤ ‖u‖;  a2 : ‖u‖ < (↑k + 1) * Δ
  obtain ⟨b1, b2⟩ := h2
  --> b1 : ↑l * Δ ≤ ‖u‖;  b2 : ‖u‖ < (↑l + 1) * Δ
  have c1 : (k : ℝ) < l + 1 := by
    by_contra h; rw [not_lt] at h
    --> h : ↑l + 1 ≤ ↑k  ⊢ False
    nlinarith
  have c2 : (l : ℝ) < k + 1 := by
    by_contra h; rw [not_lt] at h
    --> h : ↑k + 1 ≤ ↑l  ⊢ False
    nlinarith
  have c1' : k < l + 1 := by exact_mod_cast c1
  have c2' : l < k + 1 := by exact_mod_cast c2
  omega

def ind (Δ : ℝ) (k : ℕ) (u : Space) : ℝ := (ann Δ k).indicator (fun _ => (1 : ℝ)) u

lemma ind_nonneg (Δ : ℝ) (k : ℕ) (u : Space) : 0 ≤ ind Δ k u :=
  Set.indicator_nonneg (fun _ _ => zero_le_one) u

lemma ind_of_mem {Δ : ℝ} {k : ℕ} {u : Space} (h : u ∈ ann Δ k) : ind Δ k u = 1 :=
  Set.indicator_of_mem h _

lemma ind_int (Δ : ℝ) (k : ℕ) : Integrable (ind Δ k) :=
  (integrable_indicator_iff (ann_meas Δ k)).2 (integrableOn_const (ann_fin Δ k))

lemma int_ind {Δ : ℝ} (hΔ : 0 < Δ) (k : ℕ) : ∫ u, ind Δ k u = areaK Δ k := by
  unfold ind
  --> ⊢ ∫ (u : Space), (ann Δ k).indicator (fun x => 1) u = areaK Δ k
  rw [integral_indicator (ann_meas Δ k), setIntegral_const, vol_ann hΔ]; /-> ⊢ areaK Δ k • 1 = areaK Δ k -/ simp

lemma ann_upper {Δ : ℝ} (hΔ : 0 < Δ) (K : ℕ) (g : Space → ℝ) (hg0 : ∀ u, 0 ≤ g u) (γs : ℕ → ℝ)
    (hγ0 : ∀ k, 0 ≤ γs k) (h : ∀ k < K, ∀ u ∈ ann Δ k, g u ≤ γs k) (hout : ∀ u, K * Δ ≤ ‖u‖ → g u = 0) :
    ∫ u, g u ≤ ∑ k ∈ Finset.range K, γs k * areaK Δ k := by
  have hS : Integrable (fun u => ∑ k ∈ Finset.range K, γs k * ind Δ k u) :=
    integrable_finset_sum _ (fun k _ => (ind_int Δ k).const_mul _)
  calc ∫ u, g u ≤ ∫ u, ∑ k ∈ Finset.range K, γs k * ind Δ k u := by
        refine integral_mono_of_nonneg (Filter.Eventually.of_forall hg0) hS
          (Filter.Eventually.of_forall (fun u => ?_))
        --> u : Space  ⊢ g u ≤ (fun u => ∑ k ∈ Finset.range K, γs k * ind Δ k u) u
        have hnn : ∀ k ∈ Finset.range K, 0 ≤ γs k * ind Δ k u :=
          fun k _ => mul_nonneg (hγ0 k) (ind_nonneg _ _ _)
        by_cases hu : ‖u‖ < K * Δ
        --> hu : ‖u‖ < ↑K * Δ
        · obtain ⟨k, hk, hm⟩ := exists_ann hΔ K u hu
          --> k : ℕ;  hk : k < K;  hm : u ∈ ann Δ k
          calc g u ≤ γs k * ind Δ k u := by rw [ind_of_mem hm, mul_one]; /-> ⊢ g u ≤ γs k -/ exact h k hk u hm
            _ ≤ _ := Finset.single_le_sum hnn (Finset.mem_range.2 hk)
        --> hu : ¬‖u‖ < ↑K * Δ
        · rw [hout u (not_lt.1 hu)]; /-> ⊢ 0 ≤ (fun u => ∑ k ∈ Finset.range K, γs k * ind Δ k u) u -/ exact Finset.sum_nonneg hnn
    _ = _ := by
        rw [integral_finset_sum _ (fun k _ => (ind_int Δ k).const_mul _)]
        --> ⊢ ∑ i ∈ Finset.range K, ∫ (a : Space), γs i * ind Δ i a = ∑ k ∈ Finset.range K, γs k * areaK Δ k
        exact Finset.sum_congr rfl (fun k _ => by rw [integral_const_mul, int_ind hΔ])

lemma ann_lower {Δ : ℝ} (hΔ : 0 < Δ) (K : ℕ) (g : Space → ℝ) (hg0 : ∀ u, 0 ≤ g u) (hgi : Integrable g)
    (γs : ℕ → ℝ) (h : ∀ k < K, ∀ u ∈ ann Δ k, γs k ≤ g u) :
    ∑ k ∈ Finset.range K, γs k * areaK Δ k ≤ ∫ u, g u := by
  have hS : Integrable (fun u => ∑ k ∈ Finset.range K, γs k * ind Δ k u) :=
    integrable_finset_sum _ (fun k _ => (ind_int Δ k).const_mul _)
  calc _ = ∫ u, ∑ k ∈ Finset.range K, γs k * ind Δ k u := by
        rw [integral_finset_sum _ (fun k _ => (ind_int Δ k).const_mul _)]
        --> ⊢ ∑ k ∈ Finset.range K, γs k * areaK Δ k = ∑ i ∈ Finset.range K, ∫ (a : Space), γs i * ind Δ i a
        exact Finset.sum_congr rfl (fun k _ => by rw [integral_const_mul, int_ind hΔ])
    _ ≤ ∫ u, g u := by
        refine integral_mono hS hgi (fun u => ?_)
        --> u : Space  ⊢ ∑ k ∈ Finset.range K, γs k * ind Δ k u ≤ g u
        beta_reduce
        by_cases hu : ∃ k ∈ Finset.range K, u ∈ ann Δ k
        --> hu : ∃ k ∈ Finset.range K, u ∈ ann Δ k
        · obtain ⟨k, hk, hm⟩ := hu
          --> k : ℕ;  hk : k ∈ Finset.range K;  hm : u ∈ ann Δ k
          rw [Finset.sum_eq_single k]
          --> ⊢ γs k * ind Δ k u ≤ g u
          · rw [ind_of_mem hm, mul_one]; /-> ⊢ γs k ≤ g u -/ exact h k (Finset.mem_range.1 hk) u hm
          --> ⊢ ∀ b ∈ Finset.range K, b ≠ k → γs b * ind Δ b u = 0
          · intro l _ hl
            --> l : ℕ;  a✝ : l ∈ Finset.range K;  hl : l ≠ k  ⊢ γs l * ind Δ l u = 0
            have : u ∉ ann Δ l := fun h2 => hl (ann_unique hΔ h2 hm)
            simp [ind, this]
          --> ⊢ k ∉ Finset.range K → γs k * ind Δ k u = 0
          · intro h2; /-> h2 : k ∉ Finset.range K -/ exact absurd hk h2
        --> hu : ¬∃ k ∈ Finset.range K, u ∈ ann Δ k
        · have : ∀ k ∈ Finset.range K, γs k * ind Δ k u = 0 := by
            intro k hk
            --> k : ℕ;  hk : k ∈ Finset.range K
            have : u ∉ ann Δ k := fun h2 => hu ⟨k, hk, h2⟩
            simp [ind, this]
          rw [Finset.sum_eq_zero this]; /-> ⊢ 0 ≤ g u -/ exact hg0 u

end

-- ==== H1b ====
open MeasureTheory Set

noncomputable section

def Phi (R α γ s : ℝ) : ℝ := Real.exp (-α * s) * expNegInvGlue ((R ^ 2 - s) / γ)
def bump (R α γ : ℝ) (u : Space) : ℝ := Phi R α γ (‖u‖ ^ 2)
def bh (R α γ r : ℝ) : ℝ := Real.exp (-α * r ^ 2 - γ / (R ^ 2 - r ^ 2))

variable {R α γ : ℝ}

lemma Phi_contDiff : ContDiff ℝ (⊤ : ℕ∞) (Phi R α γ) := by
  unfold Phi
  --> ⊢ ContDiff ℝ ↑⊤ fun s => Real.exp (-α * s) * expNegInvGlue ((R ^ 2 - s) / γ)
  exact (Real.contDiff_exp.comp (contDiff_const.mul contDiff_id)).mul
    (expNegInvGlue.contDiff.comp ((contDiff_const.sub contDiff_id).div_const γ))

lemma Phi_nonneg (s : ℝ) : 0 ≤ Phi R α γ s :=
  mul_nonneg (Real.exp_pos _).le (expNegInvGlue.nonneg _)

lemma Phi_zero (hγ : 0 < γ) {s : ℝ} (hs : R ^ 2 ≤ s) : Phi R α γ s = 0 := by
  unfold Phi
  --> ⊢ Real.exp (-α * s) * expNegInvGlue ((R ^ 2 - s) / γ) = 0
  rw [expNegInvGlue.zero_of_nonpos (div_nonpos_of_nonpos_of_nonneg (by linarith) hγ.le), mul_zero]

lemma Phi_eq (hγ : 0 < γ) {s : ℝ} (hs : s < R ^ 2) :
    Phi R α γ s = Real.exp (-α * s - γ / (R ^ 2 - s)) := by
  have hp : 0 < (R ^ 2 - s) / γ := div_pos (by linarith) hγ
  unfold Phi expNegInvGlue
  --> ⊢ (Real.exp (-α * s) * if (R ^ 2 - s) / γ ≤ 0 then 0 else Real.exp (-((R ^ 2 - s) / γ)⁻¹)) = Real.exp (-α * s - γ / (R ^ 2 - s))
  rw [if_neg (not_le.2 hp), ← Real.exp_add, inv_div]
  --> ⊢ Real.exp (-α * s + -(γ / (R ^ 2 - s))) = Real.exp (-α * s - γ / (R ^ 2 - s))
  congr 1

lemma Phi_deriv (hγ : 0 < γ) {s : ℝ} (hs : s < R ^ 2) :
    deriv (Phi R α γ) s = Phi R α γ s * (-α - γ / (R ^ 2 - s) ^ 2) := by
  have hne : R ^ 2 - s ≠ 0 := by linarith
  have h1 : HasDerivAt (fun s => R ^ 2 - s) (-1) s := by
    simpa using (hasDerivAt_id s).const_sub (R ^ 2)
  have h2 : HasDerivAt (fun s => γ / (R ^ 2 - s)) (γ / (R ^ 2 - s) ^ 2) s := by
    have h := (hasDerivAt_const s γ).div h1 hne
    --> h : HasDerivAt ((fun x => γ) / fun s => R ^ 2 - s) ((0 * (R ^ 2 - s) - γ * -1) / (R ^ 2 - s) ^ 2) s
    have e : (0 * (R ^ 2 - s) - γ * -1) / (R ^ 2 - s) ^ 2 = γ / (R ^ 2 - s) ^ 2 := by ring
    rw [e] at h
    --> h : HasDerivAt ((fun x => γ) / fun s => R ^ 2 - s) (γ / (R ^ 2 - s) ^ 2) s
    exact h
  have h3 : HasDerivAt (fun s => -α * s - γ / (R ^ 2 - s)) (-α - γ / (R ^ 2 - s) ^ 2) s := by
    have h0 : HasDerivAt (fun s => -α * s) (-α) s := by
      simpa using (hasDerivAt_id s).const_mul (-α)
    exact h0.sub h2
  have h4 := h3.exp
  --> h4 : HasDerivAt (fun x => Real.exp (-α * x - γ / (R ^ 2 - x))) (Real.exp (-α * s - γ / (R ^ 2 - s)) * (-α - γ / (R ^ 2 - s) ^ 2)) s
  have hev : Phi R α γ =ᶠ[nhds s] fun s => Real.exp (-α * s - γ / (R ^ 2 - s)) := by
    filter_upwards [Iio_mem_nhds hs] with t ht
    --> t : ℝ;  ht : t ∈ Iio (R ^ 2)  ⊢ Phi R α γ t = Real.exp (-α * t - γ / (R ^ 2 - t))
    exact Phi_eq hγ ht
  rw [hev.deriv_eq, h4.deriv, Phi_eq hγ hs]

lemma Phi_deriv_zero (hγ : 0 < γ) {s : ℝ} (hs : R ^ 2 ≤ s) : deriv (Phi R α γ) s = 0 := by
  have : IsLocalMin (Phi R α γ) s := by
    refine Filter.Eventually.of_forall (fun t => ?_)
    --> t : ℝ  ⊢ Phi R α γ s ≤ Phi R α γ t
    rw [Phi_zero hγ hs]; /-> ⊢ 0 ≤ Phi R α γ t -/ exact Phi_nonneg t
  exact this.deriv_eq_zero

lemma bump_contDiff : ContDiff ℝ (⊤ : ℕ∞) (bump R α γ) :=
  Phi_contDiff.comp (contDiff_norm_sq ℝ)

lemma bump_nonneg (u : Space) : 0 ≤ bump R α γ u := Phi_nonneg _

lemma bump_zero (hγ : 0 < γ) (hR : 0 ≤ R) {u : Space} (hu : R ≤ ‖u‖) : bump R α γ u = 0 :=
  Phi_zero hγ (pow_le_pow_left₀ hR hu 2)

lemma bump_eq (hγ : 0 < γ) {u : Space} (hu : ‖u‖ < R) : bump R α γ u = bh R α γ ‖u‖ :=
  Phi_eq hγ (pow_lt_pow_left₀ hu (norm_nonneg _) (by norm_num))

lemma bump_fderiv (u v : Space) :
    fderiv ℝ (bump R α γ) u v = deriv (Phi R α γ) (‖u‖ ^ 2) * (2 * inner ℝ u v) := by
  have h1 : HasDerivAt (Phi R α γ) (deriv (Phi R α γ) (‖u‖ ^ 2)) (‖u‖ ^ 2) :=
    ((Phi_contDiff.differentiable (by simp)) _).hasDerivAt
  have h2 := (hasStrictFDerivAt_norm_sq u).hasFDerivAt
  --> h2 : HasFDerivAt (fun x => ‖x‖ ^ 2) (2 • (innerSL ℝ) u) u
  have h3 := (h1.comp_hasFDerivAt u h2).fderiv
  --> h3 : fderiv ℝ (Phi R α γ ∘ fun x => ‖x‖ ^ 2) u = deriv (Phi R α γ) (‖u‖ ^ 2) • 2 • (innerSL ℝ) u
  have : bump R α γ = Phi R α γ ∘ fun x : Space => ‖x‖ ^ 2 := rfl
  rw [this, h3]
  --> ⊢ (deriv (Phi R α γ) (‖u‖ ^ 2) • 2 • (innerSL ℝ) u) v = deriv (Phi R α γ) (‖u‖ ^ 2) * (2 * inner ℝ u v)
  simp

lemma bump_KD (u : Space) : ∑ k, (fderiv ℝ (bump R α γ) u (Setup.ek k)) ^ 2
    = 4 * ‖u‖ ^ 2 * (deriv (Phi R α γ) (‖u‖ ^ 2)) ^ 2 := by
  simp_rw [bump_fderiv]
  --> ⊢ ∑ x, (deriv (Phi R α γ) (‖u‖ ^ 2) * (2 * inner ℝ u (Setup.ek x))) ^ 2 = …
  rw [EuclideanSpace.norm_sq_eq]
  --> ⊢ ∑ x, (deriv (Phi R α γ) (∑ i, ‖u.ofLp i‖ ^ 2) * (2 * inner ℝ u (Setup.ek x))) ^ 2 = (4 * ∑ i, ‖u.ofLp i‖ ^ 2) * deriv (Phi R α γ) (∑ i, ‖u.ofLp i‖ ^ 2) ^ 2
  have i0 : inner ℝ u (EuclideanSpace.single (0 : Fin 2) (1 : ℝ)) = u 0 := by
    simp [EuclideanSpace.inner_single_right]
  have i1 : inner ℝ u (EuclideanSpace.single (1 : Fin 2) (1 : ℝ)) = u 1 := by
    simp [EuclideanSpace.inner_single_right]
  simp only [Fin.sum_univ_two, Setup.ek, i0, i1, Real.norm_eq_abs, sq_abs]
  --> ⊢ (deriv (Phi R α γ) (u.ofLp 0 ^ 2 + u.ofLp 1 ^ 2) * (2 * u.ofLp 0)) ^ 2 + (deriv (Phi R α γ) (u.ofLp 0 ^ 2 + u.ofLp 1 ^ 2) * (2 * u.ofLp 1)) ^ 2 = 4 * (u.ofLp 0 ^ 2 + u.ofLp 1 ^ 2) * deriv (Phi R α γ) (u.ofLp 0 ^ 2 + u.ofLp 1 ^ 2) ^ 2
  ring

lemma bh_anti (hα : 0 ≤ α) (hγ : 0 < γ) {r1 r2 : ℝ} (h0 : 0 ≤ r1) (h12 : r1 ≤ r2) (h2 : r2 < R) :
    bh R α γ r2 ≤ bh R α γ r1 := by
  unfold bh
  --> ⊢ Real.exp (-α * r2 ^ 2 - γ / (R ^ 2 - r2 ^ 2)) ≤ Real.exp (-α * r1 ^ 2 - γ / (R ^ 2 - r1 ^ 2))
  apply Real.exp_le_exp.2
  --> ⊢ -α * r2 ^ 2 - γ / (R ^ 2 - r2 ^ 2) ≤ -α * r1 ^ 2 - γ / (R ^ 2 - r1 ^ 2)
  have hsq : r1 ^ 2 ≤ r2 ^ 2 := pow_le_pow_left₀ h0 h12 2
  have hR2 : r2 ^ 2 < R ^ 2 := pow_lt_pow_left₀ h2 (h0.trans h12) (by norm_num)
  have h3 : γ / (R ^ 2 - r1 ^ 2) ≤ γ / (R ^ 2 - r2 ^ 2) :=
    div_le_div_of_nonneg_left hγ.le (by linarith) (by linarith)
  nlinarith

lemma bump_hcs (hγ : 0 < γ) (hR : 0 ≤ R) : HasCompactSupport (bump R α γ) := by
  refine HasCompactSupport.of_support_subset_isCompact (isCompact_closedBall (0 : Space) R) ?_
  --> ⊢ Function.support (bump R α γ) ⊆ Metric.closedBall 0 R
  intro u hu
  --> u : Space;  hu : u ∈ Function.support (bump R α γ)  ⊢ u ∈ Metric.closedBall 0 R
  rw [Metric.mem_closedBall, dist_zero_right]
  --> ⊢ ‖u‖ ≤ R
  by_contra h
  --> h : ¬‖u‖ ≤ R  ⊢ False
  exact hu (bump_zero hγ hR (not_le.1 h).le)

lemma bump_sq_int (hγ : 0 < γ) (hR : 0 ≤ R) : Integrable (fun u => bump R α γ u ^ 2) := by
  have hc : Continuous (bump R α γ) := bump_contDiff.continuous
  have h : Integrable (fun u => bump R α γ u * bump R α γ u) volume :=
    (hc.mul hc).integrable_of_hasCompactSupport (bump_hcs hγ hR).mul_left
  refine h.congr (Filter.Eventually.of_forall (fun x => ?_))
  --> x : Space  ⊢ (fun u => bump R α γ u * bump R α γ u) x = (fun u => bump R α γ u ^ 2) x
  simp [sq]

lemma sq_exp_anti (hγ : 0 < γ) {y1 y2 : ℝ} (h1 : 2 / γ ≤ y1) (h12 : y1 ≤ y2) :
    y2 ^ 2 * Real.exp (-γ * y2) ≤ y1 ^ 2 * Real.exp (-γ * y1) := by
  have hy1 : 0 < y1 := lt_of_lt_of_le (by positivity) h1
  set d := (y2 - y1) / y1 with hd
  have hd0 : 0 ≤ d := div_nonneg (by linarith) hy1.le
  have e1 : y2 = y1 * (1 + d) := by rw [hd]; field_simp; /-> ⊢ y2 = y1 + (y2 - y1) -/ ring
  have h2 : (1 + d) ^ 2 ≤ Real.exp (2 * d) := by
    have := Real.add_one_le_exp d
    --> this : d + 1 ≤ Real.exp d
    have h3 : (1 + d) ^ 2 ≤ Real.exp d ^ 2 := pow_le_pow_left₀ (by linarith) (by linarith) 2
    rwa [← Real.exp_nat_mul, Nat.cast_two] at h3
  have h3 : 2 * d ≤ γ * (y2 - y1) := by
    have : 2 ≤ γ * y1 := by rwa [div_le_iff₀' hγ] at h1
    have e2 : y2 - y1 = y1 * d := by rw [hd]; /-> ⊢ y2 - y1 = y1 * ((y2 - y1) / y1) -/ field_simp
    rw [e2]; /-> ⊢ 2 * d ≤ γ * (y1 * d) -/ nlinarith
  have h4 : Real.exp (-γ * y1) = Real.exp (-γ * y2) * Real.exp (γ * (y2 - y1)) := by
    rw [← Real.exp_add]; congr 1; /-> ⊢ -γ * y1 = -γ * y2 + γ * (y2 - y1) -/ ring
  rw [h4, e1]
  --> ⊢ (y1 * (1 + d)) ^ 2 * Real.exp (-γ * (y1 * (1 + d))) ≤ y1 ^ 2 * (Real.exp (-γ * (y1 * (1 + d))) * Real.exp (γ * (y1 * (1 + d) - y1)))
  have h5 : (1 + d) ^ 2 ≤ Real.exp (γ * (y1 * (1 + d) - y1)) := by
    rw [← e1]; /-> ⊢ (1 + d) ^ 2 ≤ Real.exp (γ * (y2 - y1)) -/ exact h2.trans (Real.exp_le_exp.2 h3)
  have hp := Real.exp_pos (-γ * (y1 * (1 + d)))
  --> hp : 0 < Real.exp (-γ * (y1 * (1 + d)))
  have : y1 ^ 2 * (1 + d) ^ 2 ≤ y1 ^ 2 * Real.exp (γ * (y1 * (1 + d) - y1)) :=
    mul_le_mul_of_nonneg_left h5 (by positivity)
  calc (y1 * (1 + d)) ^ 2 * Real.exp (-γ * (y1 * (1 + d)))
      = (y1 ^ 2 * (1 + d) ^ 2) * Real.exp (-γ * (y1 * (1 + d))) := by ring
    _ ≤ (y1 ^ 2 * Real.exp (γ * (y1 * (1 + d) - y1))) * Real.exp (-γ * (y1 * (1 + d))) :=
        mul_le_mul_of_nonneg_right this hp.le
    _ = _ := by ring

end

-- ==== H3 ====
open MeasureTheory Set

noncomputable section

def rotL : Space ≃ₗ[ℝ] Space where
  toFun := rot
  map_add' u v := by ext k; fin_cases k <;> simp [rot] <;> ring
  map_smul' a u := by ext k; /-> k : Fin 2  ⊢ (rot (a • u)).ofLp k = ((RingHom.id ℝ) a • rot u).ofLp k -/ fin_cases k <;> simp [rot]
  invFun u := !₂[u 1, -u 0]
  left_inv u := by ext k; /-> k : Fin 2  ⊢ ((fun u => !₂[u.ofLp 1, -u.ofLp 0]) (rot u)).ofLp k = u.ofLp k -/ fin_cases k <;> simp [rot]
  right_inv u := by ext k; /-> k : Fin 2  ⊢ (rot ((fun u => !₂[u.ofLp 1, -u.ofLp 0]) u)).ofLp k = u.ofLp k -/ fin_cases k <;> simp [rot]

def rotE : Space ≃ₗᵢ[ℝ] Space := ⟨rotL, norm_rot⟩

lemma rotE_apply (u : Space) : rotE u = rot u := rfl

lemma r45_add (u v : Space) : r45 (u + v) = r45 u + r45 v := by
  unfold r45; rw [rot_add', ← smul_add]; congr 1; /-> ⊢ u + v + (rot u + rot v) = u + rot u + (v + rot v) -/ abel

lemma r45_smul (c : ℝ) (u : Space) : r45 (c • u) = c • r45 u := by
  unfold r45; /-> ⊢ (1 / √2) • (c • u + rot (c • u)) = c • (1 / √2) • (u + rot u) -/ rw [rot_smul', ← smul_add, smul_comm]

lemma r45_sub (u v : Space) : r45 (u - v) = r45 u - r45 v := by
  have h := r45_add u ((-1 : ℝ) • v)
  --> h : r45 (u + -1 • v) = r45 u + r45 (-1 • v)
  rw [r45_smul] at h
  --> h : r45 (u + -1 • v) = r45 u + -1 • r45 v
  simpa [sub_eq_add_neg] using h

def r45L : Space ≃ₗ[ℝ] Space where
  toFun := r45
  map_add' := r45_add
  map_smul' c u := by simpa using r45_smul c u
  invFun u := (1 / √2 : ℝ) • (u - rot u)
  left_inv u := by
    --> ⊢ (fun u => (1 / √2) • (u - rot u)) (r45 u) = u
    have h2 : (1 / √2 : ℝ) * (1 / √2) = 1 / 2 := by
      rw [div_mul_div_comm, Real.mul_self_sqrt (by norm_num)]; /-> ⊢ 1 * 1 / 2 = 1 / 2 -/ norm_num
    show (1 / √2 : ℝ) • (r45 u - rot (r45 u)) = u
    unfold r45
    --> ⊢ (1 / √2) • ((1 / √2) • (u + rot u) - rot ((1 / √2) • (u + rot u))) = u
    rw [rot_smul', rot_add', rot_rot, ← smul_sub, smul_smul, h2]
    --> ⊢ (1 / 2) • (u + rot u - (rot u + -u)) = u
    have : u + rot u - (rot u + -u) = (2 : ℝ) • u := by rw [two_smul]; /-> ⊢ u + rot u - (rot u + -u) = u + u -/ abel
    rw [this, smul_smul]; /-> ⊢ (1 / 2 * 2) • u = u -/ norm_num
  right_inv u := by
    --> ⊢ r45 ((fun u => (1 / √2) • (u - rot u)) u) = u
    have h2 : (1 / √2 : ℝ) * (1 / √2) = 1 / 2 := by
      rw [div_mul_div_comm, Real.mul_self_sqrt (by norm_num)]; norm_num
    show r45 ((1 / √2 : ℝ) • (u - rot u)) = u
    rw [r45_smul]
    --> ⊢ (1 / √2) • r45 (u - rot u) = u
    unfold r45
    --> ⊢ (1 / √2) • (1 / √2) • (u - rot u + rot (u - rot u)) = u
    have e : rot (u - rot u) = rot u + u := by
      have := rot_add' u (-rot u)
      --> this : rot (u + -rot u) = rot u + rot (-rot u)
      rw [← sub_eq_add_neg] at this
      --> this : rot (u - rot u) = rot u + rot (-rot u)
      rw [this]
      --> ⊢ rot u + rot (-rot u) = rot u + u
      have h3 : rot (-rot u) = u := by
        have := rot_smul' (-1) (rot u)
        --> this : rot (-1 • rot u) = -1 • rot (rot u)
        simp only [neg_smul, one_smul] at this
        --> this : rot (-rot u) = -rot (rot u)
        rw [this, rot_rot, neg_neg]
      rw [h3]
    rw [e, smul_smul, h2]
    --> ⊢ (1 / 2) • (u - rot u + (rot u + u)) = u
    have : u - rot u + (rot u + u) = (2 : ℝ) • u := by rw [two_smul]; /-> ⊢ u - rot u + (rot u + u) = u + u -/ abel
    rw [this, smul_smul]; norm_num

def r45E : Space ≃ₗᵢ[ℝ] Space := ⟨r45L, norm_r45⟩

def eρ (g : Space ≃ₗᵢ[ℝ] Space) (c : Space) : Space ≃ᵐ Space :=
  ((MeasurableEquiv.subRight c).trans g.toHomeomorph.toMeasurableEquiv).trans (MeasurableEquiv.addRight c)

lemma eρ_apply (g : Space ≃ₗᵢ[ℝ] Space) (c y : Space) : eρ g c y = g (y - c) + c := rfl

lemma eρ_mp (g : Space ≃ₗᵢ[ℝ] Space) (c : Space) : MeasurePreserving (eρ g c) volume volume := by
  have h1 : MeasurePreserving (fun y : Space => y - c) volume volume := measurePreserving_sub_right volume c
  have h2 : MeasurePreserving g volume volume := g.measurePreserving
  have h3 : MeasurePreserving (fun y : Space => y + c) volume volume := measurePreserving_add_right volume c
  exact h3.comp (h2.comp h1)

namespace Setup
variable {N : ℕ} (S : Setup N)

def Ψ (g : Fin N → Space ≃ₗᵢ[ℝ] Space) (x : Cfg N) : Cfg N := fun m => g m (x m - S.c m) + S.c m

lemma F_Ψ (g : Fin N → Space ≃ₗᵢ[ℝ] Space) (hg : ∀ m u, S.β (g m u) = S.β u) (x : Cfg N) :
    S.F (S.Ψ g x) = S.F x := by
  unfold F Ψ
  --> ⊢ ∏ i, S.β ((g i) (x i - S.c i) + S.c i - S.c i) = ∏ i, S.β (x i - S.c i)
  refine Finset.prod_congr rfl (fun m _ => ?_)
  --> m : Fin N;  x✝ : m ∈ Finset.univ  ⊢ S.β ((g m) (x m - S.c m) + S.c m - S.c m) = S.β (x m - S.c m)
  rw [add_sub_cancel_right, hg]

lemma Ψ_mp (g : Fin N → Space ≃ₗᵢ[ℝ] Space) :
    MeasurePreserving (MeasurableEquiv.piCongrRight (fun m => eρ (g m) (S.c m))) volume volume :=
  volume_preserving_pi (fun m => eρ_mp (g m) (S.c m))

lemma sym_int (g : Fin N → Space ≃ₗᵢ[ℝ] Space) (hg : ∀ m u, S.β (g m u) = S.β u) (Φ : Cfg N → ℝ) :
    ∫ x, Φ (S.Ψ g x) * S.F x ^ 2 = ∫ x, Φ x * S.F x ^ 2 := by
  have h := (S.Ψ_mp g).integral_comp' (fun x => Φ x * S.F x ^ 2)
  --> h : ∫ (x : Fin N → Space), Φ ((MeasurableEquiv.piCongrRight fun m => eρ (g m) (S.c m)) x) * S.F ((MeasurableEquiv.piCongrRight fun m => eρ (g m) (S.c m)) x) ^ 2 = ∫ (y : Fin N → Space), Φ y * S.F y ^ 2
  rw [← h]
  --> ⊢ … = ∫ (x : Fin N → Space), Φ ((MeasurableEquiv.piCongrRight fun m => eρ (g m) (S.c m)) x) * S.F ((MeasurableEquiv.piCongrRight fun m => eρ (g m) (S.c m)) x) ^ 2
  refine integral_congr_ae (Filter.Eventually.of_forall (fun x => ?_))
  --> x : Cfg N  ⊢ (fun x => Φ (S.Ψ g x) * S.F x ^ 2) x = (fun x => …) x
  have e : (MeasurableEquiv.piCongrRight (fun m => eρ (g m) (S.c m))) x = S.Ψ g x := rfl
  beta_reduce
  --> ⊢ Φ (S.Ψ g x) * S.F x ^ 2 = …
  rw [e, S.F_Ψ g hg]

lemma sym_integrable (g : Fin N → Space ≃ₗᵢ[ℝ] Space) (hg : ∀ m u, S.β (g m u) = S.β u) (Φ : Cfg N → ℝ)
    (hΦ : Integrable (fun x => Φ x * S.F x ^ 2)) : Integrable (fun x => Φ (S.Ψ g x) * S.F x ^ 2) := by
  have h := ((S.Ψ_mp g).integrable_comp_emb (MeasurableEquiv.measurableEmbedding _)
    (g := fun x => Φ x * S.F x ^ 2)).2 hΦ
  --> h : Integrable ((fun x => Φ x * S.F x ^ 2) ∘ ⇑(MeasurableEquiv.piCongrRight fun m => eρ (g m) (S.c m))) volume
  refine h.congr (Filter.Eventually.of_forall (fun x => ?_))
  --> x : Fin N → Space
  --> ⊢ ((fun x => Φ x * S.F x ^ 2) ∘ ⇑(MeasurableEquiv.piCongrRight fun m => eρ (g m) (S.c m))) x = (fun x => Φ (S.Ψ g x) * S.F x ^ 2) x
  have e : (MeasurableEquiv.piCongrRight (fun m => eρ (g m) (S.c m))) x = S.Ψ g x := rfl
  simp only [Function.comp]
  --> ⊢ Φ (… x) * S.F ((MeasurableEquiv.piCongrRight fun m => eρ (g m) (S.c m)) x) ^ 2 = Φ (S.Ψ g x) * S.F x ^ 2
  rw [e, S.F_Ψ g hg]

def gpair (i j : Fin N) (g1 g2 : Space ≃ₗᵢ[ℝ] Space) : Fin N → Space ≃ₗᵢ[ℝ] Space :=
  fun m => if m = i then g1 else if m = j then g2 else LinearIsometryEquiv.refl ℝ Space

lemma pair_sym {i j : Fin N} (hij : i ≠ j) (g1 g2 : Space ≃ₗᵢ[ℝ] Space)
    (h1 : ∀ u, S.β (g1 u) = S.β u) (h2 : ∀ u, S.β (g2 u) = S.β u) (t : Space → ℝ)
    (ht : Integrable (fun x : Cfg N => t ((x i - S.c i) - (x j - S.c j)) * S.F x ^ 2)) :
    Integrable (fun x : Cfg N => t (g1 (x i - S.c i) - g2 (x j - S.c j)) * S.F x ^ 2) ∧
    ∫ x : Cfg N, t (g1 (x i - S.c i) - g2 (x j - S.c j)) * S.F x ^ 2
      = ∫ x : Cfg N, t ((x i - S.c i) - (x j - S.c j)) * S.F x ^ 2 := by
  have hg : ∀ m u, S.β (gpair i j g1 g2 m u) = S.β u := by
    intro m u
    --> m : Fin N;  u : Space
    unfold gpair
    --> ⊢ S.β ((if m = i then g1 else if m = j then g2 else LinearIsometryEquiv.refl ℝ Space) u) = S.β u
    split_ifs
    --> h✝ : m = i  ⊢ S.β (g1 u) = S.β u
    · exact h1 u
    --> h✝¹ : ¬m = i;  h✝ : m = j  ⊢ S.β (g2 u) = S.β u
    · exact h2 u
    --> h✝¹ : ¬m = i;  h✝ : ¬m = j  ⊢ S.β ((LinearIsometryEquiv.refl ℝ Space) u) = S.β u
    · rfl
  have e : ∀ x : Cfg N, (fun y : Cfg N => t ((y i - S.c i) - (y j - S.c j))) (S.Ψ (gpair i j g1 g2) x)
      = t (g1 (x i - S.c i) - g2 (x j - S.c j)) := by
    intro x
    --> x : Cfg N
    simp only [Ψ, gpair, if_true, add_sub_cancel_right, if_neg hij.symm]
  constructor
  --> ⊢ Integrable (fun x => t (g1 (x i - S.c i) - g2 (x j - S.c j)) * S.F x ^ 2) volume
  · have := S.sym_integrable _ hg (fun y : Cfg N => t ((y i - S.c i) - (y j - S.c j))) ht
    --> this : Integrable (fun x => t (S.Ψ (gpair i j g1 g2) x i - S.c i - (S.Ψ (gpair i j g1 g2) x j - S.c j)) * S.F x ^ 2) volume
    simpa only [e] using this
  --> ⊢ ∫ (x : Cfg N), t (g1 (x i - S.c i) - g2 (x j - S.c j)) * S.F x ^ 2 = ∫ (x : Cfg N), t (x i - S.c i - (x j - S.c j)) * S.F x ^ 2
  · have := S.sym_int _ hg (fun y : Cfg N => t ((y i - S.c i) - (y j - S.c j)))
    --> this : ∫ (x : Cfg N), t (S.Ψ (gpair i j g1 g2) x i - S.c i - (S.Ψ (gpair i j g1 g2) x j - S.c j)) * S.F x ^ 2 = ∫ (x : Cfg N), t (x i - S.c i - (x j - S.c j)) * S.F x ^ 2
    simpa only [e] using this

end Setup

lemma int8 {X : Type} [MeasurableSpace X] {μ : Measure X} (f1 f2 f3 f4 f5 f6 f7 f8 : X → ℝ)
    (h1 : Integrable f1 μ) (h2 : Integrable f2 μ) (h3 : Integrable f3 μ) (h4 : Integrable f4 μ)
    (h5 : Integrable f5 μ) (h6 : Integrable f6 μ) (h7 : Integrable f7 μ) (h8 : Integrable f8 μ) :
    Integrable (fun x => ((f1 x + f2 x) + (f3 x + f4 x)) + ((f5 x + f6 x) + (f7 x + f8 x))) μ ∧
    ∫ x, (((f1 x + f2 x) + (f3 x + f4 x)) + ((f5 x + f6 x) + (f7 x + f8 x))) ∂μ
      = (((∫ x, f1 x ∂μ) + ∫ x, f2 x ∂μ) + ((∫ x, f3 x ∂μ) + ∫ x, f4 x ∂μ))
        + (((∫ x, f5 x ∂μ) + ∫ x, f6 x ∂μ) + ((∫ x, f7 x ∂μ) + ∫ x, f8 x ∂μ)) := by
  have s12 : Integrable (fun x => f1 x + f2 x) μ := h1.add h2
  have s34 : Integrable (fun x => f3 x + f4 x) μ := h3.add h4
  have s56 : Integrable (fun x => f5 x + f6 x) μ := h5.add h6
  have s78 : Integrable (fun x => f7 x + f8 x) μ := h7.add h8
  have sa : Integrable (fun x => (f1 x + f2 x) + (f3 x + f4 x)) μ := s12.add s34
  have sb : Integrable (fun x => (f5 x + f6 x) + (f7 x + f8 x)) μ := s56.add s78
  refine ⟨sa.add sb, ?_⟩
  --> ⊢ ∫ (x : X), f1 x + f2 x + (f3 x + f4 x) + (f5 x + f6 x + (f7 x + f8 x)) ∂μ = ∫ (x : X), f1 x ∂μ + ∫ (x : X), f2 x ∂μ + (∫ (x : X), f3 x ∂μ + ∫ (x : X), f4 x ∂μ) + (∫ (x : X), f5 x ∂μ + ∫ (x : X), f6 x ∂μ + (∫ (x : X), f7 x ∂μ + ∫ (x : X), f8 x ∂μ))
  rw [integral_add sa sb, integral_add s12 s34, integral_add s56 s78, integral_add h1 h2,
    integral_add h3 h4, integral_add h5 h6, integral_add h7 h8]

/-- sum over the eight symmetric images -/
def sum8 (t : Space → ℝ) (u v : Space) : ℝ :=
  (t (u - v) + t (-(u - v)) + (t (rot (u - v)) + t (-rot (u - v))))
  + (t (u + v) + t (-(u + v)) + (t (rot (u + v)) + t (-rot (u + v))))

namespace Setup
variable {N : ℕ} (S : Setup N)

lemma rot_sub (u v : Space) : rot u - rot v = rot (u - v) := (rotL.map_sub u v).symm
lemma rot_add (u v : Space) : rot u + rot v = rot (u + v) := (rotL.map_add u v).symm

lemma pair_avg {i j : Fin N} (hij : i ≠ j) (hrad : ∀ (g : Space ≃ₗᵢ[ℝ] Space) u, S.β (g u) = S.β u)
    (t : Space → ℝ)
    (ht : Integrable (fun x : Cfg N => t ((x i - S.c i) - (x j - S.c j)) * S.F x ^ 2)) :
    Integrable (fun x : Cfg N => sum8 t (x i - S.c i) (x j - S.c j) * S.F x ^ 2) ∧
    8 * ∫ x : Cfg N, t ((x i - S.c i) - (x j - S.c j)) * S.F x ^ 2
      = ∫ x : Cfg N, sum8 t (x i - S.c i) (x j - S.c j) * S.F x ^ 2 := by
  set I := LinearIsometryEquiv.refl ℝ Space
  set Ng := LinearIsometryEquiv.neg ℝ (E := Space)
  set Rn := rotE.trans Ng
  have a1 := S.pair_sym hij I I (hrad _) (hrad _) t ht
  --> a1 : Integrable (fun x => t (I (x i - S.c i) - I (x j - S.c j)) * S.F x ^ 2) volume ∧ ∫ (x : Cfg N), t (I (x i - S.c i) - I (x j - S.c j)) * S.F x ^ 2 = ∫ (x : Cfg N), t (x i - S.c i - (x j - S.c j)) * S.F x ^ 2
  have a2 := S.pair_sym hij Ng Ng (hrad _) (hrad _) t ht
  --> a2 : Integrable (fun x => t (Ng (x i - S.c i) - Ng (x j - S.c j)) * S.F x ^ 2) volume ∧ ∫ (x : Cfg N), t (Ng (x i - S.c i) - Ng (x j - S.c j)) * S.F x ^ 2 = ∫ (x : Cfg N), t (x i - S.c i - (x j - S.c j)) * S.F x ^ 2
  have a3 := S.pair_sym hij rotE rotE (hrad _) (hrad _) t ht
  --> a3 : Integrable (fun x => t (rotE (x i - S.c i) - rotE (x j - S.c j)) * S.F x ^ 2) volume ∧ ∫ (x : Cfg N), t (rotE (x i - S.c i) - rotE (x j - S.c j)) * S.F x ^ 2 = ∫ (x : Cfg N), t (x i - S.c i - (x j - S.c j)) * S.F x ^ 2
  have a4 := S.pair_sym hij Rn Rn (hrad _) (hrad _) t ht
  --> a4 : Integrable (fun x => t (Rn (x i - S.c i) - Rn (x j - S.c j)) * S.F x ^ 2) volume ∧ ∫ (x : Cfg N), t (Rn (x i - S.c i) - Rn (x j - S.c j)) * S.F x ^ 2 = ∫ (x : Cfg N), t (x i - S.c i - (x j - S.c j)) * S.F x ^ 2
  have a5 := S.pair_sym hij I Ng (hrad _) (hrad _) t ht
  --> a5 : Integrable (fun x => t (I (x i - S.c i) - Ng (x j - S.c j)) * S.F x ^ 2) volume ∧ ∫ (x : Cfg N), t (I (x i - S.c i) - Ng (x j - S.c j)) * S.F x ^ 2 = ∫ (x : Cfg N), t (x i - S.c i - (x j - S.c j)) * S.F x ^ 2
  have a6 := S.pair_sym hij Ng I (hrad _) (hrad _) t ht
  --> a6 : Integrable (fun x => t (Ng (x i - S.c i) - I (x j - S.c j)) * S.F x ^ 2) volume ∧ ∫ (x : Cfg N), t (Ng (x i - S.c i) - I (x j - S.c j)) * S.F x ^ 2 = ∫ (x : Cfg N), t (x i - S.c i - (x j - S.c j)) * S.F x ^ 2
  have a7 := S.pair_sym hij rotE Rn (hrad _) (hrad _) t ht
  --> a7 : Integrable (fun x => t (rotE (x i - S.c i) - Rn (x j - S.c j)) * S.F x ^ 2) volume ∧ ∫ (x : Cfg N), t (rotE (x i - S.c i) - Rn (x j - S.c j)) * S.F x ^ 2 = ∫ (x : Cfg N), t (x i - S.c i - (x j - S.c j)) * S.F x ^ 2
  have a8 := S.pair_sym hij Rn rotE (hrad _) (hrad _) t ht
  --> a8 : Integrable (fun x => t (Rn (x i - S.c i) - rotE (x j - S.c j)) * S.F x ^ 2) volume ∧ ∫ (x : Cfg N), t (Rn (x i - S.c i) - rotE (x j - S.c j)) * S.F x ^ 2 = ∫ (x : Cfg N), t (x i - S.c i - (x j - S.c j)) * S.F x ^ 2
  have e : ∀ x : Cfg N, sum8 t (x i - S.c i) (x j - S.c j) * S.F x ^ 2
      = ((t (I (x i - S.c i) - I (x j - S.c j)) * S.F x ^ 2 + t (Ng (x i - S.c i) - Ng (x j - S.c j)) * S.F x ^ 2)
        + (t (rotE (x i - S.c i) - rotE (x j - S.c j)) * S.F x ^ 2 + t (Rn (x i - S.c i) - Rn (x j - S.c j)) * S.F x ^ 2))
        + ((t (I (x i - S.c i) - Ng (x j - S.c j)) * S.F x ^ 2 + t (Ng (x i - S.c i) - I (x j - S.c j)) * S.F x ^ 2)
        + (t (rotE (x i - S.c i) - Rn (x j - S.c j)) * S.F x ^ 2 + t (Rn (x i - S.c i) - rotE (x j - S.c j)) * S.F x ^ 2)) := by
    intro x
    --> x : Cfg N
    set u := x i - S.c i
    --> ⊢ sum8 t u (x j - S.c j) * S.F x ^ 2 = t (I u - I (x j - S.c j)) * S.F x ^ 2 + t (Ng u - Ng (x j - S.c j)) * S.F x ^ 2 + (t (rotE u - rotE (x j - S.c j)) * S.F x ^ 2 + t (Rn u - Rn (x j - S.c j)) * S.F x ^ 2) + (t (I u - Ng (x j - S.c j)) * S.F x ^ 2 + t (Ng u - I (x j - S.c j)) * S.F x ^ 2 + (t (rotE u - Rn (x j - S.c j)) * S.F x ^ 2 + t (Rn u - rotE (x j - S.c j)) * S.F x ^ 2))
    set v := x j - S.c j
    --> ⊢ sum8 t u v * S.F x ^ 2 = t (I u - I v) * S.F x ^ 2 + t (Ng u - Ng v) * S.F x ^ 2 + (t (rotE u - rotE v) * S.F x ^ 2 + t (Rn u - Rn v) * S.F x ^ 2) + (t (I u - Ng v) * S.F x ^ 2 + t (Ng u - I v) * S.F x ^ 2 + (t (rotE u - Rn v) * S.F x ^ 2 + t (Rn u - rotE v) * S.F x ^ 2))
    have b1 : I u - I v = u - v := rfl
    have b2 : Ng u - Ng v = -(u - v) := by show -u - -v = _; /-> ⊢ -u - -v = -(u - v) -/ abel
    have b3 : rotE u - rotE v = rot (u - v) := rot_sub u v
    have b4 : Rn u - Rn v = -rot (u - v) := by show -rot u - -rot v = _; rw [← rot_sub u v]; /-> ⊢ -rot u - -rot v = -(rot u - rot v) -/ abel
    have b5 : I u - Ng v = u + v := by show u - -v = _; /-> ⊢ u - -v = u + v -/ abel
    have b6 : Ng u - I v = -(u + v) := by show -u - v = _; /-> ⊢ -u - v = -(u + v) -/ abel
    have b7 : rotE u - Rn v = rot (u + v) := by show rot u - -rot v = _; rw [← rot_add u v]; /-> ⊢ rot u - -rot v = rot u + rot v -/ abel
    have b8 : Rn u - rotE v = -rot (u + v) := by show -rot u - rot v = _; rw [← rot_add u v]; /-> ⊢ -rot u - rot v = -(rot u + rot v) -/ abel
    rw [b1, b2, b3, b4, b5, b6, b7, b8]
    --> ⊢ sum8 t u v * S.F x ^ 2 = t (u - v) * S.F x ^ 2 + t (-(u - v)) * S.F x ^ 2 + (t (rot (u - v)) * S.F x ^ 2 + t (-rot (u - v)) * S.F x ^ 2) + (t (u + v) * S.F x ^ 2 + t (-(u + v)) * S.F x ^ 2 + (t (rot (u + v)) * S.F x ^ 2 + t (-rot (u + v)) * S.F x ^ 2))
    unfold sum8; /-> ⊢ (t (u - v) + t (-(u - v)) + (t (rot (u - v)) + t (-rot (u - v))) + (t (u + v) + t (-(u + v)) + (t (rot (u + v)) + t (-rot (u + v))))) * S.F x ^ 2 = … -/ ring
  simp_rw [e]
  have h8 := int8 _ _ _ _ _ _ _ _ a1.1 a2.1 a3.1 a4.1 a5.1 a6.1 a7.1 a8.1
  refine ⟨h8.1, ?_⟩
  rw [h8.2, a1.2, a2.2, a3.2, a4.2, a5.2, a6.2, a7.2, a8.2]
  ring

lemma pair_avg16 {i j : Fin N} (hij : i ≠ j) (hrad : ∀ (g : Space ≃ₗᵢ[ℝ] Space) u, S.β (g u) = S.β u)
    (t : Space → ℝ)
    (ht : Integrable (fun x : Cfg N => t ((x i - S.c i) - (x j - S.c j)) * S.F x ^ 2)) :
    Integrable (fun x : Cfg N => (sum8 t (x i - S.c i) (x j - S.c j)
      + sum8 t (x i - S.c i) (rot (x j - S.c j))) * S.F x ^ 2) ∧
    16 * ∫ x : Cfg N, t ((x i - S.c i) - (x j - S.c j)) * S.F x ^ 2
      = ∫ x : Cfg N, (sum8 t (x i - S.c i) (x j - S.c j)
      + sum8 t (x i - S.c i) (rot (x j - S.c j))) * S.F x ^ 2 := by
  obtain ⟨hi8, he8⟩ := S.pair_avg hij hrad t ht
  --> hi8 : Integrable (fun x => sum8 t (x i - S.c i) (x j - S.c j) * S.F x ^ 2) volume
  --> he8 : 8 * ∫ (x : Cfg N), t (x i - S.c i - (x j - S.c j)) * S.F x ^ 2 = ∫ (x : Cfg N), sum8 t (x i - S.c i) (x j - S.c j) * S.F x ^ 2
  have hg : ∀ m u, S.β (gpair i j (LinearIsometryEquiv.refl ℝ Space) rotE m u) = S.β u :=
    fun m u => hrad _ u
  have e : ∀ x : Cfg N, (fun y : Cfg N => sum8 t (y i - S.c i) (y j - S.c j))
      (S.Ψ (gpair i j (LinearIsometryEquiv.refl ℝ Space) rotE) x)
      = sum8 t (x i - S.c i) (rot (x j - S.c j)) := by
    intro x
    --> x : Cfg N
    simp only [Ψ, gpair, if_true, add_sub_cancel_right, if_neg hij.symm]
    --> ⊢ sum8 t ((LinearIsometryEquiv.refl ℝ Space) (x i - S.c i)) (rotE (x j - S.c j)) = …
    rfl
  have hi2 : Integrable (fun x : Cfg N => sum8 t (x i - S.c i) (rot (x j - S.c j)) * S.F x ^ 2) := by
    have := S.sym_integrable _ hg (fun y : Cfg N => sum8 t (y i - S.c i) (y j - S.c j)) hi8
    --> this : Integrable (fun x => sum8 t (S.Ψ (gpair i j (LinearIsometryEquiv.refl ℝ Space) rotE) x i - S.c i) (S.Ψ (gpair i j (LinearIsometryEquiv.refl ℝ Space) rotE) x j - S.c j) * S.F x ^ 2) volume
    simpa only [e] using this
  have he2 : ∫ x : Cfg N, sum8 t (x i - S.c i) (rot (x j - S.c j)) * S.F x ^ 2
      = ∫ x : Cfg N, sum8 t (x i - S.c i) (x j - S.c j) * S.F x ^ 2 := by
    have := S.sym_int _ hg (fun y : Cfg N => sum8 t (y i - S.c i) (y j - S.c j))
    --> this : ∫ (x : Cfg N), sum8 t (S.Ψ (gpair i j (LinearIsometryEquiv.refl ℝ Space) rotE) x i - S.c i) (S.Ψ (gpair i j (LinearIsometryEquiv.refl ℝ Space) rotE) x j - S.c j) * S.F x ^ 2 = ∫ (x : Cfg N), sum8 t (x i - S.c i) (x j - S.c j) * S.F x ^ 2
    simpa only [e] using this
  simp_rw [add_mul]
  --> ⊢ Integrable (fun x => sum8 t (x i - S.c i) (x j - S.c j) * S.F x ^ 2 + … * S.F x ^ 2) volume ∧ … = ∫ (x : Cfg N), sum8 t (x i - S.c i) (x j - S.c j) * S.F x ^ 2 + … * S.F x ^ 2
  refine ⟨hi8.add hi2, ?_⟩
  --> ⊢ 16 * ∫ (x : Cfg N), t (x i - S.c i - (x j - S.c j)) * S.F x ^ 2 = ∫ (x : Cfg N), sum8 t (x i - S.c i) (x j - S.c j) * S.F x ^ 2 + sum8 t (x i - S.c i) (rot (x j - S.c j)) * S.F x ^ 2
  rw [integral_add hi8 hi2, he2, ← he8]; /-> ⊢ … = (8 * ∫ (x : Cfg N), t (x i - S.c i - (x j - S.c j)) * S.F x ^ 2) + 8 * ∫ (x : Cfg N), t (x i - S.c i - (x j - S.c j)) * S.F x ^ 2 -/ ring

lemma pair_avg32 {i j : Fin N} (hij : i ≠ j) (hrad : ∀ (g : Space ≃ₗᵢ[ℝ] Space) u, S.β (g u) = S.β u)
    (t : Space → ℝ)
    (ht : Integrable (fun x : Cfg N => t ((x i - S.c i) - (x j - S.c j)) * S.F x ^ 2)) :
    Integrable (fun x : Cfg N => ((sum8 t (x i - S.c i) (x j - S.c j)
      + sum8 t (x i - S.c i) (rot (x j - S.c j))) + (sum8 t (r45 (x i - S.c i)) (r45 (x j - S.c j))
      + sum8 t (r45 (x i - S.c i)) (rot (r45 (x j - S.c j))))) * S.F x ^ 2) ∧
    32 * ∫ x : Cfg N, t ((x i - S.c i) - (x j - S.c j)) * S.F x ^ 2
      = ∫ x : Cfg N, ((sum8 t (x i - S.c i) (x j - S.c j)
      + sum8 t (x i - S.c i) (rot (x j - S.c j))) + (sum8 t (r45 (x i - S.c i)) (r45 (x j - S.c j))
      + sum8 t (r45 (x i - S.c i)) (rot (r45 (x j - S.c j))))) * S.F x ^ 2 := by
  obtain ⟨hi16, he16⟩ := S.pair_avg16 hij hrad t ht
  --> hi16 : Integrable (fun x => (sum8 t (x i - S.c i) (x j - S.c j) + sum8 t (x i - S.c i) (rot (x j - S.c j))) * S.F x ^ 2) volume
  --> he16 : 16 * ∫ (x : Cfg N), t (x i - S.c i - (x j - S.c j)) * S.F x ^ 2 = ∫ (x : Cfg N), (sum8 t (x i - S.c i) (x j - S.c j) + sum8 t (x i - S.c i) (rot (x j - S.c j))) * S.F x ^ 2
  have hg : ∀ m u, S.β (gpair i j r45E r45E m u) = S.β u := fun m u => hrad _ u
  have e : ∀ x : Cfg N, (fun y : Cfg N => sum8 t (y i - S.c i) (y j - S.c j)
      + sum8 t (y i - S.c i) (rot (y j - S.c j))) (S.Ψ (gpair i j r45E r45E) x)
      = sum8 t (r45 (x i - S.c i)) (r45 (x j - S.c j))
        + sum8 t (r45 (x i - S.c i)) (rot (r45 (x j - S.c j))) := by
    intro x
    --> x : Cfg N
    simp only [Ψ, gpair, if_true, add_sub_cancel_right, if_neg hij.symm]
    --> ⊢ sum8 t (r45E (x i - S.c i)) (r45E (x j - S.c j)) + sum8 t (r45E (x i - S.c i)) (rot (r45E (x j - S.c j))) = …
    rfl
  have hi2 : Integrable (fun x : Cfg N => (sum8 t (r45 (x i - S.c i)) (r45 (x j - S.c j))
        + sum8 t (r45 (x i - S.c i)) (rot (r45 (x j - S.c j)))) * S.F x ^ 2) := by
    have := S.sym_integrable _ hg (fun y : Cfg N => sum8 t (y i - S.c i) (y j - S.c j)
      + sum8 t (y i - S.c i) (rot (y j - S.c j))) hi16
    --> this : Integrable (fun x => (sum8 t (S.Ψ (gpair i j r45E r45E) x i - S.c i) (S.Ψ (gpair i j r45E r45E) x j - S.c j) + sum8 t (S.Ψ (gpair i j r45E r45E) x i - S.c i) (rot (S.Ψ (gpair i j r45E r45E) x j - S.c j))) * S.F x ^ 2) volume
    simpa only [e] using this
  have he2 : ∫ x : Cfg N, (sum8 t (r45 (x i - S.c i)) (r45 (x j - S.c j))
        + sum8 t (r45 (x i - S.c i)) (rot (r45 (x j - S.c j)))) * S.F x ^ 2
      = ∫ x : Cfg N, (sum8 t (x i - S.c i) (x j - S.c j)
      + sum8 t (x i - S.c i) (rot (x j - S.c j))) * S.F x ^ 2 := by
    have := S.sym_int _ hg (fun y : Cfg N => sum8 t (y i - S.c i) (y j - S.c j)
      + sum8 t (y i - S.c i) (rot (y j - S.c j)))
    --> this : ∫ (x : Cfg N), (sum8 t (S.Ψ (gpair i j r45E r45E) x i - S.c i) (S.Ψ (gpair i j r45E r45E) x j - S.c j) + sum8 t (S.Ψ (gpair i j r45E r45E) x i - S.c i) (rot (S.Ψ (gpair i j r45E r45E) x j - S.c j))) * S.F x ^ 2 = ∫ (x : Cfg N), (sum8 t (x i - S.c i) (x j - S.c j) + sum8 t (x i - S.c i) (rot (x j - S.c j))) * S.F x ^ 2
    simpa only [e] using this
  have hsplit : ∀ x : Cfg N, ((sum8 t (x i - S.c i) (x j - S.c j)
      + sum8 t (x i - S.c i) (rot (x j - S.c j))) + (sum8 t (r45 (x i - S.c i)) (r45 (x j - S.c j))
      + sum8 t (r45 (x i - S.c i)) (rot (r45 (x j - S.c j))))) * S.F x ^ 2
      = (sum8 t (x i - S.c i) (x j - S.c j) + sum8 t (x i - S.c i) (rot (x j - S.c j))) * S.F x ^ 2
        + (sum8 t (r45 (x i - S.c i)) (r45 (x j - S.c j))
          + sum8 t (r45 (x i - S.c i)) (rot (r45 (x j - S.c j)))) * S.F x ^ 2 := fun x => add_mul _ _ _
  simp_rw [hsplit]
  --> ⊢ Integrable (fun x => (sum8 t (x i - S.c i) (x j - S.c j) + …) * S.F x ^ 2 + … * S.F x ^ 2) volume ∧ … = ∫ (x : Cfg N), (sum8 t (x i - S.c i) (x j - S.c j) + …) * S.F x ^ 2 + … * S.F x ^ 2
  refine ⟨hi16.add hi2, ?_⟩
  --> ⊢ 32 * ∫ (x : Cfg N), t (x i - S.c i - (x j - S.c j)) * S.F x ^ 2 = ∫ (x : Cfg N), (sum8 t (x i - S.c i) (x j - S.c j) + sum8 t (x i - S.c i) (rot (x j - S.c j))) * S.F x ^ 2 + (sum8 t (r45 (x i - S.c i)) (r45 (x j - S.c j)) + sum8 t (r45 (x i - S.c i)) (rot (r45 (x j - S.c j)))) * S.F x ^ 2
  rw [integral_add hi16 hi2, he2, ← he16]; /-> ⊢ … = (16 * ∫ (x : Cfg N), t (x i - S.c i - (x j - S.c j)) * S.F x ^ 2) + 16 * ∫ (x : Cfg N), t (x i - S.c i - (x j - S.c j)) * S.F x ^ 2 -/ ring

end Setup
end

-- ==== H4 ====
open MeasureTheory Set

noncomputable section

def Jf (T : ℝ) (A : Space) : ℝ := c0 * ∫ τ in Ioc 0 T, τ ^ 2 * Real.exp (-τ ^ 2 * ‖A‖ ^ 2)

lemma intIoc {g : ℝ → ℝ} (hg : Continuous g) (T : ℝ) : IntegrableOn g (Ioc 0 T) :=
  (hg.continuousOn.integrableOn_compact isCompact_Icc).mono_set Ioc_subset_Icc_self

lemma KT_pair (T : ℝ) (A h : Space) :
    2 * KT T A - 2 * ‖h‖ ^ 2 * Jf T A ≤ KT T (A + h) + KT T (A + -h) := by
  rw [KT_eq, KT_eq, KT_eq, Jf]
  --> ⊢ 2 * (c0 * ∫ (τ : ℝ) in Ioc 0 T, Real.exp (-τ ^ 2 * ‖A‖ ^ 2)) - 2 * ‖h‖ ^ 2 * (c0 * ∫ (τ : ℝ) in Ioc 0 T, τ ^ 2 * Real.exp (-τ ^ 2 * ‖A‖ ^ 2)) ≤ (c0 * ∫ (τ : ℝ) in Ioc 0 T, Real.exp (-τ ^ 2 * ‖A + h‖ ^ 2)) + c0 * ∫ (τ : ℝ) in Ioc 0 T, Real.exp (-τ ^ 2 * ‖A + -h‖ ^ 2)
  have i1 : IntegrableOn (fun τ : ℝ => Real.exp (-τ ^ 2 * ‖A + h‖ ^ 2)) (Ioc 0 T) := intIoc (by fun_prop) T
  have i2 : IntegrableOn (fun τ : ℝ => Real.exp (-τ ^ 2 * ‖A + -h‖ ^ 2)) (Ioc 0 T) := intIoc (by fun_prop) T
  have i3 : IntegrableOn (fun τ : ℝ => Real.exp (-τ ^ 2 * ‖A‖ ^ 2)) (Ioc 0 T) := intIoc (by fun_prop) T
  have i4 : IntegrableOn (fun τ : ℝ => τ ^ 2 * Real.exp (-τ ^ 2 * ‖A‖ ^ 2)) (Ioc 0 T) := intIoc (by fun_prop) T
  have key : ∫ τ in Ioc 0 T, (2 * Real.exp (-τ ^ 2 * ‖A‖ ^ 2) - 2 * ‖h‖ ^ 2 * (τ ^ 2 * Real.exp (-τ ^ 2 * ‖A‖ ^ 2)))
      ≤ ∫ τ in Ioc 0 T, (Real.exp (-τ ^ 2 * ‖A + h‖ ^ 2) + Real.exp (-τ ^ 2 * ‖A + -h‖ ^ 2)) := by
    refine integral_mono ((i3.const_mul 2).sub (i4.const_mul _)) (i1.add i2) (fun τ => ?_)
    --> τ : ℝ
    --> ⊢ 2 * Real.exp (-τ ^ 2 * ‖A‖ ^ 2) - 2 * ‖h‖ ^ 2 * (τ ^ 2 * Real.exp (-τ ^ 2 * ‖A‖ ^ 2)) ≤ Real.exp (-τ ^ 2 * ‖A + h‖ ^ 2) + Real.exp (-τ ^ 2 * ‖A + -h‖ ^ 2)
    beta_reduce
    rw [← sub_eq_add_neg, norm_add_sq_real, norm_sub_sq_real]
    --> ⊢ … ≤ Real.exp (-τ ^ 2 * (‖A‖ ^ 2 + 2 * inner ℝ A h + ‖h‖ ^ 2)) + Real.exp (-τ ^ 2 * (‖A‖ ^ 2 - 2 * inner ℝ A h + ‖h‖ ^ 2))
    have e1 : ‖A‖ ^ 2 + 2 * inner ℝ A h + ‖h‖ ^ 2 = (‖A‖ ^ 2 + ‖h‖ ^ 2) + 2 * inner ℝ A h := by ring
    have e2 : ‖A‖ ^ 2 - 2 * inner ℝ A h + ‖h‖ ^ 2 = (‖A‖ ^ 2 + ‖h‖ ^ 2) - 2 * inner ℝ A h := by ring
    rw [e1, e2, exp_pair]
    --> ⊢ … ≤ Real.exp (-τ ^ 2 * (‖A‖ ^ 2 + ‖h‖ ^ 2)) * (2 * Real.cosh (2 * τ ^ 2 * inner ℝ A h))
    have hc := Real.one_le_cosh (2 * τ ^ 2 * inner ℝ A h)
    --> hc : 1 ≤ Real.cosh (2 * τ ^ 2 * inner ℝ A h)
    have e3 : Real.exp (-τ ^ 2 * (‖A‖ ^ 2 + ‖h‖ ^ 2))
        = Real.exp (-τ ^ 2 * ‖A‖ ^ 2) * Real.exp (-(τ ^ 2 * ‖h‖ ^ 2)) := by
      rw [← Real.exp_add]; congr 1; /-> ⊢ -τ ^ 2 * (‖A‖ ^ 2 + ‖h‖ ^ 2) = -τ ^ 2 * ‖A‖ ^ 2 + -(τ ^ 2 * ‖h‖ ^ 2) -/ ring
    have h1 : 1 - τ ^ 2 * ‖h‖ ^ 2 ≤ Real.exp (-(τ ^ 2 * ‖h‖ ^ 2)) := by
      have := Real.add_one_le_exp (-(τ ^ 2 * ‖h‖ ^ 2)); /-> this : -(τ ^ 2 * ‖h‖ ^ 2) + 1 ≤ Real.exp (-(τ ^ 2 * ‖h‖ ^ 2)) -/ linarith
    have hp := Real.exp_pos (-τ ^ 2 * ‖A‖ ^ 2)
    --> hp : 0 < Real.exp (-τ ^ 2 * ‖A‖ ^ 2)
    have hp2 := Real.exp_pos (-(τ ^ 2 * ‖h‖ ^ 2))
    --> hp2 : 0 < Real.exp (-(τ ^ 2 * ‖h‖ ^ 2))
    rw [e3]
    --> ⊢ … ≤ Real.exp (-τ ^ 2 * ‖A‖ ^ 2) * Real.exp (-(τ ^ 2 * ‖h‖ ^ 2)) * …
    have h2 : Real.exp (-τ ^ 2 * ‖A‖ ^ 2) * (1 - τ ^ 2 * ‖h‖ ^ 2)
        ≤ Real.exp (-τ ^ 2 * ‖A‖ ^ 2) * Real.exp (-(τ ^ 2 * ‖h‖ ^ 2)) :=
      mul_le_mul_of_nonneg_left h1 hp.le
    have h3 : Real.exp (-τ ^ 2 * ‖A‖ ^ 2) * Real.exp (-(τ ^ 2 * ‖h‖ ^ 2)) * 2
        ≤ Real.exp (-τ ^ 2 * ‖A‖ ^ 2) * Real.exp (-(τ ^ 2 * ‖h‖ ^ 2)) * (2 * Real.cosh (2 * τ ^ 2 * inner ℝ A h)) :=
      mul_le_mul_of_nonneg_left (by linarith) (by positivity)
    nlinarith
  rw [integral_sub (i3.const_mul 2) (i4.const_mul _), integral_add i1 i2, integral_const_mul,
    integral_const_mul] at key
  --> key : (2 * ∫ (a : ℝ) in Ioc 0 T, Real.exp (-a ^ 2 * ‖A‖ ^ 2)) - 2 * ‖h‖ ^ 2 * ∫ (a : ℝ) in Ioc 0 T, a ^ 2 * Real.exp (-a ^ 2 * ‖A‖ ^ 2) ≤ (∫ (a : ℝ) in Ioc 0 T, Real.exp (-a ^ 2 * ‖A + h‖ ^ 2)) + ∫ (a : ℝ) in Ioc 0 T, Real.exp (-a ^ 2 * ‖A + -h‖ ^ 2)
  have := c0_pos
  --> this : 0 < c0
  nlinarith

lemma Jf_nonneg (T : ℝ) (A : Space) : 0 ≤ Jf T A :=
  mul_nonneg c0_pos.le (integral_nonneg (fun τ => by positivity))

lemma x_exp_le {x : ℝ} (hx : 0 ≤ x) : x * Real.exp (-x) ≤ Real.exp (-(x / 2)) := by
  have h := Real.quadratic_le_exp_of_nonneg (x := x / 2) (by linarith)
  --> h : 1 + x / 2 + (x / 2) ^ 2 / 2 ≤ Real.exp (x / 2)
  have h1 : x ≤ Real.exp (x / 2) := by nlinarith [sq_nonneg (x - 2)]
  have e : Real.exp (-(x / 2)) = Real.exp (x / 2) * Real.exp (-x) := by
    rw [← Real.exp_add]; congr 1; /-> ⊢ -(x / 2) = x / 2 + -x -/ ring
  rw [e]
  --> ⊢ x * Real.exp (-x) ≤ Real.exp (x / 2) * Real.exp (-x)
  exact mul_le_mul_of_nonneg_right h1 (Real.exp_pos _).le

lemma Jf_le {T : ℝ} (hT : 0 < T) (A : Space) : Jf T A ≤ Real.exp 1 * √2 * g3 (1 / T) A := by
  have hl : 0 < 1 / T := by positivity
  set ρ := r3 (1 / T) A with hρ
  have hρ0 : 0 < ρ := r3_pos hl A
  have hρ2 : ρ ^ 2 = ‖A‖ ^ 2 + (1 / T) ^ 2 := r3_sq A
  have hs2 : 0 < √2 := by positivity
  have hr : 0 < ρ / √2 := by positivity
  have hb : IntegrableOn (fun τ : ℝ => Real.exp 1 / ρ ^ 2 * Real.exp (-τ ^ 2 * (ρ / √2) ^ 2)) (Ioi 0) :=
    ((exp_int hr).const_mul _).integrableOn
  have h1 : ∫ τ in Ioc 0 T, τ ^ 2 * Real.exp (-τ ^ 2 * ‖A‖ ^ 2)
      ≤ ∫ τ in Ioc 0 T, Real.exp 1 / ρ ^ 2 * Real.exp (-τ ^ 2 * (ρ / √2) ^ 2) := by
    refine setIntegral_mono_on (intIoc (by fun_prop) T) (hb.mono_set Ioc_subset_Ioi_self)
      measurableSet_Ioc (fun τ hτ => ?_)
    --> τ : ℝ;  hτ : τ ∈ Ioc 0 T
    --> ⊢ τ ^ 2 * Real.exp (-τ ^ 2 * ‖A‖ ^ 2) ≤ Real.exp 1 / ρ ^ 2 * Real.exp (-τ ^ 2 * (ρ / √2) ^ 2)
    have hτ0 : 0 < τ := hτ.1
    have hτT : τ ≤ T := hτ.2
    have h3 : τ ^ 2 * (1 / T) ^ 2 ≤ 1 := by
      rw [← mul_pow, mul_one_div]
      --> ⊢ (τ / T) ^ 2 ≤ 1
      have : τ / T ≤ 1 := (div_le_one hT).2 hτT
      have h0 : 0 ≤ τ / T := by positivity
      nlinarith
    have e1 : Real.exp (-τ ^ 2 * ‖A‖ ^ 2) = Real.exp (-(τ ^ 2 * ρ ^ 2)) * Real.exp (τ ^ 2 * (1 / T) ^ 2) := by
      rw [← Real.exp_add, hρ2]; congr 1; /-> ⊢ -τ ^ 2 * ‖A‖ ^ 2 = -(τ ^ 2 * (‖A‖ ^ 2 + (1 / T) ^ 2)) + τ ^ 2 * (1 / T) ^ 2 -/ ring
    have h4 : Real.exp (τ ^ 2 * (1 / T) ^ 2) ≤ Real.exp 1 := Real.exp_le_exp.2 h3
    have h5 := x_exp_le (x := τ ^ 2 * ρ ^ 2) (by positivity)
    --> h5 : τ ^ 2 * ρ ^ 2 * Real.exp (-(τ ^ 2 * ρ ^ 2)) ≤ Real.exp (-(τ ^ 2 * ρ ^ 2 / 2))
    have e2 : -τ ^ 2 * (ρ / √2) ^ 2 = -(τ ^ 2 * ρ ^ 2 / 2) := by
      rw [div_pow, Real.sq_sqrt (by norm_num)]; /-> ⊢ -τ ^ 2 * (ρ ^ 2 / 2) = -(τ ^ 2 * ρ ^ 2 / 2) -/ ring
    rw [e1, e2]
    --> ⊢ τ ^ 2 * (Real.exp (-(τ ^ 2 * ρ ^ 2)) * Real.exp (τ ^ 2 * (1 / T) ^ 2)) ≤ Real.exp 1 / ρ ^ 2 * Real.exp (-(τ ^ 2 * ρ ^ 2 / 2))
    have h6 : τ ^ 2 * Real.exp (-(τ ^ 2 * ρ ^ 2)) ≤ 1 / ρ ^ 2 * Real.exp (-(τ ^ 2 * ρ ^ 2 / 2)) := by
      rw [one_div, inv_mul_eq_div, le_div_iff₀ (by positivity)]
      --> ⊢ τ ^ 2 * Real.exp (-(τ ^ 2 * ρ ^ 2)) * ρ ^ 2 ≤ Real.exp (-(τ ^ 2 * ρ ^ 2 / 2))
      nlinarith
    calc τ ^ 2 * (Real.exp (-(τ ^ 2 * ρ ^ 2)) * Real.exp (τ ^ 2 * (1 / T) ^ 2))
        = (τ ^ 2 * Real.exp (-(τ ^ 2 * ρ ^ 2))) * Real.exp (τ ^ 2 * (1 / T) ^ 2) := by ring
      _ ≤ (1 / ρ ^ 2 * Real.exp (-(τ ^ 2 * ρ ^ 2 / 2))) * Real.exp 1 :=
          mul_le_mul h6 h4 (Real.exp_pos _).le (by positivity)
      _ = _ := by ring
  have h2 : ∫ τ in Ioc 0 T, Real.exp 1 / ρ ^ 2 * Real.exp (-τ ^ 2 * (ρ / √2) ^ 2)
      ≤ ∫ τ in Ioi (0:ℝ), Real.exp 1 / ρ ^ 2 * Real.exp (-τ ^ 2 * (ρ / √2) ^ 2) :=
    setIntegral_mono_set hb (Filter.Eventually.of_forall (fun τ => by positivity))
      Ioc_subset_Ioi_self.eventuallyLE
  unfold Jf
  --> ⊢ c0 * ∫ (τ : ℝ) in Ioc 0 T, τ ^ 2 * Real.exp (-τ ^ 2 * ‖A‖ ^ 2) ≤ Real.exp 1 * √2 * g3 (1 / T) A
  calc c0 * ∫ τ in Ioc 0 T, τ ^ 2 * Real.exp (-τ ^ 2 * ‖A‖ ^ 2)
      ≤ c0 * ∫ τ in Ioi (0:ℝ), Real.exp 1 / ρ ^ 2 * Real.exp (-τ ^ 2 * (ρ / √2) ^ 2) :=
        mul_le_mul_of_nonneg_left (h1.trans h2) c0_pos.le
    _ = Real.exp 1 / ρ ^ 2 * (c0 * ∫ τ in Ioi (0:ℝ), Real.exp (-τ ^ 2 * (ρ / √2) ^ 2)) := by
        rw [integral_const_mul]; /-> ⊢ c0 * (Real.exp 1 / ρ ^ 2 * ∫ (a : ℝ) in Ioi 0, Real.exp (-a ^ 2 * (ρ / √2) ^ 2)) = … -/ ring
    _ = _ := by
        rw [coul_gauss hr]; unfold g3; rw [← hρ]; /-> ⊢ Real.exp 1 / ρ ^ 2 * (1 / (ρ / √2)) = Real.exp 1 * √2 * (1 / ρ ^ 3) -/ field_simp

lemma sum8_Sk' {T : ℝ} (hT : 0 < T) (A u v : Space) (huv : ‖u‖ + ‖v‖ < ‖A‖) :
    sum8 (fun h => Sk T (A + h)) u v
      ≤ (Lam ‖A‖ (‖u - v‖ ^ 2) + Lam ‖A‖ (‖u + v‖ ^ 2)) - 8 * KT T A + 8 * (Jf T A * (‖u‖ ^ 2 + ‖v‖ ^ 2)) := by
  have ha : 0 < ‖A‖ := lt_of_le_of_lt (by positivity) huv
  have n1 : ‖u - v‖ < ‖A‖ := lt_of_le_of_lt (norm_sub_le u v) huv
  have n2 : ‖u + v‖ < ‖A‖ := lt_of_le_of_lt (norm_add_le u v) huv
  have hSk : ∀ h : Space, ‖h‖ < ‖A‖ → Sk T (A + h) = 1 / ‖A + h‖ - KT T (A + h) := by
    intro h hh
    --> h : Space;  hh : ‖h‖ < ‖A‖
    have hne : A + h ≠ 0 := by
      intro h0
      --> h0 : A + h = 0  ⊢ False
      have : A = -h := eq_neg_of_add_eq_zero_left h0
      rw [this, norm_neg] at hh; /-> hh : ‖h‖ < ‖h‖ -/ exact lt_irrefl _ hh
    rw [f_split hT.le hne]; /-> ⊢ Sk T (A + h) = KT T (A + h) + Sk T (A + h) - KT T (A + h) -/ ring
  have s1 := stageA' A (u - v) n1
  --> s1 : 1 / ‖A + (u - v)‖ + 1 / ‖A - (u - v)‖ + (1 / ‖A + rot (u - v)‖ + 1 / ‖A - rot (u - v)‖) ≤ Lam ‖A‖ (‖u - v‖ ^ 2)
  have s2 := stageA' A (u + v) n2
  --> s2 : 1 / ‖A + (u + v)‖ + 1 / ‖A - (u + v)‖ + (1 / ‖A + rot (u + v)‖ + 1 / ‖A - rot (u + v)‖) ≤ Lam ‖A‖ (‖u + v‖ ^ 2)
  have k1 := KT_pair T A (u - v)
  --> k1 : 2 * KT T A - 2 * ‖u - v‖ ^ 2 * Jf T A ≤ KT T (A + (u - v)) + KT T (A + -(u - v))
  have k2 := KT_pair T A (rot (u - v))
  --> k2 : 2 * KT T A - 2 * ‖rot (u - v)‖ ^ 2 * Jf T A ≤ KT T (A + rot (u - v)) + KT T (A + -rot (u - v))
  have k3 := KT_pair T A (u + v)
  --> k3 : 2 * KT T A - 2 * ‖u + v‖ ^ 2 * Jf T A ≤ KT T (A + (u + v)) + KT T (A + -(u + v))
  have k4 := KT_pair T A (rot (u + v))
  --> k4 : 2 * KT T A - 2 * ‖rot (u + v)‖ ^ 2 * Jf T A ≤ KT T (A + rot (u + v)) + KT T (A + -rot (u + v))
  rw [norm_rot] at k2 k4
  --> k2 : 2 * KT T A - 2 * ‖u - v‖ ^ 2 * Jf T A ≤ KT T (A + rot (u - v)) + KT T (A + -rot (u - v))
  --> k4 : 2 * KT T A - 2 * ‖u + v‖ ^ 2 * Jf T A ≤ KT T (A + rot (u + v)) + KT T (A + -rot (u + v))
  have hpar : ‖u - v‖ ^ 2 + ‖u + v‖ ^ 2 = 2 * (‖u‖ ^ 2 + ‖v‖ ^ 2) := by
    rw [norm_sub_sq_real, norm_add_sq_real]; /-> ⊢ ‖u‖ ^ 2 - 2 * inner ℝ u v + ‖v‖ ^ 2 + (‖u‖ ^ 2 + 2 * inner ℝ u v + ‖v‖ ^ 2) = 2 * (‖u‖ ^ 2 + ‖v‖ ^ 2) -/ ring
  unfold sum8
  --> ⊢ (fun h => Sk T (A + h)) (u - v) + (fun h => Sk T (A + h)) (-(u - v)) + ((fun h => Sk T (A + h)) (rot (u - v)) + (fun h => Sk T (A + h)) (-rot (u - v))) + ((fun h => Sk T (A + h)) (u + v) + (fun h => Sk T (A + h)) (-(u + v)) + ((fun h => Sk T (A + h)) (rot (u + v)) + (fun h => Sk T (A + h)) (-rot (u + v)))) ≤ …
  simp only
  --> ⊢ Sk T (A + (u - v)) + Sk T (A + -(u - v)) + (Sk T (A + rot (u - v)) + Sk T (A + -rot (u - v))) + (Sk T (A + (u + v)) + Sk T (A + -(u + v)) + (Sk T (A + rot (u + v)) + Sk T (A + -rot (u + v)))) ≤ …
  rw [hSk _ n1, hSk _ (by rw [norm_neg]; exact n1), hSk _ (by rw [norm_rot]; /-> ⊢ ‖u - v‖ < ‖A‖ -/ exact n1),
    hSk _ (by rw [norm_neg, norm_rot]; exact n1), hSk _ n2, hSk _ (by rw [norm_neg]; /-> ⊢ ‖u + v‖ < ‖A‖ -/ exact n2),
    hSk _ (by rw [norm_rot]; exact n2), hSk _ (by rw [norm_neg, norm_rot]; exact n2)]
  --> ⊢ 1 / ‖A + (u - v)‖ - KT T (A + (u - v)) + (1 / ‖A + -(u - v)‖ - KT T (A + -(u - v))) + (1 / ‖A + rot (u - v)‖ - KT T (A + rot (u - v)) + (1 / ‖A + -rot (u - v)‖ - KT T (A + -rot (u - v)))) + (1 / ‖A + (u + v)‖ - KT T (A + (u + v)) + (1 / ‖A + -(u + v)‖ - KT T (A + -(u + v))) + (1 / ‖A + rot (u + v)‖ - KT T (A + rot (u + v)) + (1 / ‖A + -rot (u + v)‖ - KT T (A + -rot (u + v))))) ≤ …
  simp only [← sub_eq_add_neg] at *
  --> k1 : 2 * KT T A - 2 * ‖u - v‖ ^ 2 * Jf T A ≤ KT T (A + (u - v)) + KT T (A - (u - v))
  --> k2 : 2 * KT T A - 2 * ‖u - v‖ ^ 2 * Jf T A ≤ KT T (A + rot (u - v)) + KT T (A - rot (u - v))
  --> k3 : 2 * KT T A - 2 * ‖u + v‖ ^ 2 * Jf T A ≤ KT T (A + (u + v)) + KT T (A - (u + v))
  --> k4 : 2 * KT T A - 2 * ‖u + v‖ ^ 2 * Jf T A ≤ KT T (A + rot (u + v)) + KT T (A - rot (u + v))
  --> ⊢ … + (1 / ‖A - (u - v)‖ - KT T (A - (u - v))) + (… + (1 / ‖A - rot (u - v)‖ - KT T (A - rot (u - v)))) + (… + (1 / ‖A - (u + v)‖ - KT T (A - (u + v))) + (… + (1 / ‖A - rot (u + v)‖ - KT T (A - rot (u + v))))) ≤ …
  have hJ := Jf_nonneg T A
  --> hJ : 0 ≤ Jf T A
  nlinarith

lemma sum16_Sk {T : ℝ} (hT : 0 < T) (A u v : Space) (huv : ‖u‖ + ‖v‖ < ‖A‖) :
    sum8 (fun h => Sk T (A + h)) u v + sum8 (fun h => Sk T (A + h)) u (rot v)
      ≤ 16 * (Xi2 ‖A‖ (‖u‖ ^ 2) (‖v‖ ^ 2) - KT T A + Jf T A * (‖u‖ ^ 2 + ‖v‖ ^ 2)) := by
  have ha : 0 < ‖A‖ := lt_of_le_of_lt (by positivity) huv
  have h1 := sum8_Sk' hT A u v huv
  --> h1 : sum8 (fun h => Sk T (A + h)) u v ≤ Lam ‖A‖ (‖u - v‖ ^ 2) + Lam ‖A‖ (‖u + v‖ ^ 2) - 8 * KT T A + 8 * (Jf T A * (‖u‖ ^ 2 + ‖v‖ ^ 2))
  have h2 := sum8_Sk' hT A u (rot v) (by rw [norm_rot]; /-> ⊢ ‖u‖ + ‖v‖ < ‖A‖ -/ exact huv)
  --> h2 : sum8 (fun h => Sk T (A + h)) u (rot v) ≤ Lam ‖A‖ (‖u - rot v‖ ^ 2) + Lam ‖A‖ (‖u + rot v‖ ^ 2) - 8 * KT T A + 8 * (Jf T A * (‖u‖ ^ 2 + ‖rot v‖ ^ 2))
  rw [norm_rot] at h2
  --> h2 : … ≤ … + 8 * (Jf T A * (‖u‖ ^ 2 + ‖v‖ ^ 2))
  have h3 := Lam_quad ha u v huv
  --> h3 : Lam ‖A‖ (‖u - v‖ ^ 2) + Lam ‖A‖ (‖u + v‖ ^ 2) + (Lam ‖A‖ (‖u - rot v‖ ^ 2) + Lam ‖A‖ (‖u + rot v‖ ^ 2)) ≤ 16 * Xi2 ‖A‖ (‖u‖ ^ 2) (‖v‖ ^ 2)
  linarith

def Xi3 (a κ U W : ℝ) : ℝ :=
  Xi2 a U W / 2 + 1 / (2 * a) * (1 + (U + W) / (4 * a ^ 2) - κ * ((U + W) ^ 2 + 2 * U * W) / a ^ 4)

def G8 (t : Space → ℝ) (h : Space) : ℝ :=
  (t h + t (-h) + (t (rot h) + t (-rot h)))
    + (t (r45 h) + t (-r45 h) + (t (rot (r45 h)) + t (-rot (r45 h))))

lemma G8_le {T : ℝ} (hT : 0 < T) (A h : Space) (hh : ‖h‖ < ‖A‖) {κ : ℝ}
    (hchi : chiE ‖A‖ ‖h‖ ≤ 2 / ‖A‖ * (1 + ‖h‖ ^ 2 / (4 * ‖A‖ ^ 2) - κ * ‖h‖ ^ 4 / ‖A‖ ^ 4)) :
    G8 (fun w => Sk T (A + w)) h ≤ Lam ‖A‖ (‖h‖ ^ 2)
      + 4 / ‖A‖ * (1 + ‖h‖ ^ 2 / (4 * ‖A‖ ^ 2) - κ * ‖h‖ ^ 4 / ‖A‖ ^ 4)
      - 8 * KT T A + 8 * (‖h‖ ^ 2 * Jf T A) := by
  have hSk : ∀ w : Space, ‖w‖ = ‖h‖ → Sk T (A + w) = 1 / ‖A + w‖ - KT T (A + w) := by
    intro w hw
    --> w : Space;  hw : ‖w‖ = ‖h‖
    have hne : A + w ≠ 0 := by
      intro h0
      --> h0 : A + w = 0  ⊢ False
      have : A = -w := eq_neg_of_add_eq_zero_left h0
      rw [this, norm_neg, hw] at hh; exact lt_irrefl _ hh
    rw [f_split hT.le hne]; /-> ⊢ Sk T (A + w) = KT T (A + w) + Sk T (A + w) - KT T (A + w) -/ ring
  have s := stageA8 A h hh hchi
  --> s : f8 A h ≤ Lam ‖A‖ (‖h‖ ^ 2) + 4 / ‖A‖ * (1 + ‖h‖ ^ 2 / (4 * ‖A‖ ^ 2) - κ * ‖h‖ ^ 4 / ‖A‖ ^ 4)
  have k1 := KT_pair T A h
  --> k1 : 2 * KT T A - 2 * ‖h‖ ^ 2 * Jf T A ≤ KT T (A + h) + KT T (A + -h)
  have k2 := KT_pair T A (rot h)
  --> k2 : 2 * KT T A - 2 * ‖rot h‖ ^ 2 * Jf T A ≤ KT T (A + rot h) + KT T (A + -rot h)
  have k3 := KT_pair T A (r45 h)
  --> k3 : 2 * KT T A - 2 * ‖r45 h‖ ^ 2 * Jf T A ≤ KT T (A + r45 h) + KT T (A + -r45 h)
  have k4 := KT_pair T A (rot (r45 h))
  --> k4 : 2 * KT T A - 2 * ‖rot (r45 h)‖ ^ 2 * Jf T A ≤ KT T (A + rot (r45 h)) + KT T (A + -rot (r45 h))
  rw [norm_rot] at k2
  --> k2 : 2 * KT T A - 2 * ‖h‖ ^ 2 * Jf T A ≤ KT T (A + rot h) + KT T (A + -rot h)
  rw [norm_r45] at k3
  --> k3 : 2 * KT T A - 2 * ‖h‖ ^ 2 * Jf T A ≤ KT T (A + r45 h) + KT T (A + -r45 h)
  rw [norm_rot, norm_r45] at k4
  --> k4 : 2 * KT T A - 2 * ‖h‖ ^ 2 * Jf T A ≤ KT T (A + rot (r45 h)) + KT T (A + -rot (r45 h))
  unfold G8
  --> ⊢ (fun w => Sk T (A + w)) h + (fun w => Sk T (A + w)) (-h) + ((fun w => Sk T (A + w)) (rot h) + (fun w => Sk T (A + w)) (-rot h)) + ((fun w => Sk T (A + w)) (r45 h) + (fun w => Sk T (A + w)) (-r45 h) + ((fun w => Sk T (A + w)) (rot (r45 h)) + (fun w => Sk T (A + w)) (-rot (r45 h)))) ≤ …
  simp only
  --> ⊢ Sk T (A + h) + Sk T (A + -h) + (Sk T (A + rot h) + Sk T (A + -rot h)) + (Sk T (A + r45 h) + Sk T (A + -r45 h) + (Sk T (A + rot (r45 h)) + Sk T (A + -rot (r45 h)))) ≤ …
  rw [hSk _ rfl, hSk _ (norm_neg h), hSk _ (norm_rot h), hSk _ (by rw [norm_neg, norm_rot]),
    hSk _ (norm_r45 h), hSk _ (by rw [norm_neg, norm_r45]), hSk _ (by rw [norm_rot, norm_r45]),
    hSk _ (by rw [norm_neg, norm_rot, norm_r45])]
  --> ⊢ 1 / ‖A + h‖ - KT T (A + h) + (1 / ‖A + -h‖ - KT T (A + -h)) + (1 / ‖A + rot h‖ - KT T (A + rot h) + (1 / ‖A + -rot h‖ - KT T (A + -rot h))) + (1 / ‖A + r45 h‖ - KT T (A + r45 h) + (1 / ‖A + -r45 h‖ - KT T (A + -r45 h)) + (1 / ‖A + rot (r45 h)‖ - KT T (A + rot (r45 h)) + (1 / ‖A + -rot (r45 h)‖ - KT T (A + -rot (r45 h))))) ≤ …
  unfold f8 at s
  --> s : 1 / ‖A + h‖ + 1 / ‖A - h‖ + (1 / ‖A + rot h‖ + 1 / ‖A - rot h‖) + (1 / ‖A + r45 h‖ + 1 / ‖A - r45 h‖ + (1 / ‖A + rot (r45 h)‖ + 1 / ‖A - rot (r45 h)‖)) ≤ …
  simp only [← sub_eq_add_neg] at *
  --> k1 : 2 * KT T A - 2 * ‖h‖ ^ 2 * Jf T A ≤ KT T (A + h) + KT T (A - h)
  --> k2 : 2 * KT T A - 2 * ‖h‖ ^ 2 * Jf T A ≤ KT T (A + rot h) + KT T (A - rot h)
  --> k3 : 2 * KT T A - 2 * ‖h‖ ^ 2 * Jf T A ≤ KT T (A + r45 h) + KT T (A - r45 h)
  --> k4 : 2 * KT T A - 2 * ‖h‖ ^ 2 * Jf T A ≤ KT T (A + rot (r45 h)) + KT T (A - rot (r45 h))
  --> ⊢ 1 / ‖A + h‖ - KT T (A + h) + (1 / ‖A - h‖ - KT T (A - h)) + (1 / ‖A + rot h‖ - KT T (A + rot h) + (1 / ‖A - rot h‖ - KT T (A - rot h))) + (1 / ‖A + r45 h‖ - KT T (A + r45 h) + (1 / ‖A - r45 h‖ - KT T (A - r45 h)) + (… + (1 / ‖A - rot (r45 h)‖ - KT T (A - rot (r45 h))))) ≤ …
  linarith

lemma sum32_eq (t : Space → ℝ) (u v : Space) :
    (sum8 t u v + sum8 t u (rot v)) + (sum8 t (r45 u) (r45 v) + sum8 t (r45 u) (rot (r45 v)))
      = (G8 t (u - v) + G8 t (u + v)) + (G8 t (u - rot v) + G8 t (u + rot v)) := by
  unfold sum8 G8
  rw [rot_r45 v, ← r45_sub, ← r45_add, ← r45_sub, ← r45_add]
  ring

lemma sum32_Sk {T : ℝ} (hT : 0 < T) (A u v : Space) (huv : ‖u‖ + ‖v‖ < ‖A‖) {κ : ℝ}
    (hOK : ChiOK ‖A‖ κ (‖u‖ + ‖v‖)) :
    (sum8 (fun h => Sk T (A + h)) u v + sum8 (fun h => Sk T (A + h)) u (rot v))
      + (sum8 (fun h => Sk T (A + h)) (r45 u) (r45 v) + sum8 (fun h => Sk T (A + h)) (r45 u) (rot (r45 v)))
      ≤ 32 * (Xi3 ‖A‖ κ (‖u‖ ^ 2) (‖v‖ ^ 2) - KT T A + Jf T A * (‖u‖ ^ 2 + ‖v‖ ^ 2)) := by
  have ha : 0 < ‖A‖ := lt_of_le_of_lt (by positivity) huv
  have m1 : ‖u - v‖ ≤ ‖u‖ + ‖v‖ := norm_sub_le u v
  have m2 : ‖u + v‖ ≤ ‖u‖ + ‖v‖ := norm_add_le u v
  have m3 : ‖u - rot v‖ ≤ ‖u‖ + ‖v‖ := by have := norm_sub_le u (rot v); /-> this : ‖u - rot v‖ ≤ ‖u‖ + ‖rot v‖ -/ rwa [norm_rot] at this
  have m4 : ‖u + rot v‖ ≤ ‖u‖ + ‖v‖ := by have := norm_add_le u (rot v); /-> this : ‖u + rot v‖ ≤ ‖u‖ + ‖rot v‖ -/ rwa [norm_rot] at this
  rw [sum32_eq]
  --> ⊢ G8 (fun h => Sk T (A + h)) (u - v) + G8 (fun h => Sk T (A + h)) (u + v) + (G8 (fun h => Sk T (A + h)) (u - rot v) + G8 (fun h => Sk T (A + h)) (u + rot v)) ≤ …
  have g1 := G8_le hT A _ (lt_of_le_of_lt m1 huv) (hOK _ (norm_nonneg _) m1 (lt_of_le_of_lt m1 huv))
  --> g1 : G8 (fun w => Sk T (A + w)) (u - v) ≤ Lam ‖A‖ (‖u - v‖ ^ 2) + 4 / ‖A‖ * (1 + ‖u - v‖ ^ 2 / (4 * ‖A‖ ^ 2) - κ * ‖u - v‖ ^ 4 / ‖A‖ ^ 4) - 8 * KT T A + 8 * (‖u - v‖ ^ 2 * Jf T A)
  have g2 := G8_le hT A _ (lt_of_le_of_lt m2 huv) (hOK _ (norm_nonneg _) m2 (lt_of_le_of_lt m2 huv))
  --> g2 : G8 (fun w => Sk T (A + w)) (u + v) ≤ Lam ‖A‖ (‖u + v‖ ^ 2) + 4 / ‖A‖ * (1 + ‖u + v‖ ^ 2 / (4 * ‖A‖ ^ 2) - κ * ‖u + v‖ ^ 4 / ‖A‖ ^ 4) - 8 * KT T A + 8 * (‖u + v‖ ^ 2 * Jf T A)
  have g3' := G8_le hT A _ (lt_of_le_of_lt m3 huv) (hOK _ (norm_nonneg _) m3 (lt_of_le_of_lt m3 huv))
  --> g3' : G8 (fun w => Sk T (A + w)) (u - rot v) ≤ Lam ‖A‖ (‖u - rot v‖ ^ 2) + 4 / ‖A‖ * (1 + ‖u - rot v‖ ^ 2 / (4 * ‖A‖ ^ 2) - κ * ‖u - rot v‖ ^ 4 / ‖A‖ ^ 4) - 8 * KT T A + 8 * (‖u - rot v‖ ^ 2 * Jf T A)
  have g4 := G8_le hT A _ (lt_of_le_of_lt m4 huv) (hOK _ (norm_nonneg _) m4 (lt_of_le_of_lt m4 huv))
  --> g4 : G8 (fun w => Sk T (A + w)) (u + rot v) ≤ Lam ‖A‖ (‖u + rot v‖ ^ 2) + 4 / ‖A‖ * (1 + ‖u + rot v‖ ^ 2 / (4 * ‖A‖ ^ 2) - κ * ‖u + rot v‖ ^ 4 / ‖A‖ ^ 4) - 8 * KT T A + 8 * (‖u + rot v‖ ^ 2 * Jf T A)
  have hq := Lam_quad ha u v huv
  --> hq : Lam ‖A‖ (‖u - v‖ ^ 2) + Lam ‖A‖ (‖u + v‖ ^ 2) + (Lam ‖A‖ (‖u - rot v‖ ^ 2) + Lam ‖A‖ (‖u + rot v‖ ^ 2)) ≤ 16 * Xi2 ‖A‖ (‖u‖ ^ 2) (‖v‖ ^ 2)
  have hcc := inner_rot u v
  --> hcc : inner ℝ u v ^ 2 + inner ℝ u (rot v) ^ 2 = ‖u‖ ^ 2 * ‖v‖ ^ 2
  have w1e : ‖u - v‖ ^ 2 = (‖u‖ ^ 2 + ‖v‖ ^ 2) - 2 * inner ℝ u v := by rw [norm_sub_sq_real]; /-> ⊢ ‖u‖ ^ 2 - 2 * inner ℝ u v + ‖v‖ ^ 2 = ‖u‖ ^ 2 + ‖v‖ ^ 2 - 2 * inner ℝ u v -/ ring
  have w2e : ‖u + v‖ ^ 2 = (‖u‖ ^ 2 + ‖v‖ ^ 2) + 2 * inner ℝ u v := by rw [norm_add_sq_real]; /-> ⊢ ‖u‖ ^ 2 + 2 * inner ℝ u v + ‖v‖ ^ 2 = ‖u‖ ^ 2 + ‖v‖ ^ 2 + 2 * inner ℝ u v -/ ring
  have w3e : ‖u - rot v‖ ^ 2 = (‖u‖ ^ 2 + ‖v‖ ^ 2) - 2 * inner ℝ u (rot v) := by
    rw [norm_sub_sq_real, norm_rot]; /-> ⊢ ‖u‖ ^ 2 - 2 * inner ℝ u (rot v) + ‖v‖ ^ 2 = ‖u‖ ^ 2 + ‖v‖ ^ 2 - 2 * inner ℝ u (rot v) -/ ring
  have w4e : ‖u + rot v‖ ^ 2 = (‖u‖ ^ 2 + ‖v‖ ^ 2) + 2 * inner ℝ u (rot v) := by
    rw [norm_add_sq_real, norm_rot]; /-> ⊢ ‖u‖ ^ 2 + 2 * inner ℝ u (rot v) + ‖v‖ ^ 2 = ‖u‖ ^ 2 + ‖v‖ ^ 2 + 2 * inner ℝ u (rot v) -/ ring
  have f4 : ∀ z : Space, ‖z‖ ^ 4 = (‖z‖ ^ 2) ^ 2 := fun z => by ring
  rw [f4] at g1 g2 g3' g4
  --> g1 : G8 (fun w => Sk T (A + w)) (u - v) ≤ Lam ‖A‖ (‖u - v‖ ^ 2) + 4 / ‖A‖ * (1 + ‖u - v‖ ^ 2 / (4 * ‖A‖ ^ 2) - κ * (‖u - v‖ ^ 2) ^ 2 / ‖A‖ ^ 4) - 8 * KT T A + 8 * (‖u - v‖ ^ 2 * Jf T A)
  --> g2 : G8 (fun w => Sk T (A + w)) (u + v) ≤ Lam ‖A‖ (‖u + v‖ ^ 2) + 4 / ‖A‖ * (1 + ‖u + v‖ ^ 2 / (4 * ‖A‖ ^ 2) - κ * (‖u + v‖ ^ 2) ^ 2 / ‖A‖ ^ 4) - 8 * KT T A + 8 * (‖u + v‖ ^ 2 * Jf T A)
  --> g3' : … ≤ Lam ‖A‖ (‖u - rot v‖ ^ 2) + 4 / ‖A‖ * (1 + ‖u - rot v‖ ^ 2 / (4 * ‖A‖ ^ 2) - κ * (‖u - rot v‖ ^ 2) ^ 2 / ‖A‖ ^ 4) - 8 * KT T A + 8 * (‖u - rot v‖ ^ 2 * Jf T A)
  --> g4 : … ≤ Lam ‖A‖ (‖u + rot v‖ ^ 2) + 4 / ‖A‖ * (1 + ‖u + rot v‖ ^ 2 / (4 * ‖A‖ ^ 2) - κ * (‖u + rot v‖ ^ 2) ^ 2 / ‖A‖ ^ 4) - 8 * KT T A + 8 * (‖u + rot v‖ ^ 2 * Jf T A)
  set a := ‖A‖
  --> ⊢ … ≤ 32 * (Xi3 a κ (‖u‖ ^ 2) (‖v‖ ^ 2) - KT T A + Jf T A * (‖u‖ ^ 2 + ‖v‖ ^ 2))
  set w1 := ‖u - v‖ ^ 2
  set w2 := ‖u + v‖ ^ 2
  set w3 := ‖u - rot v‖ ^ 2
  set w4 := ‖u + rot v‖ ^ 2
  set U := ‖u‖ ^ 2
  --> ⊢ … ≤ 32 * (Xi3 a κ U (‖v‖ ^ 2) - KT T A + Jf T A * (U + ‖v‖ ^ 2))
  set W := ‖v‖ ^ 2
  --> ⊢ … ≤ 32 * (Xi3 a κ U W - KT T A + Jf T A * (U + W))
  set c1 := inner ℝ u v
  set c2 := inner ℝ u (rot v)
  have hs1 : w1 + w2 + (w3 + w4) = 4 * (U + W) := by rw [w1e, w2e, w3e, w4e]; /-> ⊢ U + W - 2 * c1 + (U + W + 2 * c1) + (U + W - 2 * c2 + (U + W + 2 * c2)) = 4 * (U + W) -/ ring
  have hs2 : w1 ^ 2 + w2 ^ 2 + (w3 ^ 2 + w4 ^ 2) = 4 * ((U + W) ^ 2 + 2 * U * W) := by
    rw [w1e, w2e, w3e, w4e]
    --> ⊢ (U + W - 2 * c1) ^ 2 + (U + W + 2 * c1) ^ 2 + ((U + W - 2 * c2) ^ 2 + (U + W + 2 * c2) ^ 2) = 4 * ((U + W) ^ 2 + 2 * U * W)
    have : U * W = c1 ^ 2 + c2 ^ 2 := hcc.symm
    calc _ = 4 * (U + W) ^ 2 + 8 * (c1 ^ 2 + c2 ^ 2) := by ring
      _ = _ := by rw [← this]; /-> ⊢ 4 * (U + W) ^ 2 + 8 * (U * W) = 4 * ((U + W) ^ 2 + 2 * U * W) -/ ring
  have e1 : 4 / a * (1 + w1 / (4 * a ^ 2) - κ * w1 ^ 2 / a ^ 4) + 4 / a * (1 + w2 / (4 * a ^ 2) - κ * w2 ^ 2 / a ^ 4)
      + (4 / a * (1 + w3 / (4 * a ^ 2) - κ * w3 ^ 2 / a ^ 4) + 4 / a * (1 + w4 / (4 * a ^ 2) - κ * w4 ^ 2 / a ^ 4))
      = 16 * (1 / a * (1 + (U + W) / (4 * a ^ 2) - κ * ((U + W) ^ 2 + 2 * U * W) / a ^ 4)) := by
    have e : 4 / a * (1 + w1 / (4 * a ^ 2) - κ * w1 ^ 2 / a ^ 4) + 4 / a * (1 + w2 / (4 * a ^ 2) - κ * w2 ^ 2 / a ^ 4)
      + (4 / a * (1 + w3 / (4 * a ^ 2) - κ * w3 ^ 2 / a ^ 4) + 4 / a * (1 + w4 / (4 * a ^ 2) - κ * w4 ^ 2 / a ^ 4))
      = 4 / a * (4 + (w1 + w2 + (w3 + w4)) / (4 * a ^ 2) - κ * (w1 ^ 2 + w2 ^ 2 + (w3 ^ 2 + w4 ^ 2)) / a ^ 4) := by ring
    rw [e, hs1, hs2]; /-> ⊢ 4 / a * (4 + 4 * (U + W) / (4 * a ^ 2) - κ * (4 * ((U + W) ^ 2 + 2 * U * W)) / a ^ 4) = … -/ ring
  have e2 : 8 * (w1 * Jf T A) + 8 * (w2 * Jf T A) + (8 * (w3 * Jf T A) + 8 * (w4 * Jf T A))
      = 32 * (Jf T A * (U + W)) := by
    calc _ = 8 * Jf T A * (w1 + w2 + (w3 + w4)) := by ring
      _ = _ := by rw [hs1]; /-> ⊢ 8 * Jf T A * (4 * (U + W)) = 32 * (Jf T A * (U + W)) -/ ring
  unfold Xi3
  --> ⊢ … ≤ 32 * (Xi2 a U W / 2 + 1 / (2 * a) * (1 + (U + W) / (4 * a ^ 2) - κ * ((U + W) ^ 2 + 2 * U * W) / a ^ 4) - KT T A + Jf T A * (U + W))
  have e3 : 32 * (Xi2 a U W / 2 + 1 / (2 * a) * (1 + (U + W) / (4 * a ^ 2) - κ * ((U + W) ^ 2 + 2 * U * W) / a ^ 4)
        - KT T A + Jf T A * (U + W))
      = 16 * Xi2 a U W + 16 * (1 / a * (1 + (U + W) / (4 * a ^ 2) - κ * ((U + W) ^ 2 + 2 * U * W) / a ^ 4))
        - 32 * KT T A + 32 * (Jf T A * (U + W)) := by
    field_simp; /-> ⊢ 32 * (Xi2 a U W * a ^ 5 * 4 + (a ^ 2 * (a ^ 2 * 4 + (U + W)) - 4 * κ * ((U + W) ^ 2 + 2 * U * W)) - 2 * a ^ 5 * 4 * KT T A + 2 * a ^ 5 * (U + W) * 4 * Jf T A) = 2 * ((Xi2 a U W * a ^ 5 * 4 + (a ^ 2 * (a ^ 2 * 4 + (U + W)) - 4 * κ * ((U + W) ^ 2 + 2 * U * W))) * 16 - 32 * a ^ 5 * 4 * KT T A + 32 * a ^ 5 * (U + W) * 4 * Jf T A) -/ ring
  rw [e3]
  --> ⊢ … ≤ 16 * Xi2 a U W + 16 * (1 / a * …) - 32 * KT T A + 32 * (Jf T A * (U + W))
  linarith

/-- monotone upper bound for `Xi` on a cell -/
def XiUp2 (a Ul Wl Uu Wu : ℝ) : ℝ :=
  1 / (2 * a) * (1 - (Ul + Wl) / (2 * a ^ 2) + 3 * ((Uu + Wu) ^ 2 + 2 * Uu * Wu) / (8 * a ^ 4))
    + a / 4 * ((a ^ 2 - (Uu + Wu)) / ((a ^ 2 - (Uu + Wu)) ^ 2 - 4 * Uu * Wu) + 1 / (a ^ 2 - (Uu + Wu)))

lemma Xi2_le_XiUp2 {a U W Ul Wl Uu Wu : ℝ} (ha : 0 < a) (hU0 : 0 ≤ U) (hW0 : 0 ≤ W)
    (h1 : Ul ≤ U) (h2 : U ≤ Uu) (h3 : Wl ≤ W) (h4 : W ≤ Wu) (hQ : 0 < a ^ 2 - (Uu + Wu))
    (hD : 0 < (a ^ 2 - (Uu + Wu)) ^ 2 - 4 * Uu * Wu) : Xi2 a U W ≤ XiUp2 a Ul Wl Uu Wu := by
  unfold Xi2 XiUp2
  --> ⊢ 1 / (2 * a) * (1 - (U + W) / (2 * a ^ 2) + 3 * ((U + W) ^ 2 + 2 * U * W) / (8 * a ^ 4)) + a / 4 * ((a ^ 2 - (U + W)) / ((a ^ 2 - (U + W)) ^ 2 - 4 * U * W) + 1 / (a ^ 2 - (U + W))) ≤ 1 / (2 * a) * (1 - (Ul + Wl) / (2 * a ^ 2) + 3 * ((Uu + Wu) ^ 2 + 2 * Uu * Wu) / (8 * a ^ 4)) + a / 4 * ((a ^ 2 - (Uu + Wu)) / ((a ^ 2 - (Uu + Wu)) ^ 2 - 4 * Uu * Wu) + 1 / (a ^ 2 - (Uu + Wu)))
  have hUW : U * W ≤ Uu * Wu := mul_le_mul h2 h4 hW0 (hU0.trans h2)
  have hQ1 : a ^ 2 - (Uu + Wu) ≤ a ^ 2 - (U + W) := by linarith
  have hD1 : 0 < (a ^ 2 - (U + W)) ^ 2 - 4 * U * W := by nlinarith
  have p1 : 1 / (2 * a) * (1 - (U + W) / (2 * a ^ 2) + 3 * ((U + W) ^ 2 + 2 * U * W) / (8 * a ^ 4))
      ≤ 1 / (2 * a) * (1 - (Ul + Wl) / (2 * a ^ 2) + 3 * ((Uu + Wu) ^ 2 + 2 * Uu * Wu) / (8 * a ^ 4)) := by
    refine mul_le_mul_of_nonneg_left ?_ (by positivity)
    --> ⊢ 1 - (U + W) / (2 * a ^ 2) + … ≤ 1 - (Ul + Wl) / (2 * a ^ 2) + …
    have a1 : (Ul + Wl) / (2 * a ^ 2) ≤ (U + W) / (2 * a ^ 2) :=
      div_le_div_of_nonneg_right (by linarith) (by positivity)
    have a2 : 3 * ((U + W) ^ 2 + 2 * U * W) / (8 * a ^ 4) ≤ 3 * ((Uu + Wu) ^ 2 + 2 * Uu * Wu) / (8 * a ^ 4) := by
      refine div_le_div_of_nonneg_right ?_ (by positivity)
      --> ⊢ 3 * ((U + W) ^ 2 + 2 * U * W) ≤ 3 * ((Uu + Wu) ^ 2 + 2 * Uu * Wu)
      have : (U + W) ^ 2 ≤ (Uu + Wu) ^ 2 := pow_le_pow_left₀ (by linarith) (by linarith) 2
      nlinarith
    linarith
  have p2 : (a ^ 2 - (U + W)) / ((a ^ 2 - (U + W)) ^ 2 - 4 * U * W)
      ≤ (a ^ 2 - (Uu + Wu)) / ((a ^ 2 - (Uu + Wu)) ^ 2 - 4 * Uu * Wu) := by
    rw [div_le_div_iff₀ (by positivity) (by positivity)]
    --> ⊢ (a ^ 2 - (U + W)) * … ≤ (a ^ 2 - (Uu + Wu)) * ((a ^ 2 - (U + W)) ^ 2 - 4 * U * W)
    set Q1 := a ^ 2 - (U + W)
    --> ⊢ Q1 * ((a ^ 2 - (Uu + Wu)) ^ 2 - 4 * Uu * Wu) ≤ (a ^ 2 - (Uu + Wu)) * (Q1 ^ 2 - 4 * U * W)
    set Q2 := a ^ 2 - (Uu + Wu)
    --> ⊢ Q1 * (Q2 ^ 2 - 4 * Uu * Wu) ≤ Q2 * (Q1 ^ 2 - 4 * U * W)
    have hQ1p : 0 < Q1 := lt_of_lt_of_le hQ hQ1
    have b1 : Q1 * Q2 * (Q2 - Q1) ≤ 0 := by
      have : 0 ≤ Q1 * Q2 := by positivity
      nlinarith
    have b2 : Q2 * (U * W) ≤ Q1 * (Uu * Wu) :=
      mul_le_mul hQ1 hUW (by positivity) hQ1p.le
    nlinarith
  have p3 : 1 / (a ^ 2 - (U + W)) ≤ 1 / (a ^ 2 - (Uu + Wu)) := one_div_le_one_div_of_le hQ hQ1
  have p4 := mul_le_mul_of_nonneg_left (add_le_add p2 p3) (by positivity : 0 ≤ a / 4)
  --> p4 : a / 4 * ((a ^ 2 - (U + W)) / ((a ^ 2 - (U + W)) ^ 2 - 4 * U * W) + 1 / (a ^ 2 - (U + W))) ≤ a / 4 * ((a ^ 2 - (Uu + Wu)) / ((a ^ 2 - (Uu + Wu)) ^ 2 - 4 * Uu * Wu) + 1 / (a ^ 2 - (Uu + Wu)))
  linarith

def XiUp (a κ Ul Wl Uu Wu : ℝ) : ℝ :=
  XiUp2 a Ul Wl Uu Wu / 2
    + 1 / (2 * a) * (1 + (Uu + Wu) / (4 * a ^ 2) - κ * ((Ul + Wl) ^ 2 + 2 * Ul * Wl) / a ^ 4)

lemma Xi_le_XiUp {a κ U W Ul Wl Uu Wu : ℝ} (ha : 0 < a) (hκ : 0 ≤ κ) (hUl : 0 ≤ Ul) (hWl : 0 ≤ Wl)
    (h1 : Ul ≤ U) (h2 : U ≤ Uu) (h3 : Wl ≤ W) (h4 : W ≤ Wu) (hQ : 0 < a ^ 2 - (Uu + Wu))
    (hD : 0 < (a ^ 2 - (Uu + Wu)) ^ 2 - 4 * Uu * Wu) : Xi3 a κ U W ≤ XiUp a κ Ul Wl Uu Wu := by
  have hU0 : 0 ≤ U := hUl.trans h1
  have hW0 : 0 ≤ W := hWl.trans h3
  have h := Xi2_le_XiUp2 ha hU0 hW0 h1 h2 h3 h4 hQ hD
  --> h : Xi2 a U W ≤ XiUp2 a Ul Wl Uu Wu
  unfold Xi3 XiUp
  --> ⊢ Xi2 a U W / 2 + 1 / (2 * a) * (1 + (U + W) / (4 * a ^ 2) - κ * ((U + W) ^ 2 + 2 * U * W) / a ^ 4) ≤ XiUp2 a Ul Wl Uu Wu / 2 + 1 / (2 * a) * (1 + (Uu + Wu) / (4 * a ^ 2) - κ * ((Ul + Wl) ^ 2 + 2 * Ul * Wl) / a ^ 4)
  have h5 : (U + W) / (4 * a ^ 2) ≤ (Uu + Wu) / (4 * a ^ 2) :=
    div_le_div_of_nonneg_right (by linarith) (by positivity)
  have h7 : κ * ((Ul + Wl) ^ 2 + 2 * Ul * Wl) / a ^ 4 ≤ κ * ((U + W) ^ 2 + 2 * U * W) / a ^ 4 := by
    refine div_le_div_of_nonneg_right (mul_le_mul_of_nonneg_left ?_ hκ) (by positivity)
    --> ⊢ (Ul + Wl) ^ 2 + 2 * Ul * Wl ≤ (U + W) ^ 2 + 2 * U * W
    have a1 : (Ul + Wl) ^ 2 ≤ (U + W) ^ 2 := pow_le_pow_left₀ (by linarith) (by linarith) 2
    have a2 : Ul * Wl ≤ U * W := mul_le_mul h1 h3 hWl hU0
    nlinarith
  have h6 := mul_le_mul_of_nonneg_left (sub_le_sub (add_le_add_left h5 1) h7) (by positivity : 0 ≤ 1 / (2 * a))
  --> h6 : 1 / (2 * a) * ((U + W) / (4 * a ^ 2) + 1 - κ * ((U + W) ^ 2 + 2 * U * W) / a ^ 4) ≤ 1 / (2 * a) * ((Uu + Wu) / (4 * a ^ 2) + 1 - κ * ((Ul + Wl) ^ 2 + 2 * Ul * Wl) / a ^ 4)
  linarith

lemma Xi2_le_Xi {a U W : ℝ} (ha : 0 < a) (hU0 : 0 ≤ U) (hW0 : 0 ≤ W) (hQ : 0 < a ^ 2 - (U + W))
    (hD : 0 < (a ^ 2 - (U + W)) ^ 2 - 4 * U * W) : Xi2 a U W ≤ Xi a U W := by
  unfold Xi2 Xi
  --> ⊢ 1 / (2 * a) * (1 - (U + W) / (2 * a ^ 2) + 3 * ((U + W) ^ 2 + 2 * U * W) / (8 * a ^ 4)) + a / 4 * ((a ^ 2 - (U + W)) / ((a ^ 2 - (U + W)) ^ 2 - 4 * U * W) + 1 / (a ^ 2 - (U + W))) ≤ 1 / (2 * a) * (1 - (U + W) / (2 * a ^ 2) + 3 * ((U + W) ^ 2 + 4 * U * W) / (8 * a ^ 4)) + a * (a ^ 2 - (U + W)) / (2 * ((a ^ 2 - (U + W)) ^ 2 - 4 * U * W))
  set Q := a ^ 2 - (U + W) with hQd
  --> ⊢ … + a / 4 * (Q / (Q ^ 2 - 4 * U * W) + 1 / Q) ≤ … + a * Q / (2 * (Q ^ 2 - 4 * U * W))
  have hUW : 0 ≤ U * W := mul_nonneg hU0 hW0
  have p1 : 1 / (2 * a) * (1 - (U + W) / (2 * a ^ 2) + 3 * ((U + W) ^ 2 + 2 * U * W) / (8 * a ^ 4))
      ≤ 1 / (2 * a) * (1 - (U + W) / (2 * a ^ 2) + 3 * ((U + W) ^ 2 + 4 * U * W) / (8 * a ^ 4)) := by
    refine mul_le_mul_of_nonneg_left ?_ (by positivity)
    --> ⊢ 1 - (U + W) / (2 * a ^ 2) + … ≤ 1 - (U + W) / (2 * a ^ 2) + …
    have : 3 * ((U + W) ^ 2 + 2 * U * W) / (8 * a ^ 4) ≤ 3 * ((U + W) ^ 2 + 4 * U * W) / (8 * a ^ 4) :=
      div_le_div_of_nonneg_right (by nlinarith) (by positivity)
    linarith
  have p2 : 1 / Q ≤ Q / (Q ^ 2 - 4 * U * W) := by
    rw [div_le_div_iff₀ hQ hD]; /-> ⊢ 1 * (Q ^ 2 - 4 * U * W) ≤ Q * Q -/ nlinarith
  have e : a * Q / (2 * (Q ^ 2 - 4 * U * W)) = a / 4 * (Q / (Q ^ 2 - 4 * U * W) + Q / (Q ^ 2 - 4 * U * W)) := by
    field_simp; /-> ⊢ 4 = 2 * (1 + 1) -/ ring
  rw [e]
  --> ⊢ … ≤ … + a / 4 * (Q / (Q ^ 2 - 4 * U * W) + Q / (Q ^ 2 - 4 * U * W))
  have := mul_le_mul_of_nonneg_left (add_le_add_left p2 (Q / (Q ^ 2 - 4 * U * W))) (by positivity : 0 ≤ a / 4)
  --> this : a / 4 * (1 / Q + Q / (Q ^ 2 - 4 * U * W)) ≤ a / 4 * (Q / (Q ^ 2 - 4 * U * W) + Q / (Q ^ 2 - 4 * U * W))
  linarith

def kapA (a Rr : ℝ) : ℝ := 1 / (2 * a) * (1 / (a ^ 2 - 4 * Rr ^ 2) - 1 / (2 * a ^ 2) + 3 * Rr ^ 2 / (2 * a ^ 4))

lemma Xi_far {a Rr U W : ℝ} (ha : 0 < a) (hU0 : 0 ≤ U) (hW0 : 0 ≤ W) (hU : U ≤ Rr ^ 2) (hW : W ≤ Rr ^ 2)
    (hfar : 4 * Rr ^ 2 < a ^ 2) : Xi a U W - 1 / a ≤ kapA a Rr * (U + W) := by
  unfold Xi kapA
  --> ⊢ 1 / (2 * a) * (1 - (U + W) / (2 * a ^ 2) + 3 * ((U + W) ^ 2 + 4 * U * W) / (8 * a ^ 4)) + a * (a ^ 2 - (U + W)) / (2 * ((a ^ 2 - (U + W)) ^ 2 - 4 * U * W)) - 1 / a ≤ 1 / (2 * a) * (1 / (a ^ 2 - 4 * Rr ^ 2) - 1 / (2 * a ^ 2) + 3 * Rr ^ 2 / (2 * a ^ 4)) * (U + W)
  set P := U + W with hP
  --> ⊢ 1 / (2 * a) * (1 - P / (2 * a ^ 2) + 3 * (P ^ 2 + 4 * U * W) / (8 * a ^ 4)) + a * (a ^ 2 - P) / (2 * ((a ^ 2 - P) ^ 2 - 4 * U * W)) - 1 / a ≤ … * P
  have hP0 : 0 ≤ P := by positivity
  have hP2 : P ≤ 2 * Rr ^ 2 := by linarith
  have hUW : 4 * U * W ≤ P ^ 2 := by nlinarith [sq_nonneg (U - W)]
  have hQ : 0 < a ^ 2 - 2 * P := by linarith
  have hQ1 : 0 < a ^ 2 - P := by linarith
  have hD : 0 < (a ^ 2 - P) ^ 2 - P ^ 2 := by nlinarith
  have hD' : 0 < (a ^ 2 - P) ^ 2 - 4 * U * W := by linarith
  have p2 : a * (a ^ 2 - P) / (2 * ((a ^ 2 - P) ^ 2 - 4 * U * W)) ≤ 1 / (2 * a) * (1 + P / (a ^ 2 - 2 * P)) := by
    have : a * (a ^ 2 - P) / (2 * ((a ^ 2 - P) ^ 2 - 4 * U * W)) ≤ a * (a ^ 2 - P) / (2 * ((a ^ 2 - P) ^ 2 - P ^ 2)) :=
      div_le_div_of_nonneg_left (by positivity) (by positivity) (by linarith)
    refine this.trans (le_of_eq ?_)
    --> ⊢ a * (a ^ 2 - P) / (2 * ((a ^ 2 - P) ^ 2 - P ^ 2)) = 1 / (2 * a) * (1 + P / (a ^ 2 - 2 * P))
    have e : (a ^ 2 - P) ^ 2 - P ^ 2 = a ^ 2 * (a ^ 2 - 2 * P) := by ring
    rw [e]
    --> ⊢ a * (a ^ 2 - P) / (2 * (a ^ 2 * (a ^ 2 - 2 * P))) = 1 / (2 * a) * (1 + P / (a ^ 2 - 2 * P))
    have e' : a ^ 2 - P = (a ^ 2 - 2 * P) + P := by ring
    rw [e']
    --> ⊢ a * (a ^ 2 - 2 * P + P) / (2 * (a ^ 2 * (a ^ 2 - 2 * P))) = 1 / (2 * a) * (1 + P / (a ^ 2 - 2 * P))
    generalize a ^ 2 - 2 * P = D at hQ
    --> D : ℝ;  hQ : 0 < D  ⊢ a * (D + P) / (2 * (a ^ 2 * D)) = 1 / (2 * a) * (1 + P / D)
    field_simp
  have p3 : P / (a ^ 2 - 2 * P) ≤ P / (a ^ 2 - 4 * Rr ^ 2) :=
    div_le_div_of_nonneg_left hP0 (by linarith) (by linarith)
  have p4 : 3 * (P ^ 2 + 4 * U * W) / (8 * a ^ 4) ≤ 3 * Rr ^ 2 / (2 * a ^ 4) * P := by
    rw [div_mul_eq_mul_div, div_le_div_iff₀ (by positivity) (by positivity)]
    --> ⊢ 3 * (P ^ 2 + 4 * U * W) * (2 * a ^ 4) ≤ 3 * Rr ^ 2 * P * (8 * a ^ 4)
    have : P ^ 2 + 4 * U * W ≤ 4 * Rr ^ 2 * P := by nlinarith
    have h4 : 0 < a ^ 4 := by positivity
    nlinarith
  have hinv : 0 < 1 / (2 * a) := by positivity
  have e1 : 1 / a = 1 / (2 * a) * 2 := by field_simp
  have e2 : P / (a ^ 2 - 4 * Rr ^ 2) = 1 / (a ^ 2 - 4 * Rr ^ 2) * P := by ring
  have e3 : P / (2 * a ^ 2) = 1 / (2 * a ^ 2) * P := by ring
  rw [e1]
  --> ⊢ … - 1 / (2 * a) * 2 ≤ …
  have : (1 - P / (2 * a ^ 2) + 3 * (P ^ 2 + 4 * U * W) / (8 * a ^ 4)) + (1 + P / (a ^ 2 - 2 * P)) - 2
      ≤ (1 / (a ^ 2 - 4 * Rr ^ 2) - 1 / (2 * a ^ 2) + 3 * Rr ^ 2 / (2 * a ^ 4)) * P := by
    rw [e3]; rw [e2] at p3; /-> p3 : P / (a ^ 2 - 2 * P) ≤ 1 / (a ^ 2 - 4 * Rr ^ 2) * P  ⊢ 1 - 1 / (2 * a ^ 2) * P + … + (1 + P / (a ^ 2 - 2 * P)) - 2 ≤ … -/ nlinarith
  nlinarith

def kap3 (a : ℝ) : ℝ := kapA a 38 / 2 + 1 / (8 * a ^ 3)

lemma Xi3_far {a U W : ℝ} (ha : 0 < a) (hU0 : 0 ≤ U) (hW0 : 0 ≤ W) (hU : U ≤ 38 ^ 2) (hW : W ≤ 38 ^ 2)
    (hfar : 4 * (38:ℝ) ^ 2 < a ^ 2) : Xi3 a 0 U W - 1 / a ≤ kap3 a * (U + W) := by
  have hX1 := Xi_far ha hU0 hW0 hU hW hfar
  --> hX1 : Xi a U W - 1 / a ≤ kapA a 38 * (U + W)
  have hX2 := Xi2_le_Xi ha hU0 hW0 (by nlinarith) (by
    --> ⊢ 0 < (a ^ 2 - (U + W)) ^ 2 - 4 * U * W
    have q1 : (2888 : ℝ) ≤ a ^ 2 - (U + W) := by nlinarith
    have q2 : U * W ≤ 38 ^ 2 * 38 ^ 2 := mul_le_mul hU hW hW0 (by norm_num)
    nlinarith)
  --> hX2 : Xi2 a U W ≤ Xi a U W
  unfold Xi3 kap3
  --> ⊢ Xi2 a U W / 2 + 1 / (2 * a) * (1 + (U + W) / (4 * a ^ 2) - 0 * ((U + W) ^ 2 + 2 * U * W) / a ^ 4) - 1 / a ≤ (kapA a 38 / 2 + 1 / (8 * a ^ 3)) * (U + W)
  have e : 1 / (2 * a) * (1 + (U + W) / (4 * a ^ 2) - 0 * ((U + W) ^ 2 + 2 * U * W) / a ^ 4)
      = 1 / (2 * a) + 1 / (8 * a ^ 3) * (U + W) := by
    field_simp; /-> ⊢ (a ^ 2 * (a ^ 2 * 4 + (U + W)) - 4 * 0 * ((U + W) ^ 2 + 2 * U * W)) * 8 = a ^ 2 * 4 * (a ^ 2 * 8 + 2 * (U + W)) -/ ring
  have e2 : 1 / a = 1 / (2 * a) + 1 / (2 * a) := by field_simp; /-> ⊢ 2 = 1 + 1 -/ ring
  rw [e]
  --> ⊢ Xi2 a U W / 2 + (1 / (2 * a) + 1 / (8 * a ^ 3) * (U + W)) - 1 / a ≤ …
  nlinarith

end

-- ==== H5 ====
open MeasureTheory Set

noncomputable section

lemma Sk_smeas (T : ℝ) : StronglyMeasurable (Sk T) := by
  unfold Sk
  --> ⊢ StronglyMeasurable fun v => c0 * ∫ (τ : ℝ) in Ioi T, Real.exp (-τ ^ 2 * ‖v‖ ^ 2)
  refine StronglyMeasurable.const_mul ?_ _
  --> ⊢ StronglyMeasurable fun v => ∫ (τ : ℝ) in Ioi T, Real.exp (-τ ^ 2 * ‖v‖ ^ 2)
  refine StronglyMeasurable.integral_prod_right (f := fun (v : Space) (τ : ℝ) => Real.exp (-τ ^ 2 * ‖v‖ ^ 2)) ?_
  --> ⊢ StronglyMeasurable (Function.uncurry fun v τ => Real.exp (-τ ^ 2 * ‖v‖ ^ 2))
  have hc : Continuous (Function.uncurry fun (v : Space) (τ : ℝ) => Real.exp (-τ ^ 2 * ‖v‖ ^ 2)) := by
    unfold Function.uncurry; /-> ⊢ Continuous fun a => (fun v τ => Real.exp (-τ ^ 2 * ‖v‖ ^ 2)) a.1 a.2 -/ fun_prop
  exact hc.stronglyMeasurable

lemma Sk_le_inv {T : ℝ} (hT : 0 < T) {v : Space} (hv : v ≠ 0) : Sk T v ≤ 1 / ‖v‖ := by
  rw [f_split hT.le hv]; /-> ⊢ Sk T v ≤ KT T v + Sk T v -/ linarith [KT_nonneg T v]

namespace Setup
variable {N : ℕ} (S : Setup N)

lemma F_eq_Fs (x : Cfg N) : S.F x = S.Fs 1 x := rfl

lemma F_sq_int : Integrable (fun x => S.F x ^ 2) := S.Fs_sq_integrable 1

lemma F_supp {x : Cfg N} (hx : S.F x ≠ 0) (l : Fin N) : ‖x l - S.c l‖ < S.δ := by
  unfold F at hx
  --> hx : ∏ i, S.β (x i - S.c i) ≠ 0
  rw [Finset.prod_ne_zero_iff] at hx
  --> hx : ∀ a ∈ Finset.univ, S.β (x a - S.c a) ≠ 0
  by_contra h
  --> h : ¬‖x l - S.c l‖ < S.δ  ⊢ False
  exact hx l (Finset.mem_univ _) (S.hs _ (not_lt.1 h))

lemma int_bdd (Φ : Cfg N → ℝ) (hm : AEStronglyMeasurable Φ volume) (C : ℝ)
    (hC : ∀ x, S.F x ≠ 0 → |Φ x| ≤ C) : Integrable (fun x => Φ x * S.F x ^ 2) := by
  refine Integrable.mono' (S.F_sq_int.const_mul C) (hm.mul S.F_sq_int.aestronglyMeasurable)
    (Filter.Eventually.of_forall (fun x => ?_))
  --> x : Cfg N  ⊢ ‖Φ x * S.F x ^ 2‖ ≤ C * S.F x ^ 2
  by_cases hx : S.F x = 0
  --> hx : S.F x = 0
  · simp [hx]
  --> hx : ¬S.F x = 0
  · rw [norm_mul, Real.norm_eq_abs, Real.norm_of_nonneg (sq_nonneg _)]
    --> ⊢ |Φ x| * S.F x ^ 2 ≤ C * S.F x ^ 2
    exact mul_le_mul_of_nonneg_right (hC x hx) (sq_nonneg _)

lemma two_site {i j : Fin N} (hij : i ≠ j) (w1 w2 : Space → ℝ) :
    ∫ x : Cfg N, (w1 (x i - S.c i) * w2 (x j - S.c j)) * S.F x ^ 2
      = S.b2 ^ N * (((∫ u, w1 u * S.β u ^ 2) / S.b2) * ((∫ u, w2 u * S.β u ^ 2) / S.b2)) := by
  have hb : S.b2 ≠ 0 := S.hb2.ne'
  set wl : Fin N → Space → ℝ := fun l => if l = i then w1 else if l = j then w2 else fun _ => 1 with hwl
  have h := S.prod_int (fun l u => wl l u * S.β u ^ 2)
  --> h : ∫ (y : Cfg N), ∏ l, wl l (y l - S.c l) * S.β (y l - S.c l) ^ 2 = ∏ l, ∫ (u : Space), wl l u * S.β u ^ 2
  have e1 : ∀ x : Cfg N, ∏ l, (wl l (x l - S.c l) * S.β (x l - S.c l) ^ 2)
      = (w1 (x i - S.c i) * w2 (x j - S.c j)) * S.F x ^ 2 := by
    intro x
    --> x : Cfg N
    rw [Finset.prod_mul_distrib, Finset.prod_pow]
    --> ⊢ (∏ x_1, wl x_1 (x x_1 - S.c x_1)) * (∏ x_1, S.β (x x_1 - S.c x_1)) ^ 2 = …
    congr 1
    --> ⊢ ∏ x_1, wl x_1 (x x_1 - S.c x_1) = w1 (x i - S.c i) * w2 (x j - S.c j)
    rw [Fintype.prod_eq_mul i j hij]
    --> ⊢ wl i (x i - S.c i) * wl j (x j - S.c j) = w1 (x i - S.c i) * w2 (x j - S.c j)
    · simp [hwl, hij.symm]
    --> ⊢ ∀ (x_1 : Fin N), x_1 ≠ i ∧ x_1 ≠ j → wl x_1 (x x_1 - S.c x_1) = 1
    · intro l hl; /-> l : Fin N;  hl : l ≠ i ∧ l ≠ j  ⊢ wl l (x l - S.c l) = 1 -/ simp [hwl, hl.1, hl.2]
  have e2 : ∏ l, ∫ u, wl l u * S.β u ^ 2
      = S.b2 ^ N * (((∫ u, w1 u * S.β u ^ 2) / S.b2) * ((∫ u, w2 u * S.β u ^ 2) / S.b2)) := by
    have : ∀ l, ∫ u, wl l u * S.β u ^ 2 = S.b2 * ((∫ u, wl l u * S.β u ^ 2) / S.b2) := by
      intro l; /-> l : Fin N -/ field_simp
    rw [Finset.prod_congr rfl (fun l _ => this l), Finset.prod_mul_distrib]
    --> ⊢ (∏ x, S.b2) * ∏ x, (∫ (u : Space), wl x u * S.β u ^ 2) / S.b2 = …
    congr 1
    --> ⊢ ∏ x, S.b2 = S.b2 ^ N
    · simp
    --> ⊢ ∏ x, (∫ (u : Space), wl x u * S.β u ^ 2) / S.b2 = (∫ (u : Space), w1 u * S.β u ^ 2) / S.b2 * ((∫ (u : Space), w2 u * S.β u ^ 2) / S.b2)
    · rw [Fintype.prod_eq_mul i j hij]
      --> ⊢ (∫ (u : Space), wl i u * S.β u ^ 2) / S.b2 * ((∫ (u : Space), wl j u * S.β u ^ 2) / S.b2) = …
      · simp [hwl, hij.symm]
      --> ⊢ ∀ (x : Fin N), x ≠ i ∧ x ≠ j → (∫ (u : Space), wl x u * S.β u ^ 2) / S.b2 = 1
      · intro l hl
        --> l : Fin N;  hl : l ≠ i ∧ l ≠ j  ⊢ (∫ (u : Space), wl l u * S.β u ^ 2) / S.b2 = 1
        simp only [hwl, hl.1, hl.2, if_false, one_mul]
        --> ⊢ (∫ (u : Space), S.β u ^ 2) / S.b2 = 1
        exact div_self hb
  simp only [e1] at h
  --> h : ∫ (y : Cfg N), w1 (y i - S.c i) * w2 (y j - S.c j) * S.F y ^ 2 = ∏ l, ∫ (u : Space), wl l u * S.β u ^ 2
  rw [h, e2]

theorem pair_gen {T : ℝ} (hT : 0 < T) {i j : Fin N} (hij : i ≠ j)
    (hrad : ∀ (g : Space ≃ₗᵢ[ℝ] Space) u, S.β (g u) = S.β u) (hδ : 0 ≤ S.δ)
    {σ : Type} (s : Finset σ) (w1 w2 : σ → Space → ℝ) (hm1 : ∀ k, Measurable (w1 k))
    (hm2 : ∀ k, Measurable (w2 k)) (C : ℝ) (hC1 : ∀ k u, ‖u‖ < S.δ → |w1 k u| ≤ C)
    (hC2 : ∀ k u, ‖u‖ < S.δ → |w2 k u| ≤ C)
    (hX : ∀ u v, ‖u‖ < S.δ → ‖v‖ < S.δ → ∃ κ, ChiOK ‖S.c i - S.c j‖ κ (‖u‖ + ‖v‖) ∧
      Xi3 ‖S.c i - S.c j‖ κ (‖u‖ ^ 2) (‖v‖ ^ 2) - 1 / ‖S.c i - S.c j‖
        + Jf T (S.c i - S.c j) * (‖u‖ ^ 2 + ‖v‖ ^ 2) ≤ ∑ k ∈ s, w1 k u * w2 k v) :
    ∫ x : Cfg N, Sk T (x i - x j) * S.F x ^ 2 ≤ S.b2 ^ N * (Sk T (S.c i - S.c j)
      + ∑ k ∈ s, ((∫ u, w1 k u * S.β u ^ 2) / S.b2) * ((∫ u, w2 k u * S.β u ^ 2) / S.b2)) := by
  set A := S.c i - S.c j with hA
  --> ⊢ … ≤ S.b2 ^ N * (Sk T A + …)
  have hsep := S.hsep i j hij
  --> hsep : 2 * S.δ < ‖S.c i - S.c j‖
  have ha : 0 < ‖A‖ := by linarith
  have hA0 : A ≠ 0 := norm_pos_iff.1 ha
  set t : Space → ℝ := fun h => Sk T (A + h) with ht
  have hxe : ∀ x : Cfg N, x i - x j = A + ((x i - S.c i) - (x j - S.c j)) := by
    intro x; rw [hA]; /-> x : Cfg N  ⊢ x i - x j = S.c i - S.c j + (x i - S.c i - (x j - S.c j)) -/ abel
  have hti : Integrable (fun x : Cfg N => t ((x i - S.c i) - (x j - S.c j)) * S.F x ^ 2) := by
    refine S.int_bdd _ ?_ (1 / (‖A‖ - 2 * S.δ)) (fun x hx => ?_)
    --> ⊢ AEStronglyMeasurable (fun x => t (x i - S.c i - (x j - S.c j))) volume
    · refine ((Sk_smeas T).measurable.comp ?_).aestronglyMeasurable
      --> ⊢ Measurable fun x => A + (x i - S.c i - (x j - S.c j))
      fun_prop
    --> x : Cfg N;  hx : S.F x ≠ 0  ⊢ |t (x i - S.c i - (x j - S.c j))| ≤ 1 / (‖A‖ - 2 * S.δ)
    · have h1 := S.F_supp hx i
      --> h1 : ‖x i - S.c i‖ < S.δ
      have h2 := S.F_supp hx j
      --> h2 : ‖x j - S.c j‖ < S.δ
      simp only [ht]
      --> ⊢ |Sk T (A + (x i - S.c i - (x j - S.c j)))| ≤ 1 / (‖A‖ - 2 * S.δ)
      set h := (x i - S.c i) - (x j - S.c j)
      --> ⊢ |Sk T (A + h)| ≤ 1 / (‖A‖ - 2 * S.δ)
      have hh : ‖h‖ < 2 * S.δ := by
        have := norm_sub_le (x i - S.c i) (x j - S.c j); /-> this : ‖x i - S.c i - (x j - S.c j)‖ ≤ ‖x i - S.c i‖ + ‖x j - S.c j‖ -/ linarith
      have hn : ‖A‖ - 2 * S.δ < ‖A + h‖ := by
        have := norm_sub_norm_le A (-h); rw [norm_neg, sub_neg_eq_add] at this; linarith
      have hp : 0 < ‖A‖ - 2 * S.δ := by linarith
      have hne : A + h ≠ 0 := norm_pos_iff.1 (hp.trans hn)
      rw [abs_of_nonneg (Sk_nonneg _ _)]
      --> ⊢ Sk T (A + h) ≤ 1 / (‖A‖ - 2 * S.δ)
      exact (Sk_le_inv hT hne).trans (one_div_le_one_div_of_le hp hn.le)
  obtain ⟨hi8, he8⟩ := S.pair_avg32 hij hrad t hti
  --> hi8 : Integrable (fun x => (sum8 t (x i - S.c i) (x j - S.c j) + sum8 t (x i - S.c i) (rot (x j - S.c j)) + (sum8 t (r45 (x i - S.c i)) (r45 (x j - S.c j)) + sum8 t (r45 (x i - S.c i)) (rot (r45 (x j - S.c j))))) * S.F x ^ 2) volume
  --> he8 : 32 * ∫ (x : Cfg N), t (x i - S.c i - (x j - S.c j)) * S.F x ^ 2 = ∫ (x : Cfg N), (sum8 t (x i - S.c i) (x j - S.c j) + sum8 t (x i - S.c i) (rot (x j - S.c j)) + (sum8 t (r45 (x i - S.c i)) (r45 (x j - S.c j)) + sum8 t (r45 (x i - S.c i)) (rot (r45 (x j - S.c j))))) * S.F x ^ 2
  have hwi : ∀ k, Integrable (fun x : Cfg N => (w1 k (x i - S.c i) * w2 k (x j - S.c j)) * S.F x ^ 2) := by
    intro k
    --> k : σ
    refine S.int_bdd _ ?_ (C * C) (fun x hx => ?_)
    --> ⊢ AEStronglyMeasurable (fun x => w1 k (x i - S.c i) * w2 k (x j - S.c j)) volume
    · exact (((hm1 k).comp (by fun_prop)).mul ((hm2 k).comp (by fun_prop))).aestronglyMeasurable
    --> x : Cfg N;  hx : S.F x ≠ 0  ⊢ |w1 k (x i - S.c i) * w2 k (x j - S.c j)| ≤ C * C
    · rw [abs_mul]
      --> ⊢ |w1 k (x i - S.c i)| * |w2 k (x j - S.c j)| ≤ C * C
      exact mul_le_mul (hC1 k _ (S.F_supp hx i)) (hC2 k _ (S.F_supp hx j)) (abs_nonneg _)
        ((abs_nonneg _).trans (hC1 k _ (S.F_supp hx i)))
  set C0 := Sk T A with hC0
  --> ⊢ … ≤ S.b2 ^ N * (C0 + …)
  have hR : Integrable (fun x : Cfg N => 32 * (C0 * S.F x ^ 2
      + ∑ k ∈ s, (w1 k (x i - S.c i) * w2 k (x j - S.c j)) * S.F x ^ 2)) :=
    ((S.F_sq_int.const_mul C0).add (integrable_finset_sum _ (fun k _ => hwi k))).const_mul 32
  have hle : ∫ x : Cfg N, ((sum8 t (x i - S.c i) (x j - S.c j)
      + sum8 t (x i - S.c i) (rot (x j - S.c j))) + (sum8 t (r45 (x i - S.c i)) (r45 (x j - S.c j))
      + sum8 t (r45 (x i - S.c i)) (rot (r45 (x j - S.c j))))) * S.F x ^ 2
      ≤ ∫ x : Cfg N, 32 * (C0 * S.F x ^ 2
        + ∑ k ∈ s, (w1 k (x i - S.c i) * w2 k (x j - S.c j)) * S.F x ^ 2) := by
    refine integral_mono hi8 hR (fun x => ?_)
    --> x : Cfg N
    --> ⊢ (sum8 t (x i - S.c i) (x j - S.c j) + sum8 t (x i - S.c i) (rot (x j - S.c j)) + (sum8 t (r45 (x i - S.c i)) (r45 (x j - S.c j)) + sum8 t (r45 (x i - S.c i)) (rot (r45 (x j - S.c j))))) * S.F x ^ 2 ≤ 32 * (C0 * S.F x ^ 2 + ∑ k ∈ s, w1 k (x i - S.c i) * w2 k (x j - S.c j) * S.F x ^ 2)
    beta_reduce
    by_cases hx : S.F x = 0
    --> hx : S.F x = 0
    · simp [hx]
    --> hx : ¬S.F x = 0
    · have h1 := S.F_supp hx i
      --> h1 : ‖x i - S.c i‖ < S.δ
      have h2 := S.F_supp hx j
      --> h2 : ‖x j - S.c j‖ < S.δ
      set u := x i - S.c i
      --> ⊢ (sum8 t u (x j - S.c j) + sum8 t u (rot (x j - S.c j)) + (sum8 t (r45 u) (r45 (x j - S.c j)) + sum8 t (r45 u) (rot (r45 (x j - S.c j))))) * S.F x ^ 2 ≤ 32 * (C0 * S.F x ^ 2 + ∑ k ∈ s, w1 k u * w2 k (x j - S.c j) * S.F x ^ 2)
      set v := x j - S.c j
      --> ⊢ (sum8 t u v + sum8 t u (rot v) + (sum8 t (r45 u) (r45 v) + sum8 t (r45 u) (rot (r45 v)))) * S.F x ^ 2 ≤ 32 * (C0 * S.F x ^ 2 + ∑ k ∈ s, w1 k u * w2 k v * S.F x ^ 2)
      obtain ⟨κ, hOK, h4⟩ := hX u v h1 h2
      --> κ : ℝ;  hOK : ChiOK ‖A‖ κ (‖u‖ + ‖v‖)
      --> h4 : Xi3 ‖A‖ κ (‖u‖ ^ 2) (‖v‖ ^ 2) - 1 / ‖A‖ + Jf T A * (‖u‖ ^ 2 + ‖v‖ ^ 2) ≤ ∑ k ∈ s, w1 k u * w2 k v
      have h3 := sum32_Sk hT A u v (by linarith) hOK
      --> h3 : sum8 (fun h => Sk T (A + h)) u v + sum8 (fun h => Sk T (A + h)) u (rot v) + (sum8 (fun h => Sk T (A + h)) (r45 u) (r45 v) + sum8 (fun h => Sk T (A + h)) (r45 u) (rot (r45 v))) ≤ 32 * (Xi3 ‖A‖ κ (‖u‖ ^ 2) (‖v‖ ^ 2) - KT T A + Jf T A * (‖u‖ ^ 2 + ‖v‖ ^ 2))
      have h5 : 1 / ‖A‖ - KT T A = Sk T A := by rw [f_split hT.le hA0]; /-> ⊢ KT T A + Sk T A - KT T A = Sk T A -/ ring
      have h8 : (sum8 t u v + sum8 t u (rot v)) + (sum8 t (r45 u) (r45 v) + sum8 t (r45 u) (rot (r45 v)))
          ≤ 32 * (C0 + ∑ k ∈ s, w1 k u * w2 k v) := by
        rw [hC0]; /-> ⊢ … ≤ 32 * (Sk T A + ∑ k ∈ s, w1 k u * w2 k v) -/ linarith
      rw [← Finset.sum_mul, ← add_mul, ← mul_assoc]
      --> ⊢ … ≤ 32 * (C0 + ∑ i ∈ s, w1 i u * w2 i v) * S.F x ^ 2
      exact mul_le_mul_of_nonneg_right h8 (sq_nonneg _)
  have hRe : ∫ x : Cfg N, 32 * (C0 * S.F x ^ 2
        + ∑ k ∈ s, (w1 k (x i - S.c i) * w2 k (x j - S.c j)) * S.F x ^ 2)
      = 32 * (S.b2 ^ N * (C0 + ∑ k ∈ s, ((∫ u, w1 k u * S.β u ^ 2) / S.b2) * ((∫ u, w2 k u * S.β u ^ 2) / S.b2))) := by
    rw [integral_const_mul, integral_add (S.F_sq_int.const_mul C0) (integrable_finset_sum _ (fun k _ => hwi k)),
      integral_const_mul, S.int_F_sq, integral_finset_sum _ (fun k _ => hwi k)]
    --> ⊢ 32 * (C0 * S.b2 ^ N + ∑ i_1 ∈ s, ∫ (a : Cfg N), w1 i_1 (a i - S.c i) * w2 i_1 (a j - S.c j) * S.F a ^ 2 ∂volume) = …
    simp_rw [S.two_site hij]
    --> ⊢ 32 * (C0 * S.b2 ^ N + ∑ x ∈ s, S.b2 ^ N * ((∫ (u : Space), w1 x u * S.β u ^ 2) / S.b2 * ((∫ (u : Space), w2 x u * S.β u ^ 2) / S.b2))) = …
    rw [← Finset.mul_sum]; /-> ⊢ 32 * (C0 * S.b2 ^ N + S.b2 ^ N * ∑ i ∈ s, (∫ (u : Space), w1 i u * S.β u ^ 2) / S.b2 * ((∫ (u : Space), w2 i u * S.β u ^ 2) / S.b2)) = … -/ ring
  have hfin : ∫ x : Cfg N, Sk T (x i - x j) * S.F x ^ 2
      = ∫ x : Cfg N, t ((x i - S.c i) - (x j - S.c j)) * S.F x ^ 2 := by
    refine integral_congr_ae (Filter.Eventually.of_forall (fun x => ?_))
    --> x : Cfg N
    --> ⊢ (fun x => Sk T (x i - x j) * S.F x ^ 2) x = (fun x => t (x i - S.c i - (x j - S.c j)) * S.F x ^ 2) x
    simp only [ht]; /-> ⊢ Sk T (x i - x j) * S.F x ^ 2 = Sk T (A + (x i - S.c i - (x j - S.c j))) * S.F x ^ 2 -/ rw [← hxe]
  rw [hfin]
  --> ⊢ ∫ (x : Cfg N), t (x i - S.c i - (x j - S.c j)) * S.F x ^ 2 ≤ …
  rw [hRe, ← he8] at hle
  --> hle : 32 * ∫ (x : Cfg N), t (x i - S.c i - (x j - S.c j)) * S.F x ^ 2 ≤ 32 * (S.b2 ^ N * (C0 + ∑ k ∈ s, (∫ (u : Space), w1 k u * S.β u ^ 2) / S.b2 * ((∫ (u : Space), w2 k u * S.β u ^ 2) / S.b2)))
  linarith

end Setup
end

-- ==== H6 ====
open MeasureTheory Set

noncomputable section

def eN (n : ℕ) : Fin (n ^ 2) ≃ Fin n × Fin n :=
  (finCongr (by ring : n ^ 2 = n * n)).trans finProdFinEquiv.symm

def cN (n : ℕ) (i : Fin (n ^ 2)) : Space := ctr (eN n i)

def latA (p q : ℤ) : Space := Lm ![(p : ℝ), (q : ℝ)]

def dz {n : ℕ} (c c' : Fin n × Fin n) : ℤ × ℤ := ((c.1 : ℤ) - (c'.1 : ℤ), (c.2 : ℤ) - (c'.2 : ℤ))

lemma ctr_sub {n : ℕ} (c c' : Fin n × Fin n) : ctr c - ctr c' = latA (dz c c').1 (dz c c').2 := by
  unfold ctr latA dz
  --> ⊢ Lm (vec c + half) - Lm (vec c' + half) = Lm ![↑(↑↑c.1 - ↑↑c'.1, ↑↑c.2 - ↑↑c'.2).1, ↑(↑↑c.1 - ↑↑c'.1, ↑↑c.2 - ↑↑c'.2).2]
  rw [← Lm_sub]
  --> ⊢ Lm (vec c + half - (vec c' + half)) = …
  congr 1
  --> ⊢ vec c + half - (vec c' + half) = ![↑(↑↑c.1 - ↑↑c'.1, ↑↑c.2 - ↑↑c'.2).1, ↑(↑↑c.1 - ↑↑c'.1, ↑↑c.2 - ↑↑c'.2).2]
  ext k; /-> k : Fin 2  ⊢ (vec c + half - (vec c' + half)) k = … k -/ fin_cases k <;> simp [vec]

lemma norm_latA_sq (p q : ℤ) : ‖latA p q‖ ^ 2 = 76.18 ^ 2 * ((p : ℝ) ^ 2 + p * q + (q : ℝ) ^ 2) := by
  unfold latA; rw [norm_Lm_sq]; /-> ⊢ 76.18 ^ 2 * (![↑p, ↑q] 0 ^ 2 + ![↑p, ↑q] 0 * ![↑p, ↑q] 1 + ![↑p, ↑q] 1 ^ 2) = … -/ simp

lemma qf_pos {p q : ℤ} (h : ¬(p = 0 ∧ q = 0)) : (1 : ℝ) ≤ (p : ℝ) ^ 2 + p * q + (q : ℝ) ^ 2 := by
  have h1 : 0 < p ^ 2 + p * q + q ^ 2 := by
    by_contra hc
    --> hc : ¬0 < p ^ 2 + p * q + q ^ 2  ⊢ False
    rw [not_lt] at hc
    --> hc : p ^ 2 + p * q + q ^ 2 ≤ 0
    have hq : q = 0 := by nlinarith [sq_nonneg (2 * p + q), sq_nonneg q]
    have hp : p = 0 := by rw [hq] at hc; /-> hc : p ^ 2 + p * 0 + 0 ^ 2 ≤ 0 -/ nlinarith [sq_nonneg p]
    exact h ⟨hp, hq⟩
  have h2 : (1 : ℤ) ≤ p ^ 2 + p * q + q ^ 2 := h1
  exact_mod_cast h2

lemma norm_latA_ge {p q : ℤ} (h : ¬(p = 0 ∧ q = 0)) : 76.18 ≤ ‖latA p q‖ := by
  have h1 := norm_latA_sq p q
  --> h1 : ‖latA p q‖ ^ 2 = 76.18 ^ 2 * (↑p ^ 2 + ↑p * ↑q + ↑q ^ 2)
  have h2 := qf_pos h
  --> h2 : 1 ≤ ↑p ^ 2 + ↑p * ↑q + ↑q ^ 2
  have : (76.18 : ℝ) ^ 2 ≤ ‖latA p q‖ ^ 2 := by rw [h1]; /-> ⊢ 76.18 ^ 2 ≤ 76.18 ^ 2 * (↑p ^ 2 + ↑p * ↑q + ↑q ^ 2) -/ nlinarith
  exact abs_le_of_sq_le_sq' this (norm_nonneg _) |>.2

lemma dz_ne {n : ℕ} {c c' : Fin n × Fin n} (h : c ≠ c') : ¬((dz c c').1 = 0 ∧ (dz c c').2 = 0) := by
  rintro ⟨h1, h2⟩
  --> h1 : (dz c c').1 = 0;  h2 : (dz c c').2 = 0  ⊢ False
  apply h
  --> ⊢ c = c'
  simp only [dz] at h1 h2
  --> h1 : ↑↑c.1 - ↑↑c'.1 = 0;  h2 : ↑↑c.2 - ↑↑c'.2 = 0
  exact Prod.ext (Fin.ext (by omega)) (Fin.ext (by omega))

lemma cN_sep (n : ℕ) {i j : Fin (n ^ 2)} (hij : i ≠ j) : 76.18 ≤ ‖cN n i - cN n j‖ := by
  unfold cN; rw [ctr_sub]
  --> ⊢ 76.18 ≤ ‖latA (dz ((eN n) i) ((eN n) j)).1 (dz ((eN n) i) ((eN n) j)).2‖
  exact norm_latA_ge (dz_ne (fun h => hij ((eN n).injective h)))

lemma form_reindex (κ : Space → ℝ) (n : ℕ) {ι ι' : Type} [Fintype ι] [Fintype ι'] (e : ι ≃ ι')
    (x : ι → Space) : form κ n x = form κ n (x ∘ e.symm) := by
  unfold form
  --> ⊢ (∑ i, ∑ j, κ (x i - x j) - 2 * ∑ i, ∫ (t : T2) in Bx n, κ (x i - Lm t)) + ∫ (t : T2) (s : T2) in Bx n, κ (Lm t - Lm s) = (∑ i, ∑ j, κ ((x ∘ ⇑e.symm) i - (x ∘ ⇑e.symm) j) - 2 * ∑ i, ∫ (t : T2) in Bx n, κ ((x ∘ ⇑e.symm) i - Lm t)) + ∫ (t : T2) (s : T2) in Bx n, κ (Lm t - Lm s)
  rw [← Equiv.sum_comp e.symm (fun i => ∑ j, κ (x i - x j)),
    ← Equiv.sum_comp e.symm (fun i => ∫ t in Bx n, κ (x i - Lm t))]
  --> ⊢ (∑ i, ∑ j, κ (x (e.symm i) - x j) - 2 * ∑ i, ∫ (t : T2) in Bx n, κ (x (e.symm i) - Lm t)) + … = …
  congr 2
  --> ⊢ ∑ i, ∑ j, κ (x (e.symm i) - x j) = ∑ i, ∑ j, κ ((x ∘ ⇑e.symm) i - (x ∘ ⇑e.symm) j)
  refine Finset.sum_congr rfl (fun i _ => ?_)
  --> i : ι';  x✝ : i ∈ Finset.univ
  --> ⊢ ∑ j, κ (x (e.symm i) - x j) = ∑ j, κ ((x ∘ ⇑e.symm) i - (x ∘ ⇑e.symm) j)
  rw [← Equiv.sum_comp e.symm (fun j => κ (x (e.symm i) - x j))]
  --> ⊢ ∑ i_1, κ (x (e.symm i) - x (e.symm i_1)) = ∑ j, κ ((x ∘ ⇑e.symm) i - (x ∘ ⇑e.symm) j)
  rfl

lemma Linv_small {u : Space} (hu : ‖u‖ ≤ 38) (k : Fin 2) : |Linv u k| ≤ 1 := by
  have h := norm_Lm_sq (Linv u)
  --> h : ‖Lm (Linv u)‖ ^ 2 = 76.18 ^ 2 * (Linv u 0 ^ 2 + Linv u 0 * Linv u 1 + Linv u 1 ^ 2)
  rw [Lm_Linv] at h
  --> h : ‖u‖ ^ 2 = 76.18 ^ 2 * (Linv u 0 ^ 2 + Linv u 0 * Linv u 1 + Linv u 1 ^ 2)
  have h2 : ‖u‖ ^ 2 ≤ 38 ^ 2 := pow_le_pow_left₀ (norm_nonneg _) hu 2
  set w0 := Linv u 0
  set w1 := Linv u 1
  have h3 : w0 ^ 2 + w0 * w1 + w1 ^ 2 ≤ 0.25 := by nlinarith
  have a0 : w0 ^ 2 ≤ 1 := by nlinarith [sq_nonneg (w0 / 2 + w1)]
  have a1 : w1 ^ 2 ≤ 1 := by nlinarith [sq_nonneg (w1 / 2 + w0)]
  fin_cases k
  --> ⊢ |Linv u ((fun i => i) ⟨0, ⋯⟩)| ≤ 1
  · exact abs_le_one_iff_mul_self_le_one.2 (by simpa [sq] using a0)
  --> ⊢ |Linv u ((fun i => i) ⟨1, ⋯⟩)| ≤ 1
  · exact abs_le_one_iff_mul_self_le_one.2 (by simpa [sq] using a1)

lemma Linv_add (r s : Space) : Linv (r + s) = Linv r + Linv s := by
  apply Lm_inj; /-> ⊢ Lm (Linv (r + s)) = Lm (Linv r + Linv s) -/ rw [Lm_add, Lm_Linv, Lm_Linv, Lm_Linv]

lemma Linv_Lm (t : T2) : Linv (Lm t) = t := Lm_inj (Lm_Linv _)

lemma int_le_of_le {g : T2 → ℝ} {C : ℝ} (hC : 0 ≤ C) (h : ∀ t ∈ Uc, g t ≤ C) : ∫ t in Uc, g t ≤ C := by
  by_cases hi : IntegrableOn g Uc
  --> hi : IntegrableOn g Uc volume
  · calc ∫ t in Uc, g t ≤ ∫ _t in Uc, C := setIntegral_mono_on hi (intU continuous_const) Uc_meas h
      _ = C := int_const_U C
  --> hi : ¬IntegrableOn g Uc volume
  · rw [integral_undef hi]; /-> ⊢ 0 ≤ C -/ exact hC

lemma Sb_sum_lower {T : ℝ} (hT : 0 < T) (n m : ℕ) (hn : 2 * m + 4 ≤ n) (u : Fin n × Fin n → Space)
    (hu : ∀ c, ‖u c‖ ≤ 38) :
    ((n : ℝ) - 2 * m - 4) ^ 2 * (∫ w in Cm m, hS T w) ≤ ∑ c, Sb T n (ctr c + u c) := by
  set sm := ∫ w in Cm m, hS T w with hsm
  --> ⊢ (↑n - 2 * ↑m - 4) ^ 2 * sm ≤ ∑ c, Sb T n (ctr c + u c)
  have hsm0 : 0 ≤ sm := integral_nonneg (fun _ => hS_nonneg _ _)
  have hn' : (2 : ℝ) * m + 4 ≤ n := by exact_mod_cast hn
  have hm0 : (0 : ℝ) ≤ m := Nat.cast_nonneg _
  set D : Set T2 := Icc (fun _ => (m : ℝ) + 2) (fun _ => (n : ℝ) - m - 2) with hD
  have hDm : MeasurableSet D := measurableSet_Icc
  have hsub : D ⊆ Bx n := by
    intro t ht
    --> t : T2;  ht : t ∈ D  ⊢ t ∈ Bx n
    simp only [hD, mem_Icc, Pi.le_def] at ht
    --> ht : (∀ (i : Fin 2), ↑m + 2 ≤ t i) ∧ ∀ (i : Fin 2), t i ≤ ↑n - ↑m - 2
    simp only [Bx, mem_Icc, Pi.le_def, Pi.zero_apply]
    --> ⊢ (∀ (i : Fin 2), 0 ≤ t i) ∧ ∀ (i : Fin 2), t i ≤ ↑n
    exact ⟨fun k => by linarith [ht.1 k], fun k => by linarith [ht.2 k]⟩
  set g : T2 → ℝ := D.indicator (fun _ => sm) with hg
  have hgi : IntegrableOn g (Bx n) :=
    ((integrable_indicator_iff hDm).2 (integrableOn_const isCompact_Icc.measure_lt_top.ne)).integrableOn
  have h1 : ∫ t in Bx n, g t = ((n : ℝ) - 2 * m - 4) ^ 2 * sm := by
    rw [hg, setIntegral_indicator hDm, inter_eq_self_of_subset_right hsub, setIntegral_const]
    --> ⊢ volume.real D • sm = (↑n - 2 * ↑m - 4) ^ 2 * sm
    have : volume.real D = ((n : ℝ) - 2 * m - 4) ^ 2 := by
      unfold Measure.real
      --> ⊢ (volume D).toReal = (↑n - 2 * ↑m - 4) ^ 2
      rw [hD, Real.volume_Icc_pi_toReal (by intro k; simp; /-> k : Fin 2  ⊢ ↑m + 2 ≤ ↑n - ↑m - 2 -/ linarith)]
      --> ⊢ ∏ i, (↑n - ↑m - 2 - (↑m + 2)) = (↑n - 2 * ↑m - 4) ^ 2
      simp; /-> ⊢ (↑n - ↑m - 2 - (↑m + 2)) ^ 2 = (↑n - 2 * ↑m - 4) ^ 2 -/ ring
    rw [this]; /-> ⊢ (↑n - 2 * ↑m - 4) ^ 2 • sm = (↑n - 2 * ↑m - 4) ^ 2 * sm -/ simp
  rw [← h1, split_cells' n g hgi]
  --> ⊢ ∑ c, ∫ (t : T2) in Uc, g (t + vec c) ≤ ∑ c, Sb T n (ctr c + u c)
  refine Finset.sum_le_sum (fun c _ => ?_)
  --> c : Fin n × Fin n;  x✝ : c ∈ Finset.univ  ⊢ ∫ (t : T2) in Uc, g (t + vec c) ≤ Sb T n (ctr c + u c)
  refine int_le_of_le (Sb_nonneg _ _ _) (fun t ht => ?_)
  --> t : T2;  ht : t ∈ Uc
  by_cases hmem : t + vec c ∈ D
  --> hmem : t + vec c ∈ D
  · rw [hg, Set.indicator_of_mem hmem]
    --> ⊢ sm ≤ Sb T n (ctr c + u c)
    have e : ctr c + u c = Lm (vec c + half + Linv (u c)) := by
      rw [Lm_add, Lm_Linv]; /-> ⊢ ctr c + u c = Lm (vec c + half) + u c -/ rfl
    rw [e]
    --> ⊢ sm ≤ Sb T n (Lm (vec c + half + Linv (u c)))
    refine Sb_interior hT n m _ (fun k => ?_)
    --> k : Fin 2  ⊢ ↑m ≤ (vec c + half + Linv (u c)) k ∧ (vec c + half + Linv (u c)) k ≤ ↑n - ↑m
    simp only [hD, mem_Icc, Pi.le_def] at hmem
    --> hmem : (∀ (i : Fin 2), ↑m + 2 ≤ (t + vec c) i) ∧ ∀ (i : Fin 2), (t + vec c) i ≤ ↑n - ↑m - 2
    simp only [Uc, mem_Icc, Pi.le_def] at ht
    --> ht : (∀ (i : Fin 2), 0 i ≤ t i) ∧ ∀ (i : Fin 2), t i ≤ 1 i
    have b1 := hmem.1 k
    --> b1 : ↑m + 2 ≤ (t + vec c) k
    have b2 := hmem.2 k
    --> b2 : (t + vec c) k ≤ ↑n - ↑m - 2
    have b3 := ht.1 k
    --> b3 : 0 k ≤ t k
    have b4 := ht.2 k
    --> b4 : t k ≤ 1 k
    have b5 := abs_le.1 (Linv_small (hu c) k)
    --> b5 : -1 ≤ Linv (u c) k ∧ Linv (u c) k ≤ 1
    simp only [Pi.add_apply, Pi.zero_apply, Pi.one_apply, half] at *
    -- integrality
    --> hmem : (∀ (i : Fin 2), ↑m + 2 ≤ t i + vec c i) ∧ ∀ (i : Fin 2), t i + vec c i ≤ ↑n - ↑m - 2
    --> ht : (∀ (i : Fin 2), 0 ≤ t i) ∧ ∀ (i : Fin 2), t i ≤ 1;  b1 : ↑m + 2 ≤ t k + vec c k
    --> b2 : t k + vec c k ≤ ↑n - ↑m - 2;  b3 : 0 ≤ t k;  b4 : t k ≤ 1
    --> ⊢ ↑m ≤ vec c k + 1 / 2 + Linv (u c) k ∧ vec c k + 1 / 2 + Linv (u c) k ≤ ↑n - ↑m
    obtain ⟨z, hz⟩ : ∃ z : ℕ, vec c k = (z : ℝ) := by
      fin_cases k
      --> b1 : ↑m + 2 ≤ t ((fun i => i) ⟨0, ⋯⟩) + vec c ((fun i => i) ⟨0, ⋯⟩)
      --> b2 : t ((fun i => i) ⟨0, ⋯⟩) + vec c ((fun i => i) ⟨0, ⋯⟩) ≤ ↑n - ↑m - 2
      --> b3 : 0 ≤ t ((fun i => i) ⟨0, ⋯⟩);  b4 : t ((fun i => i) ⟨0, ⋯⟩) ≤ 1
      --> b5 : -1 ≤ Linv (u c) ((fun i => i) ⟨0, ⋯⟩) ∧ Linv (u c) ((fun i => i) ⟨0, ⋯⟩) ≤ 1
      --> ⊢ ∃ z, vec c ((fun i => i) ⟨0, ⋯⟩) = ↑z
      · exact ⟨c.1, by simp [vec]⟩
      --> b1 : ↑m + 2 ≤ t ((fun i => i) ⟨1, ⋯⟩) + vec c ((fun i => i) ⟨1, ⋯⟩)
      --> b2 : t ((fun i => i) ⟨1, ⋯⟩) + vec c ((fun i => i) ⟨1, ⋯⟩) ≤ ↑n - ↑m - 2
      --> b3 : 0 ≤ t ((fun i => i) ⟨1, ⋯⟩);  b4 : t ((fun i => i) ⟨1, ⋯⟩) ≤ 1
      --> b5 : -1 ≤ Linv (u c) ((fun i => i) ⟨1, ⋯⟩) ∧ Linv (u c) ((fun i => i) ⟨1, ⋯⟩) ≤ 1
      --> ⊢ ∃ z, vec c ((fun i => i) ⟨1, ⋯⟩) = ↑z
      · exact ⟨c.2, by simp [vec]⟩
    rw [hz] at b1 b2 ⊢
    --> b2 : t k + ↑z ≤ ↑n - ↑m - 2;  b1 : ↑m + 2 ≤ t k + ↑z
    --> ⊢ ↑m ≤ ↑z + 1 / 2 + Linv (u c) k ∧ ↑z + 1 / 2 + Linv (u c) k ≤ ↑n - ↑m
    have c1 : (m : ℝ) + 1 ≤ z := by linarith
    constructor
    --> ⊢ ↑m ≤ ↑z + 1 / 2 + Linv (u c) k
    · linarith [b5.1]
    --> ⊢ ↑z + 1 / 2 + Linv (u c) k ≤ ↑n - ↑m
    · have c2 : (z : ℝ) + m + 2 ≤ n := by linarith
      linarith [b5.2]
  --> hmem : t + vec c ∉ D
  · rw [hg, Set.indicator_of_notMem hmem]; /-> ⊢ 0 ≤ Sb T n (ctr c + u c) -/ exact Sb_nonneg _ _ _

lemma SbL_upper {T : ℝ} (hT : 0 < T) (n : ℕ) : ∫ t in Bx n, Sb T n (Lm t) ≤ (n : ℝ) ^ 2 * sp T := by
  have hv : volume.real (Bx n) = (n : ℝ) ^ 2 := by
    unfold Measure.real Bx
    --> ⊢ (volume (Icc 0 fun x => ↑n)).toReal = ↑n ^ 2
    rw [Real.volume_Icc_pi_toReal (by intro k; /-> k : Fin 2  ⊢ 0 k ≤ (fun x => ↑n) k -/ simp)]
    --> ⊢ ∏ i, (↑n - 0 i) = ↑n ^ 2
    simp
  calc ∫ t in Bx n, Sb T n (Lm t) ≤ ∫ _t in Bx n, sp T :=
        setIntegral_mono_on (SbL_intOn hT n) (integrableOn_const (Bx_fin n)) (Bx_meas n)
          (fun t _ => Sb_le hT n _)
    _ = _ := by rw [setIntegral_const, hv]; /-> ⊢ ↑n ^ 2 • sp T = ↑n ^ 2 * sp T -/ simp

theorem V_upper {T l1 : ℝ} (hT : 0 < T) (h1 : 0 < l1) (h12 : l1 < 1 / T) (hH : 2 * 66 < 1 / T)
    (n m : ℕ) (hn : 2 * m + 4 ≤ n) (x : Fin (n ^ 2) → Space) (hx : ∀ i, ‖x i - cN n i‖ < 38) :
    coulomb n x ≤ (n : ℝ) ^ 2 * (LRa T l1 / 2 - c0 * T / 2 + sp T / 2)
      + LRb T l1 / 2 * (∑ i, ‖x i - cN n i‖ ^ 2)
      - ((n : ℝ) - 2 * m - 4) ^ 2 * (∫ w in Cm m, hS T w)
      + ∑ i, ∑ j ∈ Finset.Iio i, Sk T (x i - x j) := by
  have hdist : ∀ i j, i ≠ j → x i ≠ x j := by
    intro i j hij he
    --> i j : Fin (n ^ 2);  hij : i ≠ j;  he : x i = x j  ⊢ False
    have h3 := cN_sep n hij
    --> h3 : 76.18 ≤ ‖cN n i - cN n j‖
    have h4 : cN n i - cN n j = (x j - cN n j) - (x i - cN n i) := by rw [he]; /-> ⊢ cN n i - cN n j = x j - cN n j - (x j - cN n i) -/ abel
    rw [h4] at h3
    --> h3 : 76.18 ≤ ‖x j - cN n j - (x i - cN n i)‖
    have := norm_sub_le (x j - cN n j) (x i - cN n i)
    --> this : ‖x j - cN n j - (x i - cN n i)‖ ≤ ‖x j - cN n j‖ + ‖x i - cN n i‖
    linarith [hx i, hx j]
  rw [master hT n (n ^ 2) x hdist]
  --> ⊢ form (KT T) n x / 2 - ↑(n ^ 2) * (c0 * T) / 2 + ∑ i, ∑ j < i, Sk T (x i - x j) - ∑ i, Sb T n (x i) + (∫ (t : T2) in Bx n, Sb T n (Lm t)) / 2 ≤ …
  set u : Fin n × Fin n → Space := fun c => x ((eN n).symm c) - ctr c with hu
  have hun : ∀ c, ‖u c‖ ≤ 38 := by
    intro c
    --> c : Fin n × Fin n
    have := hx ((eN n).symm c)
    --> this : ‖x ((eN n).symm c) - cN n ((eN n).symm c)‖ < 38
    simp only [cN, Equiv.apply_symm_apply] at this
    --> this : ‖x ((eN n).symm c) - ctr c‖ < 38
    exact this.le
  have hxe : x ∘ (eN n).symm = fun c => ctr c + u c := by
    funext c; /-> c : Fin n × Fin n  ⊢ (x ∘ ⇑(eN n).symm) c = ctr c + u c -/ simp [hu]
  have f1 : form (KT T) n x ≤ (n : ℝ) ^ 2 * LRa T l1 + LRb T l1 * ∑ i, ‖x i - cN n i‖ ^ 2 := by
    rw [form_reindex (KT T) n (eN n) x, hxe]
    --> ⊢ (form (KT T) n fun c => ctr c + u c) ≤ ↑n ^ 2 * LRa T l1 + LRb T l1 * ∑ i, ‖x i - cN n i‖ ^ 2
    refine (LR_bound' hT h1 h12 hH n u hun).trans (le_of_eq ?_)
    --> ⊢ ↑n ^ 2 * LRa T l1 + LRb T l1 * ∑ c, ‖u c‖ ^ 2 = ↑n ^ 2 * LRa T l1 + LRb T l1 * ∑ i, ‖x i - cN n i‖ ^ 2
    congr 2
    --> ⊢ ∑ c, ‖u c‖ ^ 2 = ∑ i, ‖x i - cN n i‖ ^ 2
    rw [← Equiv.sum_comp (eN n).symm (fun i => ‖x i - cN n i‖ ^ 2)]
    --> ⊢ ∑ c, ‖u c‖ ^ 2 = ∑ i, ‖x ((eN n).symm i) - cN n ((eN n).symm i)‖ ^ 2
    refine Finset.sum_congr rfl (fun c _ => ?_)
    --> c : Fin n × Fin n;  x✝ : c ∈ Finset.univ
    --> ⊢ ‖u c‖ ^ 2 = ‖x ((eN n).symm c) - cN n ((eN n).symm c)‖ ^ 2
    simp [hu, cN]
  have f2 : ((n : ℝ) - 2 * m - 4) ^ 2 * (∫ w in Cm m, hS T w) ≤ ∑ i, Sb T n (x i) := by
    rw [← Equiv.sum_comp (eN n).symm (fun i => Sb T n (x i))]
    --> ⊢ (↑n - 2 * ↑m - 4) ^ 2 * ∫ (w : T2) in Cm m, hS T w ≤ ∑ i, Sb T n (x ((eN n).symm i))
    have := Sb_sum_lower hT n m hn u hun
    --> this : (↑n - 2 * ↑m - 4) ^ 2 * ∫ (w : T2) in Cm m, hS T w ≤ ∑ c, Sb T n (ctr c + u c)
    refine this.trans (le_of_eq ?_)
    --> ⊢ ∑ c, Sb T n (ctr c + u c) = ∑ i, Sb T n (x ((eN n).symm i))
    refine Finset.sum_congr rfl (fun c _ => ?_)
    --> c : Fin n × Fin n;  x✝ : c ∈ Finset.univ  ⊢ Sb T n (ctr c + u c) = Sb T n (x ((eN n).symm c))
    simp [hu]
  have f3 := SbL_upper hT n
  --> f3 : ∫ (t : T2) in Bx n, Sb T n (Lm t) ≤ ↑n ^ 2 * sp T
  push_cast
  --> ⊢ form (KT T) n x / 2 - ↑n ^ 2 * (c0 * T) / 2 + ∑ i, ∑ j < i, Sk T (x i - x j) - ∑ i, Sb T n (x i) + … ≤ …
  linarith

end

-- ==== H7 ====
open MeasureTheory Set

noncomputable section

lemma coulomb_symm (n N : ℕ) (σ : Equiv.Perm (Fin N)) (x : Fin N → Space) :
    coulomb n (x ∘ σ) = coulomb n x := by
  have hp : ∀ y : Fin N → Space, ∑ i, ∑ j ∈ Finset.Iio i, 1 / ‖y i - y j‖
      = (∑ i, ∑ j, 1 / ‖y i - y j‖) / 2 := by
    intro y
    --> y : Fin N → Space
    have := pair_sum (fun i j => 1 / ‖y i - y j‖) (fun i j => by rw [norm_sub_rev])
    --> this : ∑ i, ∑ j, 1 / ‖y i - y j‖ = 2 * ∑ i, ∑ j < i, 1 / ‖y i - y j‖ + ∑ i, 1 / ‖y i - y i‖
    simp only [sub_self, norm_zero, div_zero, Finset.sum_const_zero, add_zero] at this
    --> this : ∑ i, ∑ j, 1 / ‖y i - y j‖ = 2 * ∑ i, ∑ j < i, 1 / ‖y i - y j‖
    linarith
  unfold coulomb
  --> ⊢ ∑ i, ∑ j < i, 1 / ‖(x ∘ ⇑σ) i - (x ∘ ⇑σ) j‖ - ∑ i, background n ((x ∘ ⇑σ) i) + (∫ (t : Fin 2 → ℝ) in Icc 0 fun x => ↑n, background n (∑ k, t k • edge k)) / 2 = ∑ i, ∑ j < i, 1 / ‖x i - x j‖ - ∑ i, background n (x i) + (∫ (t : Fin 2 → ℝ) in Icc 0 fun x => ↑n, background n (∑ k, t k • edge k)) / 2
  rw [hp, hp]
  --> ⊢ (∑ i, ∑ j, 1 / ‖(x ∘ ⇑σ) i - (x ∘ ⇑σ) j‖) / 2 - ∑ i, background n ((x ∘ ⇑σ) i) + … = (∑ i, ∑ j, 1 / ‖x i - x j‖) / 2 - ∑ i, background n (x i) + …
  congr 2
  --> ⊢ (∑ i, ∑ j, 1 / ‖(x ∘ ⇑σ) i - (x ∘ ⇑σ) j‖) / 2 = (∑ i, ∑ j, 1 / ‖x i - x j‖) / 2
  · congr 1
    --> ⊢ ∑ i, ∑ j, 1 / ‖(x ∘ ⇑σ) i - (x ∘ ⇑σ) j‖ = ∑ i, ∑ j, 1 / ‖x i - x j‖
    simp only [Function.comp]
    --> ⊢ ∑ x_1, ∑ x_2, 1 / ‖x (σ x_1) - x (σ x_2)‖ = ∑ i, ∑ j, 1 / ‖x i - x j‖
    rw [Equiv.sum_comp σ (fun i => ∑ j, 1 / ‖x i - x (σ j)‖)]
    --> ⊢ ∑ i, ∑ j, 1 / ‖x i - x (σ j)‖ = ∑ i, ∑ j, 1 / ‖x i - x j‖
    exact Finset.sum_congr rfl (fun i _ => Equiv.sum_comp σ (fun j => 1 / ‖x i - x j‖))
  --> ⊢ ∑ i, background n ((x ∘ ⇑σ) i) = ∑ i, background n (x i)
  · simp only [Function.comp]
    --> ⊢ ∑ x_1, background n (x (σ x_1)) = ∑ i, background n (x i)
    exact Equiv.sum_comp σ (fun i => background n (x i))

lemma background_meas (n : ℕ) : Measurable (background n) := …  -- left out, as it's proved elsewhere

lemma coulomb_meas (n N : ℕ) : Measurable (coulomb n (N := N)) := by
  unfold coulomb
  --> ⊢ Measurable fun x => ∑ i, ∑ j < i, 1 / ‖x i - x j‖ - ∑ i, background n (x i) + (∫ (t : Fin 2 → ℝ) in Icc 0 fun x => ↑n, background n (∑ k, t k • edge k)) / 2
  have hb := background_meas n
  --> hb : Measurable (background n)
  refine ((Finset.measurable_sum _ (fun i _ => Finset.measurable_sum _ (fun j _ => ?_))).sub
    (Finset.measurable_sum _ (fun i _ => hb.comp (measurable_pi_apply i)))).add measurable_const
  --> i : Fin N;  x✝¹ : i ∈ Finset.univ;  j : Fin N;  x✝ : j ∈ Finset.Iio i
  --> ⊢ Measurable fun x => 1 / ‖x i - x j‖
  exact measurable_const.div (((measurable_pi_apply i).sub (measurable_pi_apply j)).norm)

def SN (n : ℕ) (α γ : ℝ) (hγ : 0 < γ) : Setup (n ^ 2) where
  c := cN n
  δ := 38
  β := bump 38 α γ
  hsep i j hij := by have := cN_sep n hij; /-> this : 76.18 ≤ ‖cN n i - cN n j‖  ⊢ 2 * 38 < ‖cN n i - cN n j‖ -/ linarith
  hβ := bump_contDiff
  hs u hu := bump_zero hγ (by norm_num) hu
  hb2 := by
    --> ⊢ 0 < ∫ (u : Space), bump 38 α γ u ^ 2
    have hc : Continuous (fun u => bump 38 α γ u ^ 2) := (bump_contDiff.continuous).pow 2
    refine hc.integral_pos_of_hasCompactSupport_nonneg_nonzero ?_ (fun u => sq_nonneg _) (x := 0) ?_
    --> ⊢ HasCompactSupport fun u => bump 38 α γ u ^ 2
    · exact (bump_hcs hγ (by norm_num)).comp_left (g := fun t : ℝ => t ^ 2) (by simp)
    --> ⊢ bump 38 α γ 0 ^ 2 ≠ 0
    · have : bump 38 α γ (0 : Space) = bh 38 α γ ‖(0 : Space)‖ := bump_eq hγ (by simp)
      simp only [this]
      --> ⊢ bh 38 α γ ‖0‖ ^ 2 ≠ 0
      exact pow_ne_zero 2 (Real.exp_pos _).ne'

lemma SN_rad (n : ℕ) (α γ : ℝ) (hγ : 0 < γ) (g : Space ≃ₗᵢ[ℝ] Space) (u : Space) :
    (SN n α γ hγ).β (g u) = (SN n α γ hγ).β u := by
  show bump 38 α γ (g u) = bump 38 α γ u
  unfold bump; /-> ⊢ Phi 38 α γ (‖g u‖ ^ 2) = Phi 38 α γ (‖u‖ ^ 2) -/ rw [g.norm_map]

lemma Sk_pair_le {T : ℝ} (hT : 0 < T) (n : ℕ) (x : Fin (n ^ 2) → Space) (hx : ∀ i, ‖x i - cN n i‖ < 38)
    {i j : Fin (n ^ 2)} (hij : i ≠ j) : Sk T (x i - x j) ≤ 1 / 0.18 := by
  have h3 := cN_sep n hij
  --> h3 : 76.18 ≤ ‖cN n i - cN n j‖
  have h4 : cN n i - cN n j = (x i - x j) - ((x i - cN n i) - (x j - cN n j)) := by abel
  have h5 : ‖cN n i - cN n j‖ ≤ ‖x i - x j‖ + (‖x i - cN n i‖ + ‖x j - cN n j‖) := by
    rw [h4]
    --> ⊢ ‖x i - x j - (x i - cN n i - (x j - cN n j))‖ ≤ ‖x i - x j‖ + (‖x i - cN n i‖ + ‖x j - cN n j‖)
    exact (norm_sub_le _ _).trans (add_le_add_right (norm_sub_le _ _) _)
  have h6 : 0.18 ≤ ‖x i - x j‖ := by linarith [hx i, hx j]
  have hne : x i - x j ≠ 0 := norm_pos_iff.1 (by linarith)
  exact (Sk_le_inv hT hne).trans (one_div_le_one_div_of_le (by norm_num) h6)

lemma V_integrable (n : ℕ) (hn : 4 ≤ n) (α γ : ℝ) (hγ : 0 < γ) :
    Integrable (fun x => coulomb n x * (SN n α γ hγ).F x ^ 2) := by
  set S := SN n α γ hγ
  --> ⊢ Integrable (fun x => coulomb n x * S.F x ^ 2) volume
  have hT : (0 : ℝ) < 0.001 := by norm_num
  set C1 : ℝ := ((n ^ 2 : ℕ) : ℝ) * (c0 * 0.001 / 2 + sp 0.001) with hC1
  set C2 : ℝ := (n : ℝ) ^ 2 * (LRa 0.001 1 / 2 - c0 * 0.001 / 2 + sp 0.001 / 2)
      + LRb 0.001 1 / 2 * (∑ _i : Fin (n ^ 2), (38 : ℝ) ^ 2)
      + ∑ _i : Fin (n ^ 2), ∑ _j ∈ Finset.Iio _i, (1 / 0.18 : ℝ) with hC2
  refine S.int_bdd _ (coulomb_meas n _).aestronglyMeasurable (|C1| + |C2|) (fun x hx => ?_)
  --> x : Cfg (n ^ 2);  hx : S.F x ≠ 0  ⊢ |coulomb n x| ≤ |C1| + |C2|
  have hxs : ∀ i, ‖x i - cN n i‖ < 38 := fun i => S.F_supp hx i
  have hdist : ∀ i j, i ≠ j → x i ≠ x j := by
    intro i j hij he
    --> i j : Fin (n ^ 2);  hij : i ≠ j;  he : x i = x j  ⊢ False
    have h3 := cN_sep n hij
    --> h3 : 76.18 ≤ ‖cN n i - cN n j‖
    have h4 : cN n i - cN n j = (x j - cN n j) - (x i - cN n i) := by rw [he]; abel
    rw [h4] at h3
    --> h3 : 76.18 ≤ ‖x j - cN n j - (x i - cN n i)‖
    have := norm_sub_le (x j - cN n j) (x i - cN n i)
    --> this : ‖x j - cN n j - (x i - cN n i)‖ ≤ ‖x j - cN n j‖ + ‖x i - cN n i‖
    linarith [hxs i, hxs j]
  have hI0 : 0 ≤ ∫ w in Cm 0, hS 0.001 w := integral_nonneg (fun _ => hS_nonneg _ _)
  have l1 := coulomb_lower hT n 0 (n ^ 2) (by omega) x hdist
  --> l1 : -(↑(n ^ 2) * (c0 * 1e-3 / 2 + sp 1e-3)) + ((↑n - 2 * ↑0) ^ 2 * ∫ (w : T2) in Cm 0, hS 1e-3 w) / 2 ≤ coulomb n x
  have u1 := V_upper hT (l1 := 1) (by norm_num) (by norm_num) (by norm_num) n 0 (by omega) x hxs
  --> u1 : coulomb n x ≤ (↑n ^ 2 * (LRa 1e-3 1 / 2 - c0 * 1e-3 / 2 + sp 1e-3 / 2) + LRb 1e-3 1 / 2 * ∑ i, ‖x i - cN n i‖ ^ 2 - (↑n - 2 * ↑0 - 4) ^ 2 * ∫ (w : T2) in Cm 0, hS 1e-3 w) + ∑ i, ∑ j < i, Sk 1e-3 (x i - x j)
  have u2 : ∑ i, ∑ j ∈ Finset.Iio i, Sk 0.001 (x i - x j)
      ≤ ∑ _i : Fin (n ^ 2), ∑ _j ∈ Finset.Iio _i, (1 / 0.18 : ℝ) :=
    Finset.sum_le_sum (fun i _ => Finset.sum_le_sum (fun j hj =>
      Sk_pair_le hT n x hxs (ne_of_gt (Finset.mem_Iio.1 hj))))
  have a1 : -C1 ≤ coulomb n x := by
    have : 0 ≤ ((n : ℝ) - 2 * (0 : ℕ)) ^ 2 * (∫ w in Cm 0, hS 0.001 w) / 2 := by positivity
    linarith
  have hLRb : 0 ≤ LRb 0.001 1 := by
    unfold LRb cuT
    --> ⊢ 0 ≤ Real.exp 1 * ((4 * (1 / 1e-3 / (1 / 1e-3 - 2 * 66)) + 1) * ((1 + 66 / (1 / 1e-3)) ^ 3 * (2 * Real.pi / (detL * 1))))
    have := detL_pos
    --> this : 0 < detL
    have h5 : (0:ℝ) < 1 / 0.001 / (1 / 0.001 - 2 * 66) := by norm_num
    positivity
  have u3 : LRb 0.001 1 / 2 * (∑ i, ‖x i - cN n i‖ ^ 2) ≤ LRb 0.001 1 / 2 * (∑ _i : Fin (n ^ 2), (38 : ℝ) ^ 2) :=
    mul_le_mul_of_nonneg_left (Finset.sum_le_sum (fun i _ =>
      pow_le_pow_left₀ (norm_nonneg _) (hxs i).le 2)) (by positivity)
  have a2 : coulomb n x ≤ C2 := by
    have : 0 ≤ ((n : ℝ) - 2 * (0 : ℕ) - 4) ^ 2 * (∫ w in Cm 0, hS 0.001 w) := by positivity
    linarith
  rw [abs_le]
  --> ⊢ -(|C1| + |C2|) ≤ coulomb n x ∧ coulomb n x ≤ |C1| + |C2|
  constructor
  --> ⊢ -(|C1| + |C2|) ≤ coulomb n x
  · linarith [le_abs_self C1, abs_nonneg C2]
  --> ⊢ coulomb n x ≤ |C1| + |C2|
  · linarith [le_abs_self C2, abs_nonneg C1]

/-- The integral of the potential energy, given bounds on each pair. -/
theorem V_int_upper {T l1 : ℝ} (hT : 0 < T) (h1 : 0 < l1) (h12 : l1 < 1 / T) (hH : 2 * 66 < 1 / T)
    (n m : ℕ) (hn : 2 * m + 4 ≤ n) (α γ : ℝ) (hγ : 0 < γ) (PB : Fin (n ^ 2) → Fin (n ^ 2) → ℝ)
    (hPB : ∀ i j, i ≠ j → ∫ x, Sk T (x i - x j) * (SN n α γ hγ).F x ^ 2 ≤ (SN n α γ hγ).b2 ^ (n ^ 2) * PB i j) :
    (∫ x, coulomb n x * (SN n α γ hγ).F x ^ 2) / (SN n α γ hγ).b2 ^ (n ^ 2)
      ≤ (n : ℝ) ^ 2 * (LRa T l1 / 2 - c0 * T / 2 + sp T / 2)
      + LRb T l1 / 2 * ((n : ℝ) ^ 2 * ((∫ u, ‖u‖ ^ 2 * bump 38 α γ u ^ 2) / (SN n α γ hγ).b2))
      - ((n : ℝ) - 2 * m - 4) ^ 2 * (∫ w in Cm m, hS T w) + ∑ i, ∑ j ∈ Finset.Iio i, PB i j := by
  set S := SN n α γ hγ
  --> ⊢ (∫ (x : Fin (n ^ 2) → Space), coulomb n x * S.F x ^ 2) / S.b2 ^ n ^ 2 ≤ (… + LRb T l1 / 2 * (↑n ^ 2 * (… / S.b2)) - …) + ∑ i, ∑ j < i, PB i j
  have hb : 0 < S.b2 ^ (n ^ 2) := pow_pos S.hb2 _
  set C1 : ℝ := (n : ℝ) ^ 2 * (LRa T l1 / 2 - c0 * T / 2 + sp T / 2)
      - ((n : ℝ) - 2 * m - 4) ^ 2 * (∫ w in Cm m, hS T w) with hC1
  set κ : ℝ := LRb T l1 / 2 with hκ
  --> ⊢ … ≤ (… + κ * … - …) + ∑ i, ∑ j < i, PB i j
  have hUi : ∀ i : Fin (n ^ 2), Integrable (fun x : Cfg (n ^ 2) => ‖x i - cN n i‖ ^ 2 * S.F x ^ 2) := by
    intro i
    --> i : Fin (n ^ 2)
    refine S.int_bdd _ ?_ (38 ^ 2) (fun x hx => ?_)
    --> ⊢ AEStronglyMeasurable (fun x => ‖x i - cN n i‖ ^ 2) volume
    · exact (((measurable_pi_apply i).sub_const _).norm.pow_const 2).aestronglyMeasurable
    --> x : Cfg (n ^ 2);  hx : S.F x ≠ 0  ⊢ |‖x i - cN n i‖ ^ 2| ≤ 38 ^ 2
    · rw [abs_of_nonneg (sq_nonneg _)]
      --> ⊢ ‖x i - cN n i‖ ^ 2 ≤ 38 ^ 2
      exact pow_le_pow_left₀ (norm_nonneg _) (S.F_supp hx i).le 2
  have hUv : ∀ i : Fin (n ^ 2), ∫ x : Cfg (n ^ 2), ‖x i - cN n i‖ ^ 2 * S.F x ^ 2
      = S.b2 ^ (n ^ 2) * ((∫ u, ‖u‖ ^ 2 * bump 38 α γ u ^ 2) / S.b2) := by
    intro i
    --> i : Fin (n ^ 2)
    have h := S.one_site i (fun u => ‖u‖ ^ 2 * bump 38 α γ u ^ 2)
    --> h : ∫ (y : Cfg (n ^ 2)), ‖y i - S.c i‖ ^ 2 * bump 38 α γ (y i - S.c i) ^ 2 * ∏ l ∈ Finset.univ.erase i, S.β (y l - S.c l) ^ 2 = (∫ (u : Space), ‖u‖ ^ 2 * bump 38 α γ u ^ 2) * S.b2 ^ (n ^ 2 - 1)
    have e : ∀ y : Cfg (n ^ 2), ‖y i - cN n i‖ ^ 2 * S.F y ^ 2
        = (fun u => ‖u‖ ^ 2 * bump 38 α γ u ^ 2) (y i - S.c i) * ∏ l ∈ Finset.univ.erase i, S.β (y l - S.c l) ^ 2 := by
      intro y
      --> y : Cfg (n ^ 2)
      unfold Setup.F
      --> ⊢ ‖y i - cN n i‖ ^ 2 * (∏ i, S.β (y i - S.c i)) ^ 2 = …
      rw [← Finset.prod_pow, ← Finset.mul_prod_erase Finset.univ _ (Finset.mem_univ i)]
      --> ⊢ ‖y i - cN n i‖ ^ 2 * (S.β (y i - S.c i) ^ 2 * ∏ x ∈ Finset.univ.erase i, S.β (y x - S.c x) ^ 2) = …
      show ‖y i - cN n i‖ ^ 2 * (bump 38 α γ (y i - cN n i) ^ 2 * _) = ‖y i - cN n i‖ ^ 2 * bump 38 α γ (y i - cN n i) ^ 2 * _
      --> ⊢ ‖y i - cN n i‖ ^ 2 * (bump 38 α γ (y i - cN n i) ^ 2 * …) = ‖y i - cN n i‖ ^ 2 * bump 38 α γ (y i - cN n i) ^ 2 * …
      ring
    simp_rw [e]
    --> ⊢ ∫ (x : Cfg (n ^ 2)), ‖x i - S.c i‖ ^ 2 * bump 38 α γ (x i - S.c i) ^ 2 * ∏ l ∈ Finset.univ.erase i, S.β (x l - S.c l) ^ 2 = …
    rw [h]
    --> ⊢ … * S.b2 ^ (n ^ 2 - 1) = S.b2 ^ n ^ 2 * ((∫ (u : Space), ‖u‖ ^ 2 * bump 38 α γ u ^ 2) / S.b2)
    have hpos : 0 < n ^ 2 := Fin.pos i
    have hp : S.b2 ^ (n ^ 2) = S.b2 * S.b2 ^ (n ^ 2 - 1) := by
      rw [← pow_succ']; congr 1; /-> ⊢ n ^ 2 = n ^ 2 - 1 + 1 -/ omega
    rw [hp]
    --> ⊢ … = S.b2 * S.b2 ^ (n ^ 2 - 1) * …
    have := S.hb2.ne'
    --> this : ∫ (u : Space), S.β u ^ 2 ≠ 0
    have hb2' : S.b2 ≠ 0 := this
    field_simp
  have hUsum : Integrable (fun x : Cfg (n ^ 2) => κ * ∑ i, ‖x i - cN n i‖ ^ 2 * S.F x ^ 2) :=
    (integrable_finset_sum _ (fun i _ => hUi i)).const_mul κ
  have hSi : ∀ i j : Fin (n ^ 2), i ≠ j → Integrable (fun x : Cfg (n ^ 2) => Sk T (x i - x j) * S.F x ^ 2) := by
    intro i j hij
    --> i j : Fin (n ^ 2);  hij : i ≠ j
    refine S.int_bdd _ ?_ (1 / 0.18) (fun x hx => ?_)
    --> ⊢ AEStronglyMeasurable (fun x => Sk T (x i - x j)) volume
    · exact ((Sk_smeas T).measurable.comp ((measurable_pi_apply i).sub (measurable_pi_apply j))).aestronglyMeasurable
    --> x : Cfg (n ^ 2);  hx : S.F x ≠ 0  ⊢ |Sk T (x i - x j)| ≤ 1 / 0.18
    · rw [abs_of_nonneg (Sk_nonneg _ _)]
      --> ⊢ Sk T (x i - x j) ≤ 1 / 0.18
      exact Sk_pair_le hT n x (fun i => S.F_supp hx i) hij
  have hsum : Integrable (fun x : Cfg (n ^ 2) => ∑ i, ∑ j ∈ Finset.Iio i, Sk T (x i - x j) * S.F x ^ 2) :=
    integrable_finset_sum _ (fun i _ => integrable_finset_sum _ (fun j hj =>
      hSi i j (ne_of_gt (Finset.mem_Iio.1 hj))))
  have hle : ∫ x, coulomb n x * S.F x ^ 2
      ≤ ∫ x, ((C1 * S.F x ^ 2 + κ * ∑ i, ‖x i - cN n i‖ ^ 2 * S.F x ^ 2)
          + ∑ i, ∑ j ∈ Finset.Iio i, Sk T (x i - x j) * S.F x ^ 2) := by
    refine integral_mono (V_integrable n (by omega) α γ hγ) (((S.F_sq_int.const_mul C1).add hUsum).add hsum) (fun x => ?_)
    --> x : Fin (n ^ 2) → Space  ⊢ coulomb n x * S.F x ^ 2 ≤ …
    beta_reduce
    by_cases hx : S.F x = 0
    --> hx : S.F x = 0
    · simp [hx]
    --> hx : ¬S.F x = 0
    · have := V_upper hT h1 h12 hH n m hn x (fun i => S.F_supp hx i)
      --> this : coulomb n x ≤ (↑n ^ 2 * (LRa T l1 / 2 - c0 * T / 2 + sp T / 2) + LRb T l1 / 2 * ∑ i, ‖x i - cN n i‖ ^ 2 - (↑n - 2 * ↑m - 4) ^ 2 * ∫ (w : T2) in Cm m, hS T w) + ∑ i, ∑ j < i, Sk T (x i - x j)
      have h2 := mul_le_mul_of_nonneg_right this (sq_nonneg (S.F x))
      --> h2 : coulomb n x * S.F x ^ 2 ≤ ((↑n ^ 2 * (LRa T l1 / 2 - c0 * T / 2 + sp T / 2) + LRb T l1 / 2 * ∑ i, ‖x i - cN n i‖ ^ 2 - (↑n - 2 * ↑m - 4) ^ 2 * ∫ (w : T2) in Cm m, hS T w) + ∑ i, ∑ j < i, Sk T (x i - x j)) * S.F x ^ 2
      refine h2.trans (le_of_eq ?_)
      --> ⊢ ((↑n ^ 2 * (LRa T l1 / 2 - c0 * T / 2 + sp T / 2) + LRb T l1 / 2 * ∑ i, ‖x i - cN n i‖ ^ 2 - (↑n - 2 * ↑m - 4) ^ 2 * ∫ (w : T2) in Cm m, hS T w) + ∑ i, ∑ j < i, Sk T (x i - x j)) * S.F x ^ 2 = …
      rw [add_mul, Finset.sum_mul]
      --> ⊢ … * S.F x ^ 2 + ∑ i, (∑ j < i, Sk T (x i - x j)) * S.F x ^ 2 = …
      congr 1
      --> ⊢ (↑n ^ 2 * (LRa T l1 / 2 - c0 * T / 2 + sp T / 2) + LRb T l1 / 2 * ∑ i, ‖x i - cN n i‖ ^ 2 - (↑n - 2 * ↑m - 4) ^ 2 * ∫ (w : T2) in Cm m, hS T w) * S.F x ^ 2 = C1 * S.F x ^ 2 + κ * ∑ i, ‖x i - cN n i‖ ^ 2 * S.F x ^ 2
      · rw [hC1, hκ, ← Finset.sum_mul]; /-> ⊢ … = (↑n ^ 2 * (LRa T l1 / 2 - c0 * T / 2 + sp T / 2) - (↑n - 2 * ↑m - 4) ^ 2 * ∫ (w : T2) in Cm m, hS T w) * S.F x ^ 2 + LRb T l1 / 2 * ((∑ i, ‖x i - cN n i‖ ^ 2) * S.F x ^ 2) -/ ring
      --> ⊢ ∑ i, (∑ j < i, Sk T (x i - x j)) * S.F x ^ 2 = ∑ i, ∑ j < i, Sk T (x i - x j) * S.F x ^ 2
      · exact Finset.sum_congr rfl (fun i _ => Finset.sum_mul _ _ _)
  have hCU : Integrable (fun x : Cfg (n ^ 2) => C1 * S.F x ^ 2 + κ * ∑ i, ‖x i - cN n i‖ ^ 2 * S.F x ^ 2) :=
    (S.F_sq_int.const_mul C1).add hUsum
  rw [integral_add hCU hsum, integral_add (S.F_sq_int.const_mul C1) hUsum,
    integral_const_mul, S.int_F_sq, integral_const_mul, integral_finset_sum _ (fun i _ => hUi i),
    Finset.sum_congr rfl (fun i _ => hUv i),
    integral_finset_sum _ (fun i _ => integrable_finset_sum _ (fun j hj =>
      hSi i j (ne_of_gt (Finset.mem_Iio.1 hj))))] at hle
  --> hle : … ≤ C1 * S.b2 ^ n ^ 2 + κ * ∑ i, S.b2 ^ n ^ 2 * ((∫ (u : Space), ‖u‖ ^ 2 * bump 38 α γ u ^ 2) / S.b2) + ∑ i, ∫ (a : Cfg (n ^ 2)), ∑ i_1 < i, Sk T (a i - a i_1) * S.F a ^ 2 ∂volume
  have h3 : ∑ i, ∫ x : Cfg (n ^ 2), ∑ j ∈ Finset.Iio i, Sk T (x i - x j) * S.F x ^ 2
      ≤ S.b2 ^ (n ^ 2) * ∑ i, ∑ j ∈ Finset.Iio i, PB i j := by
    rw [Finset.mul_sum]
    --> ⊢ ∑ i, ∫ (x : Cfg (n ^ 2)), ∑ j < i, Sk T (x i - x j) * S.F x ^ 2 ≤ ∑ i, S.b2 ^ n ^ 2 * ∑ j < i, PB i j
    refine Finset.sum_le_sum (fun i _ => ?_)
    --> i : Fin (n ^ 2);  x✝ : i ∈ Finset.univ
    --> ⊢ ∫ (x : Cfg (n ^ 2)), ∑ j < i, Sk T (x i - x j) * S.F x ^ 2 ≤ S.b2 ^ n ^ 2 * ∑ j < i, PB i j
    rw [integral_finset_sum _ (fun j hj => hSi i j (ne_of_gt (Finset.mem_Iio.1 hj))), Finset.mul_sum]
    --> ⊢ ∑ i_1 < i, ∫ (a : Cfg (n ^ 2)), Sk T (a i - a i_1) * S.F a ^ 2 ∂volume ≤ ∑ i_1 < i, S.b2 ^ n ^ 2 * PB i i_1
    exact Finset.sum_le_sum (fun j hj => hPB i j (ne_of_gt (Finset.mem_Iio.1 hj)))
  rw [div_le_iff₀ hb]
  --> ⊢ ∫ (x : Fin (n ^ 2) → Space), coulomb n x * S.F x ^ 2 ≤ (… + ∑ i, ∑ j < i, PB i j) * S.b2 ^ n ^ 2
  simp only [Finset.sum_const, Finset.card_univ, Fintype.card_fin, nsmul_eq_mul] at hle
  --> hle : … ≤ C1 * S.b2 ^ n ^ 2 + κ * (↑(n ^ 2) * (S.b2 ^ n ^ 2 * …)) + …
  push_cast at hle
  --> hle : … ≤ C1 * S.b2 ^ n ^ 2 + κ * (↑n ^ 2 * …) + …
  nlinarith

end

-- ==== H8 ====
open MeasureTheory Set

noncomputable section

def rk (k : ℕ) : ℝ := 0.02375 * k
def yk (k : ℕ) : ℝ := 1 / (1444 - rk k ^ 2)
def bh2 (α γ : ℝ) (k : ℕ) : ℝ := Real.exp (-2 * α * rk k ^ 2 - 2 * γ * yk k)
def areaN (k : ℕ) : ℝ := Real.pi * (rk (k + 1) ^ 2 - rk k ^ 2)
def qb (α γ : ℝ) (k : ℕ) : ℝ := bh2 α γ k * areaN k
def Yk (γ : ℝ) (k : ℕ) : ℝ := (if 2 / γ ≤ yk k then yk k ^ 2 else yk (k + 1) ^ 2) * Real.exp (-γ * yk k)
def kd (α γ : ℝ) (k : ℕ) : ℝ :=
  4 * rk (k + 1) ^ 2 * Real.exp (-2 * α * rk k ^ 2) * (α * Real.exp (-γ * yk k) + γ * Yk γ k) ^ 2

lemma areaN_eq (k : ℕ) : areaN k = areaK 0.02375 k := by
  unfold areaN areaK rk; push_cast; /-> ⊢ Real.pi * ((2375e-5 * (↑k + 1)) ^ 2 - (2375e-5 * ↑k) ^ 2) = Real.pi * (((↑k + 1) * 2375e-5) ^ 2 - (↑k * 2375e-5) ^ 2) -/ ring

lemma rk_lt {k : ℕ} (hk : k < 1600) : rk k < 38 := by
  unfold rk
  --> ⊢ 2375e-5 * ↑k < 38
  have : (k : ℝ) ≤ 1599 := by exact_mod_cast Nat.le_of_lt_succ hk
  linarith

lemma rk_le {k : ℕ} (hk : k ≤ 1600) : rk k ≤ 38 := by
  unfold rk
  --> ⊢ 2375e-5 * ↑k ≤ 38
  have : (k : ℝ) ≤ 1600 := by exact_mod_cast hk
  linarith

lemma rk_nonneg (k : ℕ) : 0 ≤ rk k := by unfold rk; /-> ⊢ 0 ≤ 2375e-5 * ↑k -/ positivity

lemma mem_ann_iff {k : ℕ} {u : Space} : u ∈ ann 0.02375 k ↔ rk k ≤ ‖u‖ ∧ ‖u‖ < rk (k + 1) := by
  unfold ann rk; push_cast
  --> ⊢ u ∈ {u | ↑k * 2375e-5 ≤ ‖u‖ ∧ ‖u‖ < (↑k + 1) * 2375e-5} ↔ 2375e-5 * ↑k ≤ ‖u‖ ∧ ‖u‖ < 2375e-5 * (↑k + 1)
  constructor
  --> ⊢ u ∈ {u | ↑k * 2375e-5 ≤ ‖u‖ ∧ ‖u‖ < (↑k + 1) * 2375e-5} → 2375e-5 * ↑k ≤ ‖u‖ ∧ ‖u‖ < 2375e-5 * (↑k + 1)
  · rintro ⟨a, b⟩; /-> a : ↑k * 2375e-5 ≤ ‖u‖;  b : ‖u‖ < (↑k + 1) * 2375e-5 -/ exact ⟨by linarith, by linarith⟩
  --> ⊢ 2375e-5 * ↑k ≤ ‖u‖ ∧ ‖u‖ < 2375e-5 * (↑k + 1) → u ∈ {u | ↑k * 2375e-5 ≤ ‖u‖ ∧ ‖u‖ < (↑k + 1) * 2375e-5}
  · rintro ⟨a, b⟩; /-> a : 2375e-5 * ↑k ≤ ‖u‖;  b : ‖u‖ < 2375e-5 * (↑k + 1) -/ exact ⟨by linarith, by linarith⟩

lemma bh_sq (α γ : ℝ) (k : ℕ) : bh 38 α γ (rk k) ^ 2 = bh2 α γ k := by
  unfold bh bh2 yk
  --> ⊢ Real.exp (-α * rk k ^ 2 - γ / (38 ^ 2 - rk k ^ 2)) ^ 2 = Real.exp (-2 * α * rk k ^ 2 - 2 * γ * (1 / (1444 - rk k ^ 2)))
  rw [← Real.exp_nat_mul]
  --> ⊢ Real.exp (↑2 * …) = …
  congr 1
  --> ⊢ ↑2 * (-α * rk k ^ 2 - γ / (38 ^ 2 - rk k ^ 2)) = -2 * α * rk k ^ 2 - 2 * γ * (1 / (1444 - rk k ^ 2))
  push_cast; norm_num; /-> ⊢ 2 * (-(α * rk k ^ 2) - γ / (1444 - rk k ^ 2)) = -(2 * α * rk k ^ 2) - 2 * γ * (1444 - rk k ^ 2)⁻¹ -/ ring

variable {α γ : ℝ}

lemma bump_sq_le (hα : 0 ≤ α) (hγ : 0 < γ) {k : ℕ} (hk : k < 1600) {u : Space} (hu : u ∈ ann 0.02375 k) :
    bump 38 α γ u ^ 2 ≤ bh2 α γ k := by
  obtain ⟨h1, h2⟩ := mem_ann_iff.1 hu
  --> h1 : rk k ≤ ‖u‖;  h2 : ‖u‖ < rk (k + 1)
  have h3 : ‖u‖ < 38 := lt_of_lt_of_le h2 (rk_le hk)
  rw [bump_eq hγ h3, ← bh_sq]
  --> ⊢ bh 38 α γ ‖u‖ ^ 2 ≤ bh 38 α γ (rk k) ^ 2
  exact pow_le_pow_left₀ (Real.exp_pos _).le (bh_anti hα hγ (rk_nonneg k) h1 h3) 2

lemma bump_sq_ge (hα : 0 ≤ α) (hγ : 0 < γ) {k : ℕ} (hk : k < 1599) {u : Space} (hu : u ∈ ann 0.02375 k) :
    bh2 α γ (k + 1) ≤ bump 38 α γ u ^ 2 := by
  obtain ⟨h1, h2⟩ := mem_ann_iff.1 hu
  --> h1 : rk k ≤ ‖u‖;  h2 : ‖u‖ < rk (k + 1)
  have h4 : rk (k + 1) < 38 := rk_lt (by omega)
  have h3 : ‖u‖ < 38 := h2.trans h4
  rw [bump_eq hγ h3, ← bh_sq]
  --> ⊢ bh 38 α γ (rk (k + 1)) ^ 2 ≤ bh 38 α γ ‖u‖ ^ 2
  exact pow_le_pow_left₀ (Real.exp_pos _).le (bh_anti hα hγ (norm_nonneg _) h2.le h4) 2

lemma b2_lower (hα : 0 ≤ α) (hγ : 0 < γ) :
    ∑ k ∈ Finset.range 1599, bh2 α γ (k + 1) * areaN k ≤ ∫ u, bump 38 α γ u ^ 2 := by
  simp_rw [areaN_eq]
  --> ⊢ ∑ x ∈ Finset.range 1599, bh2 α γ (x + 1) * areaK 2375e-5 x ≤ ∫ (u : Space), bump 38 α γ u ^ 2
  exact ann_lower (by norm_num) 1599 _ (fun u => sq_nonneg _) (bump_sq_int hγ (by norm_num)) _
    (fun k hk u hu => bump_sq_ge hα hγ hk hu)

lemma out_zero (hγ : 0 < γ) {u : Space} (hu : ((1600 : ℕ) : ℝ) * 0.02375 ≤ ‖u‖) : bump 38 α γ u = 0 :=
  bump_zero hγ (by norm_num) (by norm_num at hu; /-> hu : 38 ≤ ‖u‖  ⊢ 38 ≤ ‖u‖ -/ linarith)

lemma q_upper (hα : 0 ≤ α) (hγ : 0 < γ) {k : ℕ} (hk : k < 1600) :
    ∫ u, ind 0.02375 k u * bump 38 α γ u ^ 2 ≤ qb α γ k := by
  have h1 : ∫ u, ind 0.02375 k u * bump 38 α γ u ^ 2 ≤ ∫ u, bh2 α γ k * ind 0.02375 k u := by
    refine integral_mono_of_nonneg (Filter.Eventually.of_forall (fun u =>
      mul_nonneg (ind_nonneg _ _ _) (sq_nonneg _))) ((ind_int _ _).const_mul _)
      (Filter.Eventually.of_forall (fun u => ?_))
    --> u : Space
    --> ⊢ (fun u => ind 2375e-5 k u * bump 38 α γ u ^ 2) u ≤ (fun u => bh2 α γ k * ind 2375e-5 k u) u
    beta_reduce
    --> ⊢ ind 2375e-5 k u * bump 38 α γ u ^ 2 ≤ bh2 α γ k * ind 2375e-5 k u
    by_cases hu : u ∈ ann 0.02375 k
    --> hu : u ∈ ann 2375e-5 k
    · rw [ind_of_mem hu]; /-> ⊢ 1 * bump 38 α γ u ^ 2 ≤ bh2 α γ k * 1 -/ linarith [bump_sq_le hα hγ hk hu]
    --> hu : u ∉ ann 2375e-5 k
    · simp [ind, hu]
  rw [integral_const_mul, int_ind (by norm_num)] at h1
  --> h1 : ∫ (u : Space), ind 2375e-5 k u * bump 38 α γ u ^ 2 ≤ bh2 α γ k * areaK 2375e-5 k
  unfold qb; rw [areaN_eq]; /-> ⊢ ∫ (u : Space), ind 2375e-5 k u * bump 38 α γ u ^ 2 ≤ bh2 α γ k * areaK 2375e-5 k -/ exact h1

lemma q_nonneg (k : ℕ) : 0 ≤ ∫ u, ind 0.02375 k u * bump 38 α γ u ^ 2 :=
  integral_nonneg (fun u => mul_nonneg (ind_nonneg _ _ _) (sq_nonneg _))

lemma bh2_nonneg (k : ℕ) : 0 ≤ bh2 α γ k := (Real.exp_pos _).le

lemma m2_upper (hα : 0 ≤ α) (hγ : 0 < γ) :
    ∫ u, ‖u‖ ^ 2 * bump 38 α γ u ^ 2 ≤ ∑ k ∈ Finset.range 1600, rk (k + 1) ^ 2 * qb α γ k := by
  have h := ann_upper (Δ := 0.02375) (by norm_num) 1600 (fun u => ‖u‖ ^ 2 * bump 38 α γ u ^ 2)
    (fun u => by positivity) (fun k => rk (k + 1) ^ 2 * bh2 α γ k)
    (fun k => mul_nonneg (sq_nonneg _) (bh2_nonneg k))
    (fun k hk u hu => by
      --> k : ℕ;  hk : k < 1600;  u : Space;  hu : u ∈ ann 2375e-5 k
      --> ⊢ ‖u‖ ^ 2 * bump 38 α γ u ^ 2 ≤ rk (k + 1) ^ 2 * bh2 α γ k
      obtain ⟨h1, h2⟩ := mem_ann_iff.1 hu
      --> h1 : rk k ≤ ‖u‖;  h2 : ‖u‖ < rk (k + 1)
      exact mul_le_mul (pow_le_pow_left₀ (norm_nonneg _) h2.le 2) (bump_sq_le hα hγ hk hu)
        (sq_nonneg _) (sq_nonneg _))
    (fun u hu => by simp [out_zero hγ hu])
  --> h : ∫ (u : Space), ‖u‖ ^ 2 * bump 38 α γ u ^ 2 ≤ ∑ k ∈ Finset.range 1600, rk (k + 1) ^ 2 * bh2 α γ k * areaK 2375e-5 k
  refine h.trans (le_of_eq ?_)
  --> ⊢ ∑ k ∈ Finset.range 1600, rk (k + 1) ^ 2 * bh2 α γ k * areaK 2375e-5 k = …
  refine Finset.sum_congr rfl (fun k _ => ?_)
  --> k : ℕ;  x✝ : k ∈ Finset.range 1600
  --> ⊢ rk (k + 1) ^ 2 * bh2 α γ k * areaK 2375e-5 k = rk (k + 1) ^ 2 * qb α γ k
  unfold qb; rw [areaN_eq]; /-> ⊢ rk (k + 1) ^ 2 * bh2 α γ k * areaK 2375e-5 k = rk (k + 1) ^ 2 * (bh2 α γ k * areaK 2375e-5 k) -/ ring

lemma yk_pos {k : ℕ} (hk : k < 1600) : 0 < yk k := by
  unfold yk
  --> ⊢ 0 < 1 / (1444 - rk k ^ 2)
  have := rk_lt hk
  --> this : rk k < 38
  have h0 := rk_nonneg k
  --> h0 : 0 ≤ rk k
  have : rk k ^ 2 < 1444 := by nlinarith
  exact one_div_pos.2 (by linarith)

lemma KD_le (hα : 0 ≤ α) (hγ : 0 < γ) (h99 : 2 / γ ≤ yk 1599) {k : ℕ} (hk : k < 1600) {u : Space}
    (hu : u ∈ ann 0.02375 k) :
    4 * ‖u‖ ^ 2 * (deriv (Phi 38 α γ) (‖u‖ ^ 2)) ^ 2 ≤ kd α γ k := by
  obtain ⟨h1, h2⟩ := mem_ann_iff.1 hu
  --> h1 : rk k ≤ ‖u‖;  h2 : ‖u‖ < rk (k + 1)
  have h3 : ‖u‖ < 38 := lt_of_lt_of_le h2 (rk_le hk)
  have hs : ‖u‖ ^ 2 < (38 : ℝ) ^ 2 := pow_lt_pow_left₀ h3 (norm_nonneg _) (by norm_num)
  have hrk0 := rk_nonneg k
  --> hrk0 : 0 ≤ rk k
  have hsq1 : rk k ^ 2 ≤ ‖u‖ ^ 2 := pow_le_pow_left₀ hrk0 h1 2
  have hsq2 : ‖u‖ ^ 2 ≤ rk (k + 1) ^ 2 := pow_le_pow_left₀ (norm_nonneg _) h2.le 2
  rw [Phi_deriv hγ hs, Phi_eq hγ hs]
  --> ⊢ 4 * ‖u‖ ^ 2 * (Real.exp (-α * ‖u‖ ^ 2 - γ / (38 ^ 2 - ‖u‖ ^ 2)) * (-α - γ / (38 ^ 2 - ‖u‖ ^ 2) ^ 2)) ^ 2 ≤ kd α γ k
  set s := ‖u‖ ^ 2 with hsdef
  --> ⊢ 4 * s * (Real.exp (-α * s - γ / (38 ^ 2 - s)) * (-α - γ / (38 ^ 2 - s) ^ 2)) ^ 2 ≤ kd α γ k
  set y := 1 / ((38 : ℝ) ^ 2 - s) with hy
  have hden : 0 < (38 : ℝ) ^ 2 - s := by linarith
  have hy0 : 0 < y := one_div_pos.2 hden
  have hyk : yk k ≤ y := by
    unfold yk; rw [hy]
    --> ⊢ 1 / (1444 - rk k ^ 2) ≤ 1 / (38 ^ 2 - s)
    exact one_div_le_one_div_of_le hden (by norm_num; /-> ⊢ 1444 ≤ 1444 - rk k ^ 2 + s -/ linarith)
  have hyk0 := yk_pos hk
  --> hyk0 : 0 < yk k
  have e1 : γ / ((38 : ℝ) ^ 2 - s) = γ * y := by rw [hy]; /-> ⊢ γ / (38 ^ 2 - s) = γ * (1 / (38 ^ 2 - s)) -/ ring
  have e2 : γ / ((38 : ℝ) ^ 2 - s) ^ 2 = γ * y ^ 2 := by rw [hy]; /-> ⊢ γ / (38 ^ 2 - s) ^ 2 = γ * (1 / (38 ^ 2 - s)) ^ 2 -/ field_simp
  rw [e1, e2]
  --> ⊢ 4 * s * (Real.exp (-α * s - γ * y) * (-α - γ * y ^ 2)) ^ 2 ≤ kd α γ k
  have e3 : Real.exp (-α * s - γ * y) = Real.exp (-α * s) * Real.exp (-γ * y) := by
    rw [← Real.exp_add]; congr 1; /-> ⊢ -α * s - γ * y = -α * s + -γ * y -/ ring
  rw [e3]
  --> ⊢ 4 * s * (Real.exp (-α * s) * Real.exp (-γ * y) * (-α - γ * y ^ 2)) ^ 2 ≤ kd α γ k
  have hE : Real.exp (-γ * y) ≤ Real.exp (-γ * yk k) := Real.exp_le_exp.2 (by nlinarith)
  have hY : y ^ 2 * Real.exp (-γ * y) ≤ Yk γ k := by
    unfold Yk
    --> ⊢ y ^ 2 * Real.exp (-γ * y) ≤ (if 2 / γ ≤ yk k then yk k ^ 2 else yk (k + 1) ^ 2) * Real.exp (-γ * yk k)
    split_ifs with hc
    --> hc : 2 / γ ≤ yk k  ⊢ y ^ 2 * Real.exp (-γ * y) ≤ yk k ^ 2 * Real.exp (-γ * yk k)
    · exact sq_exp_anti hγ hc hyk
    --> hc : ¬2 / γ ≤ yk k  ⊢ y ^ 2 * Real.exp (-γ * y) ≤ yk (k + 1) ^ 2 * Real.exp (-γ * yk k)
    · have hk98 : k < 1599 := by
        by_contra hcon
        --> hcon : ¬k < 1599  ⊢ False
        have : k = 1599 := by omega
        rw [this] at hc; /-> hc : ¬2 / γ ≤ yk 1599 -/ exact hc h99
      have hlt : rk (k + 1) < 38 := rk_lt (by omega)
      have hr0 := rk_nonneg (k + 1)
      --> hr0 : 0 ≤ rk (k + 1)
      have hden2 : 0 < 1444 - rk (k + 1) ^ 2 := by nlinarith
      have hy2 : y ≤ yk (k + 1) := by
        unfold yk; rw [hy]
        --> ⊢ 1 / (38 ^ 2 - s) ≤ 1 / (1444 - rk (k + 1) ^ 2)
        exact one_div_le_one_div_of_le hden2 (by norm_num; /-> ⊢ 1444 ≤ 1444 - s + rk (k + 1) ^ 2 -/ linarith)
      exact mul_le_mul (pow_le_pow_left₀ hy0.le hy2 2) hE (Real.exp_pos _).le (sq_nonneg _)
  have hM : (α + γ * y ^ 2) * Real.exp (-γ * y) ≤ α * Real.exp (-γ * yk k) + γ * Yk γ k := by
    have a1 : α * Real.exp (-γ * y) ≤ α * Real.exp (-γ * yk k) := mul_le_mul_of_nonneg_left hE hα
    have a2 : γ * (y ^ 2 * Real.exp (-γ * y)) ≤ γ * Yk γ k := mul_le_mul_of_nonneg_left hY hγ.le
    nlinarith
  have hM0 : 0 ≤ (α + γ * y ^ 2) * Real.exp (-γ * y) := by positivity
  have hA : Real.exp (-α * s) ^ 2 ≤ Real.exp (-2 * α * rk k ^ 2) := by
    rw [← Real.exp_nat_mul]
    --> ⊢ Real.exp (↑2 * (-α * s)) ≤ Real.exp (-2 * α * rk k ^ 2)
    exact Real.exp_le_exp.2 (by push_cast; /-> ⊢ 2 * (-α * s) ≤ -2 * α * rk k ^ 2 -/ nlinarith)
  unfold kd
  --> ⊢ … ≤ 4 * rk (k + 1) ^ 2 * Real.exp (-2 * α * rk k ^ 2) * (α * Real.exp (-γ * yk k) + γ * Yk γ k) ^ 2
  calc 4 * s * (Real.exp (-α * s) * Real.exp (-γ * y) * (-α - γ * y ^ 2)) ^ 2
      = 4 * s * Real.exp (-α * s) ^ 2 * ((α + γ * y ^ 2) * Real.exp (-γ * y)) ^ 2 := by ring
    _ ≤ 4 * rk (k + 1) ^ 2 * Real.exp (-2 * α * rk k ^ 2) * (α * Real.exp (-γ * yk k) + γ * Yk γ k) ^ 2 := by
        refine mul_le_mul (mul_le_mul (by linarith) hA (sq_nonneg _) (by positivity))
          (pow_le_pow_left₀ hM0 hM 2) (sq_nonneg _) (by positivity)

lemma d2_upper (hα : 0 ≤ α) (hγ : 0 < γ) (h99 : 2 / γ ≤ yk 1599) :
    ∑ k, ∫ u, (fderiv ℝ (bump 38 α γ) u (Setup.ek k)) ^ 2 ≤ ∑ k ∈ Finset.range 1600, kd α γ k * areaN k := by
  have hi : ∀ k : Fin 2, Integrable (fun u => (fderiv ℝ (bump 38 α γ) u (Setup.ek k)) ^ 2) := by
    intro k
    --> k : Fin 2
    have hc : Continuous (fun u => fderiv ℝ (bump 38 α γ) u (Setup.ek k)) :=
      ((bump_contDiff (R := 38) (α := α) (γ := γ)).continuous_fderiv (by simp)).clm_apply continuous_const
    have hcs : HasCompactSupport (fun u => fderiv ℝ (bump 38 α γ) u (Setup.ek k)) :=
      HasCompactSupport.fderiv_apply (𝕜 := ℝ) (bump_hcs hγ (by norm_num)) _
    have h : Integrable (fun u => fderiv ℝ (bump 38 α γ) u (Setup.ek k) * fderiv ℝ (bump 38 α γ) u (Setup.ek k)) volume :=
      (hc.mul hc).integrable_of_hasCompactSupport hcs.mul_left
    refine h.congr (Filter.Eventually.of_forall (fun x => ?_))
    --> x : Space
    --> ⊢ (fun u => … * (fderiv ℝ (bump 38 α γ) u) (Setup.ek k)) x = (fun u => (fderiv ℝ (bump 38 α γ) u) (Setup.ek k) ^ 2) x
    simp [sq]
  rw [← integral_finset_sum _ (fun k _ => hi k)]
  --> ⊢ ∫ (a : Space), ∑ i, (fderiv ℝ (bump 38 α γ) a) (Setup.ek i) ^ 2 ∂volume ≤ …
  simp_rw [bump_KD, areaN_eq]
  --> ⊢ ∫ (a : Space), 4 * ‖a‖ ^ 2 * deriv (Phi 38 α γ) (‖a‖ ^ 2) ^ 2 ∂volume ≤ ∑ x ∈ Finset.range 1600, kd α γ x * areaK 2375e-5 x
  refine ann_upper (by norm_num) 1600 _ (fun u => by positivity) _ (fun k => ?_)
    (fun k hk u hu => KD_le hα hγ h99 hk hu) (fun u hu => ?_)
  --> k : ℕ  ⊢ 0 ≤ kd α γ k
  · unfold kd; /-> ⊢ 0 ≤ 4 * rk (k + 1) ^ 2 * Real.exp (-2 * α * rk k ^ 2) * (α * Real.exp (-γ * yk k) + γ * Yk γ k) ^ 2 -/ positivity
  --> u : Space;  hu : ↑1600 * 2375e-5 ≤ ‖u‖  ⊢ 4 * ‖u‖ ^ 2 * deriv (Phi 38 α γ) (‖u‖ ^ 2) ^ 2 = 0
  · have : (38 : ℝ) ^ 2 ≤ ‖u‖ ^ 2 := by
      norm_num at hu
      --> hu : 38 ≤ ‖u‖
      exact pow_le_pow_left₀ (by norm_num) (by linarith) 2
    rw [Phi_deriv_zero hγ this]; /-> ⊢ 4 * ‖u‖ ^ 2 * 0 ^ 2 = 0 -/ simp

end

-- ==== H9 ====
open MeasureTheory Set

set_option maxRecDepth 10000
noncomputable section

def B2lo (α γ : ℝ) : ℝ := ∑ k ∈ Finset.range 1599, bh2 α γ (k + 1) * areaN k
def M2hi (α γ : ℝ) : ℝ := ∑ k ∈ Finset.range 1600, rk (k + 1) ^ 2 * qb α γ k
def D2hi (α γ : ℝ) : ℝ := ∑ k ∈ Finset.range 1600, kd α γ k * areaN k
def Jcap (T : ℝ) : ℝ := Real.exp 1 * √2 * T ^ 3 * (2 * 38 ^ 2)
def kcell (a : ℝ) (k l : ℕ) : ℝ := if (rk (k + 1) + rk (l + 1)) ^ 2 ≤ 0.55 * a ^ 2 then 0.35 else 0
def etaN (Jc a : ℝ) (k l : ℕ) : ℝ :=
  max 0 (XiUp a (kcell a k l) (rk k ^ 2) (rk l ^ 2) (rk (k + 1) ^ 2) (rk (l + 1) ^ 2) - 1 / a) + Jc
def peN (α γ Jc a : ℝ) : ℝ :=
  (∑ k ∈ Finset.range 1600, ∑ l ∈ Finset.range 1600, etaN Jc a k l * qb α γ k * qb α γ l) / B2lo α γ ^ 2

lemma Jcap_nonneg {T : ℝ} (hT : 0 < T) : 0 ≤ Jcap T := by unfold Jcap; /-> ⊢ 0 ≤ Real.exp 1 * √2 * T ^ 3 * (2 * 38 ^ 2) -/ positivity

lemma etaN_nonneg {Jc : ℝ} (hJ : 0 ≤ Jc) (a : ℝ) (k l : ℕ) : 0 ≤ etaN Jc a k l :=
  add_nonneg (le_max_left _ _) hJ

lemma Jf_cap {T : ℝ} (hT : 0 < T) (A : Space) {U W : ℝ} (hU : U ≤ 38 ^ 2) (hW : W ≤ 38 ^ 2) :
    Jf T A * (U + W) ≤ Jcap T := by
  have h1 := Jf_le hT A
  --> h1 : Jf T A ≤ Real.exp 1 * √2 * g3 (1 / T) A
  have hl : 0 < 1 / T := by positivity
  have h2 : g3 (1 / T) A ≤ T ^ 3 := by
    unfold g3
    --> ⊢ 1 / r3 (1 / T) A ^ 3 ≤ T ^ 3
    have h3 := r3_ge hl A
    --> h3 : 1 / T ≤ r3 (1 / T) A
    have h4 : (1 / T) ^ 3 ≤ r3 (1 / T) A ^ 3 := pow_le_pow_left₀ hl.le h3 3
    calc 1 / r3 (1 / T) A ^ 3 ≤ 1 / (1 / T) ^ 3 := one_div_le_one_div_of_le (by positivity) h4
      _ = T ^ 3 := by field_simp
  have h5 : Jf T A ≤ Real.exp 1 * √2 * T ^ 3 :=
    h1.trans (mul_le_mul_of_nonneg_left h2 (by positivity))
  have h6 := Jf_nonneg T A
  --> h6 : 0 ≤ Jf T A
  unfold Jcap
  --> ⊢ Jf T A * (U + W) ≤ Real.exp 1 * √2 * T ^ 3 * (2 * 38 ^ 2)
  calc Jf T A * (U + W) ≤ Jf T A * (2 * 38 ^ 2) := mul_le_mul_of_nonneg_left (by linarith) h6
    _ ≤ _ := mul_le_mul_of_nonneg_right h5 (by norm_num)
def peF (α γ a : ℝ) : ℝ := kap3 a * 2 * M2hi α γ / B2lo α γ

variable {α γ : ℝ}

lemma areaN_pos (k : ℕ) : 0 < areaN k := by
  unfold areaN rk; push_cast
  --> ⊢ 0 < Real.pi * ((2375e-5 * (↑k + 1)) ^ 2 - (2375e-5 * ↑k) ^ 2)
  have : (0:ℝ) ≤ k := Nat.cast_nonneg k
  have h : 0 < (0.02375 * ((k:ℝ) + 1)) ^ 2 - (0.02375 * (k:ℝ)) ^ 2 := by nlinarith
  exact mul_pos Real.pi_pos h

lemma B2lo_pos : 0 < B2lo α γ := by
  unfold B2lo
  --> ⊢ 0 < ∑ k ∈ Finset.range 1599, bh2 α γ (k + 1) * areaN k
  exact Finset.sum_pos (fun k _ => mul_pos (Real.exp_pos _) (areaN_pos k)) (by simp)

lemma qb_nonneg (k : ℕ) : 0 ≤ qb α γ k := mul_nonneg (bh2_nonneg k) (areaN_pos k).le

lemma SN_b2 (n : ℕ) (hγ : 0 < γ) : (SN n α γ hγ).b2 = ∫ u, bump 38 α γ u ^ 2 := rfl

lemma ind_meas (k : ℕ) : Measurable (ind 0.02375 k) :=
  measurable_const.indicator (ann_meas _ _)

lemma ind_le_one (k : ℕ) (u : Space) : ind 0.02375 k u ≤ 1 := by
  unfold ind; /-> ⊢ (ann 2375e-5 k).indicator (fun x => 1) u ≤ 1 -/ exact Set.indicator_le_self' (fun _ _ => zero_le_one) u |>.trans le_rfl

theorem pair_near {T : ℝ} (hT : 0 < T) (hα : 0 ≤ α) (hγ : 0 < γ) (n : ℕ) {i j : Fin (n ^ 2)} (hij : i ≠ j) :
    ∫ x, Sk T (x i - x j) * (SN n α γ hγ).F x ^ 2 ≤ (SN n α γ hγ).b2 ^ (n ^ 2) *
      (Sk T (cN n i - cN n j) + peN α γ (Jcap T) ‖cN n i - cN n j‖) := by
  set S := SN n α γ hγ
  --> ⊢ ∫ (x : Cfg (n ^ 2)), Sk T (x i - x j) * S.F x ^ 2 ≤ S.b2 ^ n ^ 2 * …
  set a := ‖cN n i - cN n j‖ with ha
  --> ⊢ … ≤ S.b2 ^ n ^ 2 * (Sk T (cN n i - cN n j) + peN α γ (Jcap T) a)
  have ha76 : 76.18 ≤ a := cN_sep n hij
  have ha0 : 0 < a := by linarith
  obtain ⟨Cη, hCη⟩ : ∃ C : ℝ, 1 ≤ C ∧ ∀ p : Fin 1600 × Fin 1600, etaN (Jcap T) a p.1 p.2 ≤ C := by
    refine ⟨1 + ∑ p : Fin 1600 × Fin 1600, etaN (Jcap T) a p.1 p.2, ?_, ?_⟩
    --> ⊢ 1 ≤ 1 + ∑ p, etaN (Jcap T) a ↑p.1 ↑p.2
    · have : 0 ≤ ∑ p : Fin 1600 × Fin 1600, etaN (Jcap T) a p.1 p.2 :=
        Finset.sum_nonneg (fun p _ => etaN_nonneg (Jcap_nonneg hT) _ _ _)
      linarith
    --> ⊢ ∀ (p : Fin 1600 × Fin 1600), etaN (Jcap T) a ↑p.1 ↑p.2 ≤ 1 + ∑ p, etaN (Jcap T) a ↑p.1 ↑p.2
    · intro p
      --> p : Fin 1600 × Fin 1600
      have := Finset.single_le_sum (f := fun p : Fin 1600 × Fin 1600 => etaN (Jcap T) a p.1 p.2)
        (fun p _ => etaN_nonneg (Jcap_nonneg hT) _ _ _) (Finset.mem_univ p)
      --> this : etaN (Jcap T) a ↑p.1 ↑p.2 ≤ ∑ x, etaN (Jcap T) a ↑x.1 ↑x.2
      linarith
  have h := S.pair_gen hT hij (SN_rad n α γ hγ) (by norm_num : (0:ℝ) ≤ 38)
    (Finset.univ : Finset (Fin 1600 × Fin 1600))
    (fun p u => etaN (Jcap T) a p.1 p.2 * ind 0.02375 p.1 u)
    (fun p v => ind 0.02375 p.2 v)
    (fun p => (ind_meas p.1).const_mul _) (fun p => ind_meas p.2) Cη
    (fun p u _ => by
      --> p : Fin 1600 × Fin 1600;  u : Space;  x✝ : ‖u‖ < S.δ
      --> ⊢ |etaN (Jcap T) a ↑p.1 ↑p.2 * ind 2375e-5 (↑p.1) u| ≤ Cη
      rw [abs_mul, abs_of_nonneg (ind_nonneg _ _ _), abs_of_nonneg (etaN_nonneg (Jcap_nonneg hT) _ _ _)]
      --> ⊢ etaN (Jcap T) a ↑p.1 ↑p.2 * ind 2375e-5 (↑p.1) u ≤ Cη
      calc _ ≤ Cη * 1 := mul_le_mul (hCη.2 p) (ind_le_one _ _) (ind_nonneg _ _ _) (by linarith [hCη.1])
        _ = Cη := mul_one _)
    (fun p v _ => by
      --> p : Fin 1600 × Fin 1600;  v : Space;  x✝ : ‖v‖ < S.δ  ⊢ |ind 2375e-5 (↑p.2) v| ≤ Cη
      rw [abs_of_nonneg (ind_nonneg _ _ _)]; /-> ⊢ ind 2375e-5 (↑p.2) v ≤ Cη -/ exact (ind_le_one _ _).trans hCη.1)
    (fun u v hu hv => by
      --> u v : Space;  hu : ‖u‖ < S.δ;  hv : ‖v‖ < S.δ
      --> ⊢ ∃ κ, ChiOK ‖S.c i - S.c j‖ κ (‖u‖ + ‖v‖) ∧ Xi3 ‖S.c i - S.c j‖ κ (‖u‖ ^ 2) (‖v‖ ^ 2) - 1 / ‖S.c i - S.c j‖ + Jf T (S.c i - S.c j) * (‖u‖ ^ 2 + ‖v‖ ^ 2) ≤ ∑ k, etaN (Jcap T) a ↑k.1 ↑k.2 * ind 2375e-5 (↑k.1) u * ind 2375e-5 (↑k.2) v
      obtain ⟨k, hk, hku⟩ := exists_ann (Δ := 0.02375) (by norm_num) 1600 u (by norm_num; /-> ⊢ ‖u‖ < 38 -/ exact hu)
      --> k : ℕ;  hk : k < 1600;  hku : u ∈ ann 2375e-5 k
      obtain ⟨l, hl, hlv⟩ := exists_ann (Δ := 0.02375) (by norm_num) 1600 v (by norm_num; /-> ⊢ ‖v‖ < 38 -/ exact hv)
      --> l : ℕ;  hl : l < 1600;  hlv : v ∈ ann 2375e-5 l
      obtain ⟨u1, u2⟩ := mem_ann_iff.1 hku
      --> u1 : rk k ≤ ‖u‖;  u2 : ‖u‖ < rk (k + 1)
      obtain ⟨v1, v2⟩ := mem_ann_iff.1 hlv
      --> v1 : rk l ≤ ‖v‖;  v2 : ‖v‖ < rk (l + 1)
      have ru := rk_le (k := k + 1) (by omega)
      --> ru : rk (k + 1) ≤ 38
      have rv := rk_le (k := l + 1) (by omega)
      --> rv : rk (l + 1) ≤ 38
      have ru0 := rk_nonneg (k + 1)
      --> ru0 : 0 ≤ rk (k + 1)
      have rv0 := rk_nonneg (l + 1)
      --> rv0 : 0 ≤ rk (l + 1)
      have hκ0 : 0 ≤ kcell a k l := by unfold kcell; /-> ⊢ 0 ≤ if (rk (k + 1) + rk (l + 1)) ^ 2 ≤ 0.55 * a ^ 2 then 0.35 else 0 -/ split_ifs <;> norm_num
      have hOK : ChiOK a (kcell a k l) (‖u‖ + ‖v‖) := by
        unfold kcell
        --> ⊢ ChiOK a (if (rk (k + 1) + rk (l + 1)) ^ 2 ≤ 0.55 * a ^ 2 then 0.35 else 0) (‖u‖ + ‖v‖)
        split_ifs with hc
        --> hc : (rk (k + 1) + rk (l + 1)) ^ 2 ≤ 0.55 * a ^ 2  ⊢ ChiOK a 0.35 (‖u‖ + ‖v‖)
        · refine ChiOK_k ha0 (le_trans ?_ hc)
          --> ⊢ (‖u‖ + ‖v‖) ^ 2 ≤ (rk (k + 1) + rk (l + 1)) ^ 2
          exact pow_le_pow_left₀ (by positivity) (by linarith) 2
        --> hc : ¬(rk (k + 1) + rk (l + 1)) ^ 2 ≤ 0.55 * a ^ 2  ⊢ ChiOK a 0 (‖u‖ + ‖v‖)
        · exact ChiOK_zero ha0 _
      refine ⟨kcell a k l, hOK, ?_⟩
      --> ⊢ Xi3 ‖S.c i - S.c j‖ (kcell a k l) (‖u‖ ^ 2) (‖v‖ ^ 2) - 1 / ‖S.c i - S.c j‖ + … ≤ …
      have hXi : Xi3 a (kcell a k l) (‖u‖ ^ 2) (‖v‖ ^ 2)
          ≤ XiUp a (kcell a k l) (rk k ^ 2) (rk l ^ 2) (rk (k + 1) ^ 2) (rk (l + 1) ^ 2) := by
        refine Xi_le_XiUp ha0 hκ0 (sq_nonneg _) (sq_nonneg _) (pow_le_pow_left₀ (rk_nonneg k) u1 2)
          (pow_le_pow_left₀ (norm_nonneg _) u2.le 2) (pow_le_pow_left₀ (rk_nonneg l) v1 2)
          (pow_le_pow_left₀ (norm_nonneg _) v2.le 2) (by nlinarith) ?_
        --> ⊢ 0 < (a ^ 2 - (rk (k + 1) ^ 2 + rk (l + 1) ^ 2)) ^ 2 - 4 * rk (k + 1) ^ 2 * rk (l + 1) ^ 2
        have e : (a ^ 2 - (rk (k + 1) ^ 2 + rk (l + 1) ^ 2)) ^ 2 - 4 * rk (k + 1) ^ 2 * rk (l + 1) ^ 2
            = (a - (rk (k + 1) + rk (l + 1))) * (a + (rk (k + 1) + rk (l + 1)))
              * ((a - (rk (k + 1) - rk (l + 1))) * (a + (rk (k + 1) - rk (l + 1)))) := by ring
        rw [e]
        --> ⊢ 0 < (a - (rk (k + 1) + rk (l + 1))) * (a + (rk (k + 1) + rk (l + 1))) * ((a - (rk (k + 1) - rk (l + 1))) * (a + (rk (k + 1) - rk (l + 1))))
        have b1 : 0 < a - (rk (k + 1) + rk (l + 1)) := by linarith
        have b2 : 0 < a + (rk (k + 1) + rk (l + 1)) := by linarith
        have b3 : 0 < a - (rk (k + 1) - rk (l + 1)) := by linarith
        have b4 : 0 < a + (rk (k + 1) - rk (l + 1)) := by linarith
        positivity
      have hu2 : ‖u‖ ^ 2 ≤ 38 ^ 2 := pow_le_pow_left₀ (norm_nonneg _) (le_of_lt hu) 2
      have hv2 : ‖v‖ ^ 2 ≤ 38 ^ 2 := pow_le_pow_left₀ (norm_nonneg _) (le_of_lt hv) 2
      have h1 : Xi3 a (kcell a k l) (‖u‖ ^ 2) (‖v‖ ^ 2) - 1 / a + Jf T (cN n i - cN n j) * (‖u‖ ^ 2 + ‖v‖ ^ 2)
          ≤ etaN (Jcap T) a k l := by
        unfold etaN
        --> ⊢ … ≤ max 0 (XiUp a (kcell a k l) (rk k ^ 2) (rk l ^ 2) (rk (k + 1) ^ 2) (rk (l + 1) ^ 2) - 1 / a) + Jcap T
        exact add_le_add (le_max_of_le_right (by linarith)) (Jf_cap hT _ hu2 hv2)
      refine h1.trans ?_
      --> ⊢ etaN (Jcap T) a k l ≤ ∑ k, etaN (Jcap T) a ↑k.1 ↑k.2 * ind 2375e-5 (↑k.1) u * ind 2375e-5 (↑k.2) v
      have h2 := Finset.single_le_sum (f := fun p : Fin 1600 × Fin 1600 =>
        etaN (Jcap T) a p.1 p.2 * ind 0.02375 p.1 u * ind 0.02375 p.2 v)
        (fun p _ => mul_nonneg (mul_nonneg (etaN_nonneg (Jcap_nonneg hT) _ _ _) (ind_nonneg _ _ _)) (ind_nonneg _ _ _))
        (Finset.mem_univ ((⟨k, hk⟩ : Fin 1600), (⟨l, hl⟩ : Fin 1600)))
      --> h2 : etaN (Jcap T) a ↑(⟨k, hk⟩, ⟨l, hl⟩).1 ↑(⟨k, hk⟩, ⟨l, hl⟩).2 * ind 2375e-5 (↑(⟨k, hk⟩, ⟨l, hl⟩).1) u * ind 2375e-5 (↑(⟨k, hk⟩, ⟨l, hl⟩).2) v ≤ ∑ x, etaN (Jcap T) a ↑x.1 ↑x.2 * ind 2375e-5 (↑x.1) u * ind 2375e-5 (↑x.2) v
      simp only [ind_of_mem hku, ind_of_mem hlv, mul_one] at h2
      --> h2 : etaN (Jcap T) a k l ≤ ∑ x, etaN (Jcap T) a ↑x.1 ↑x.2 * ind 2375e-5 (↑x.1) u * ind 2375e-5 (↑x.2) v
      exact h2)
  --> h : ∫ (x : Cfg (n ^ 2)), Sk T (x i - x j) * S.F x ^ 2 ≤ S.b2 ^ n ^ 2 * (Sk T (S.c i - S.c j) + ∑ k, (∫ (u : Space), etaN (Jcap T) a ↑k.1 ↑k.2 * ind 2375e-5 (↑k.1) u * S.β u ^ 2) / S.b2 * ((∫ (u : Space), ind 2375e-5 (↑k.2) u * S.β u ^ 2) / S.b2))
  refine h.trans (mul_le_mul_of_nonneg_left ?_ (pow_pos S.hb2 _).le)
  --> ⊢ Sk T (S.c i - S.c j) + ∑ k, (∫ (u : Space), etaN (Jcap T) a ↑k.1 ↑k.2 * ind 2375e-5 (↑k.1) u * S.β u ^ 2) / S.b2 * ((∫ (u : Space), ind 2375e-5 (↑k.2) u * S.β u ^ 2) / S.b2) ≤ Sk T (cN n i - cN n j) + peN α γ (Jcap T) a
  have hb2 : B2lo α γ ≤ S.b2 := b2_lower hα hγ
  have hB := B2lo_pos (α := α) (γ := γ)
  --> hB : 0 < B2lo α γ
  have hbpos : 0 < S.b2 := S.hb2
  refine add_le_add_right ?_ _
  --> ⊢ … ≤ peN α γ (Jcap T) a
  unfold peN
  --> ⊢ … ≤ (∑ k ∈ Finset.range 1600, ∑ l ∈ Finset.range 1600, etaN (Jcap T) a k l * qb α γ k * qb α γ l) / B2lo α γ ^ 2
  rw [Fintype.sum_prod_type, Finset.sum_div,
    ← Fin.sum_univ_eq_sum_range (fun k => (∑ l ∈ Finset.range 1600, etaN (Jcap T) a k l * qb α γ k * qb α γ l) / B2lo α γ ^ 2) 1600]
  --> ⊢ ∑ x, ∑ y, (∫ (u : Space), etaN (Jcap T) a ↑(x, y).1 ↑(x, y).2 * ind 2375e-5 (↑(x, y).1) u * S.β u ^ 2) / S.b2 * ((∫ (u : Space), ind 2375e-5 (↑(x, y).2) u * S.β u ^ 2) / S.b2) ≤ ∑ i, (∑ l ∈ Finset.range 1600, etaN (Jcap T) a (↑i) l * qb α γ ↑i * qb α γ l) / B2lo α γ ^ 2
  refine Finset.sum_le_sum (fun k _ => ?_)
  --> k : Fin 1600;  x✝ : k ∈ Finset.univ
  --> ⊢ ∑ y, (∫ (u : Space), etaN (Jcap T) a ↑(k, y).1 ↑(k, y).2 * ind 2375e-5 (↑(k, y).1) u * S.β u ^ 2) / S.b2 * ((∫ (u : Space), ind 2375e-5 (↑(k, y).2) u * S.β u ^ 2) / S.b2) ≤ (∑ l ∈ Finset.range 1600, etaN (Jcap T) a (↑k) l * qb α γ ↑k * qb α γ l) / B2lo α γ ^ 2
  rw [Finset.sum_div,
    ← Fin.sum_univ_eq_sum_range (fun l => etaN (Jcap T) a k l * qb α γ k * qb α γ l / B2lo α γ ^ 2) 1600]
  --> ⊢ … ≤ ∑ i, etaN (Jcap T) a ↑k ↑i * qb α γ ↑k * qb α γ ↑i / B2lo α γ ^ 2
  refine Finset.sum_le_sum (fun l _ => ?_)
  --> l : Fin 1600;  x✝ : l ∈ Finset.univ
  --> ⊢ (∫ (u : Space), etaN (Jcap T) a ↑(k, l).1 ↑(k, l).2 * ind 2375e-5 (↑(k, l).1) u * S.β u ^ 2) / S.b2 * ((∫ (u : Space), ind 2375e-5 (↑(k, l).2) u * S.β u ^ 2) / S.b2) ≤ etaN (Jcap T) a ↑k ↑l * qb α γ ↑k * qb α γ ↑l / B2lo α γ ^ 2
  have hk' := k.2
  --> hk' : ↑k < 1600
  have hl' := l.2
  --> hl' : ↑l < 1600
  simp only
  --> ⊢ (∫ (u : Space), etaN (Jcap T) a ↑k ↑l * ind 2375e-5 (↑k) u * S.β u ^ 2) / S.b2 * ((∫ (u : Space), ind 2375e-5 (↑l) u * S.β u ^ 2) / S.b2) ≤ …
  have q1 : ∫ u, etaN (Jcap T) a k l * ind 0.02375 k u * S.β u ^ 2 = etaN (Jcap T) a k l * ∫ u, ind 0.02375 k u * bump 38 α γ u ^ 2 := by
    rw [← integral_const_mul]
    --> ⊢ … = ∫ (a_1 : Space), etaN (Jcap T) a ↑k ↑l * (ind 2375e-5 (↑k) a_1 * bump 38 α γ a_1 ^ 2)
    refine integral_congr_ae (Filter.Eventually.of_forall (fun u => ?_))
    --> u : Space  ⊢ (fun u => …) u = (fun a_1 => …) u
    show etaN (Jcap T) a k l * ind 0.02375 k u * bump 38 α γ u ^ 2 = _
    --> ⊢ … * bump 38 α γ u ^ 2 = …
    ring
  have q2 : ∫ u, ind 0.02375 l u * S.β u ^ 2 = ∫ u, ind 0.02375 l u * bump 38 α γ u ^ 2 := rfl
  rw [q1, q2]
  --> ⊢ (etaN (Jcap T) a ↑k ↑l * ∫ (u : Space), ind 2375e-5 (↑k) u * bump 38 α γ u ^ 2) / S.b2 * ((∫ (u : Space), ind 2375e-5 (↑l) u * bump 38 α γ u ^ 2) / S.b2) ≤ …
  have hη : 0 ≤ etaN (Jcap T) a k l := etaN_nonneg (Jcap_nonneg hT) _ _ _
  have a1 := q_upper hα hγ hk'
  --> a1 : ∫ (u : Space), ind 2375e-5 (↑k) u * bump 38 α γ u ^ 2 ≤ qb α γ ↑k
  have a2 := q_upper hα hγ hl'
  --> a2 : ∫ (u : Space), ind 2375e-5 (↑l) u * bump 38 α γ u ^ 2 ≤ qb α γ ↑l
  have n1 := q_nonneg (α := α) (γ := γ) k
  --> n1 : 0 ≤ ∫ (u : Space), ind 2375e-5 (↑k) u * bump 38 α γ u ^ 2
  have n2 := q_nonneg (α := α) (γ := γ) l
  --> n2 : 0 ≤ ∫ (u : Space), ind 2375e-5 (↑l) u * bump 38 α γ u ^ 2
  set Q1 := ∫ u, ind 0.02375 k u * bump 38 α γ u ^ 2
  --> ⊢ etaN (Jcap T) a ↑k ↑l * Q1 / S.b2 * … ≤ …
  set Q2 := ∫ u, ind 0.02375 l u * bump 38 α γ u ^ 2
  --> ⊢ etaN (Jcap T) a ↑k ↑l * Q1 / S.b2 * (Q2 / S.b2) ≤ etaN (Jcap T) a ↑k ↑l * qb α γ ↑k * qb α γ ↑l / B2lo α γ ^ 2
  rw [div_mul_div_comm, div_le_div_iff₀ (by positivity) (by positivity)]
  --> ⊢ etaN (Jcap T) a ↑k ↑l * Q1 * Q2 * B2lo α γ ^ 2 ≤ etaN (Jcap T) a ↑k ↑l * qb α γ ↑k * qb α γ ↑l * (S.b2 * S.b2)
  have c1 : etaN (Jcap T) a k l * Q1 * Q2 ≤ etaN (Jcap T) a k l * qb α γ k * qb α γ l :=
    mul_le_mul (mul_le_mul_of_nonneg_left a1 hη) a2 n2 (mul_nonneg hη (qb_nonneg k))
  have c2 : B2lo α γ ^ 2 ≤ S.b2 * S.b2 := by nlinarith
  exact mul_le_mul c1 c2 (by positivity) (mul_nonneg (mul_nonneg hη (qb_nonneg k)) (qb_nonneg l))

lemma kapA_nonneg {a : ℝ} (ha : 0 < a) (hfar : 4 * (38:ℝ) ^ 2 < a ^ 2) : 0 ≤ kapA a 38 := by
  unfold kapA
  --> ⊢ 0 ≤ 1 / (2 * a) * (1 / (a ^ 2 - 4 * 38 ^ 2) - 1 / (2 * a ^ 2) + 3 * 38 ^ 2 / (2 * a ^ 4))
  have h1 : 1 / a ^ 2 ≤ 1 / (a ^ 2 - 4 * 38 ^ 2) := one_div_le_one_div_of_le (by linarith) (by linarith)
  have h2 : 1 / (2 * a ^ 2) ≤ 1 / a ^ 2 := one_div_le_one_div_of_le (by positivity) (by nlinarith)
  have h3 : 0 ≤ 3 * (38:ℝ) ^ 2 / (2 * a ^ 4) := by positivity
  exact mul_nonneg (by positivity) (by linarith)

theorem pair_far {T : ℝ} (hT : 0 < T) (hα : 0 ≤ α) (hγ : 0 < γ) (n : ℕ) {i j : Fin (n ^ 2)} (hij : i ≠ j)
    (hfar : 4 * (38:ℝ) ^ 2 < ‖cN n i - cN n j‖ ^ 2) :
    ∫ x, Sk T (x i - x j) * (SN n α γ hγ).F x ^ 2 ≤ (SN n α γ hγ).b2 ^ (n ^ 2) *
      (Sk T (cN n i - cN n j) + (Jf T (cN n i - cN n j) * (2 * M2hi α γ / B2lo α γ) + peF α γ ‖cN n i - cN n j‖)) := by
  set S := SN n α γ hγ
  --> ⊢ ∫ (x : Cfg (n ^ 2)), Sk T (x i - x j) * S.F x ^ 2 ≤ S.b2 ^ n ^ 2 * …
  set a := ‖cN n i - cN n j‖ with ha
  --> ⊢ … ≤ S.b2 ^ n ^ 2 * (Sk T (cN n i - cN n j) + (… + peF α γ a))
  have ha76 : 76.18 ≤ a := cN_sep n hij
  have ha0 : 0 < a := by linarith
  have hκ0 : 0 ≤ kap3 a := by
    unfold kap3
    --> ⊢ 0 ≤ kapA a 38 / 2 + 1 / (8 * a ^ 3)
    have := kapA_nonneg ha0 hfar
    --> this : 0 ≤ kapA a 38
    positivity
  have hκ : 0 ≤ kap3 a + Jf T (cN n i - cN n j) := add_nonneg hκ0 (Jf_nonneg _ _)
  set κ := kap3 a + Jf T (cN n i - cN n j) with hκd
  have h := S.pair_gen hT hij (SN_rad n α γ hγ) (by norm_num : (0:ℝ) ≤ 38)
    (Finset.univ : Finset (Fin 2))
    (fun p u => if p = 0 then κ * ‖u‖ ^ 2 else κ)
    (fun p v => if p = 0 then 1 else ‖v‖ ^ 2)
    (fun p => by split_ifs <;> fun_prop) (fun p => by split_ifs <;> fun_prop) (κ * 38 ^ 2 + κ + 38 ^ 2 + 1)
    (fun p u hu => by
      --> p : Fin 2;  u : Space;  hu : ‖u‖ < S.δ
      --> ⊢ |if p = 0 then κ * ‖u‖ ^ 2 else κ| ≤ κ * 38 ^ 2 + κ + 38 ^ 2 + 1
      have hu2 : ‖u‖ ^ 2 ≤ 38 ^ 2 := pow_le_pow_left₀ (norm_nonneg _) (le_of_lt hu) 2
      split_ifs
      --> h✝ : p = 0  ⊢ |κ * ‖u‖ ^ 2| ≤ κ * 38 ^ 2 + κ + 38 ^ 2 + 1
      · rw [abs_of_nonneg (by positivity)]; /-> ⊢ κ * ‖u‖ ^ 2 ≤ κ * 38 ^ 2 + κ + 38 ^ 2 + 1 -/ nlinarith
      --> h✝ : ¬p = 0  ⊢ |κ| ≤ κ * 38 ^ 2 + κ + 38 ^ 2 + 1
      · rw [abs_of_nonneg hκ]; /-> ⊢ κ ≤ κ * 38 ^ 2 + κ + 38 ^ 2 + 1 -/ nlinarith)
    (fun p v hv => by
      --> p : Fin 2;  v : Space;  hv : ‖v‖ < S.δ
      --> ⊢ |if p = 0 then 1 else ‖v‖ ^ 2| ≤ κ * 38 ^ 2 + κ + 38 ^ 2 + 1
      have hv2 : ‖v‖ ^ 2 ≤ 38 ^ 2 := pow_le_pow_left₀ (norm_nonneg _) (le_of_lt hv) 2
      split_ifs
      --> h✝ : p = 0  ⊢ |1| ≤ κ * 38 ^ 2 + κ + 38 ^ 2 + 1
      · simp; /-> ⊢ 0 ≤ κ * 38 ^ 2 + κ + 38 ^ 2 -/ nlinarith
      --> h✝ : ¬p = 0  ⊢ |‖v‖ ^ 2| ≤ κ * 38 ^ 2 + κ + 38 ^ 2 + 1
      · rw [abs_of_nonneg (by positivity)]; /-> ⊢ ‖v‖ ^ 2 ≤ κ * 38 ^ 2 + κ + 38 ^ 2 + 1 -/ nlinarith)
    (fun u v hu hv => by
      --> u v : Space;  hu : ‖u‖ < S.δ;  hv : ‖v‖ < S.δ
      --> ⊢ ∃ κ_1, ChiOK ‖S.c i - S.c j‖ κ_1 (‖u‖ + ‖v‖) ∧ Xi3 ‖S.c i - S.c j‖ κ_1 (‖u‖ ^ 2) (‖v‖ ^ 2) - 1 / ‖S.c i - S.c j‖ + Jf T (S.c i - S.c j) * (‖u‖ ^ 2 + ‖v‖ ^ 2) ≤ ∑ k, (if k = 0 then κ * ‖u‖ ^ 2 else κ) * if k = 0 then 1 else ‖v‖ ^ 2
      have hu2 : ‖u‖ ^ 2 ≤ 38 ^ 2 := pow_le_pow_left₀ (norm_nonneg _) (le_of_lt hu) 2
      have hv2 : ‖v‖ ^ 2 ≤ 38 ^ 2 := pow_le_pow_left₀ (norm_nonneg _) (le_of_lt hv) 2
      have hX3 := Xi3_far ha0 (sq_nonneg ‖u‖) (sq_nonneg ‖v‖) hu2 hv2 hfar
      --> hX3 : Xi3 a 0 (‖u‖ ^ 2) (‖v‖ ^ 2) - 1 / a ≤ kap3 a * (‖u‖ ^ 2 + ‖v‖ ^ 2)
      refine ⟨0, ChiOK_zero ha0 _, ?_⟩
      --> ⊢ Xi3 ‖S.c i - S.c j‖ 0 (‖u‖ ^ 2) (‖v‖ ^ 2) - 1 / ‖S.c i - S.c j‖ + … ≤ …
      have : Xi3 a 0 (‖u‖ ^ 2) (‖v‖ ^ 2) - 1 / a + Jf T (cN n i - cN n j) * (‖u‖ ^ 2 + ‖v‖ ^ 2)
          ≤ κ * (‖u‖ ^ 2 + ‖v‖ ^ 2) := by rw [hκd]; /-> ⊢ … ≤ (kap3 a + Jf T (cN n i - cN n j)) * (‖u‖ ^ 2 + ‖v‖ ^ 2) -/ nlinarith
      simp only [Fin.sum_univ_two, if_true, show (1 : Fin 2) ≠ 0 by decide, if_false, mul_one]
      --> ⊢ … ≤ κ * ‖u‖ ^ 2 + κ * ‖v‖ ^ 2
      refine le_trans this (le_of_eq ?_)
      --> ⊢ κ * (‖u‖ ^ 2 + ‖v‖ ^ 2) = κ * ‖u‖ ^ 2 + κ * ‖v‖ ^ 2
      ring)
  --> h : ∫ (x : Cfg (n ^ 2)), Sk T (x i - x j) * S.F x ^ 2 ≤ S.b2 ^ n ^ 2 * (Sk T (S.c i - S.c j) + ∑ k, (∫ (u : Space), (if k = 0 then κ * ‖u‖ ^ 2 else κ) * S.β u ^ 2) / S.b2 * ((∫ (u : Space), (if k = 0 then 1 else ‖u‖ ^ 2) * S.β u ^ 2) / S.b2))
  refine h.trans (mul_le_mul_of_nonneg_left ?_ (pow_pos S.hb2 _).le)
  --> ⊢ Sk T (S.c i - S.c j) + ∑ k, (∫ (u : Space), (if k = 0 then κ * ‖u‖ ^ 2 else κ) * S.β u ^ 2) / S.b2 * ((∫ (u : Space), (if k = 0 then 1 else ‖u‖ ^ 2) * S.β u ^ 2) / S.b2) ≤ Sk T (cN n i - cN n j) + …
  have hb2 : B2lo α γ ≤ S.b2 := b2_lower hα hγ
  have hB := B2lo_pos (α := α) (γ := γ)
  --> hB : 0 < B2lo α γ
  have hbpos : 0 < S.b2 := S.hb2
  refine add_le_add_right ?_ _
  --> ⊢ … ≤ … + peF α γ a
  simp only [Fin.sum_univ_two, if_true]
  --> ⊢ (∫ (u : Space), κ * ‖u‖ ^ 2 * S.β u ^ 2) / S.b2 * ((∫ (u : Space), 1 * S.β u ^ 2) / S.b2) + (∫ (u : Space), (if 1 = 0 then κ * ‖u‖ ^ 2 else κ) * S.β u ^ 2) / S.b2 * ((∫ (u : Space), (if 1 = 0 then 1 else ‖u‖ ^ 2) * S.β u ^ 2) / S.b2) ≤ …
  simp only [show (1 : Fin 2) ≠ 0 by decide, if_false, one_mul]
  --> ⊢ … * ((∫ (u : Space), S.β u ^ 2) / S.b2) + (∫ (u : Space), κ * S.β u ^ 2) / S.b2 * ((∫ (u : Space), ‖u‖ ^ 2 * S.β u ^ 2) / S.b2) ≤ …
  have m2 : ∫ u, ‖u‖ ^ 2 * S.β u ^ 2 ≤ M2hi α γ := m2_upper hα hγ
  have m0 : 0 ≤ ∫ u, ‖u‖ ^ 2 * S.β u ^ 2 := integral_nonneg (fun u => by positivity)
  have e1 : ∫ u, κ * ‖u‖ ^ 2 * S.β u ^ 2 = κ * ∫ u, ‖u‖ ^ 2 * S.β u ^ 2 := by
    rw [← integral_const_mul]
    --> ⊢ ∫ (u : Space), κ * ‖u‖ ^ 2 * S.β u ^ 2 = ∫ (a : Space), κ * (‖a‖ ^ 2 * S.β a ^ 2)
    exact integral_congr_ae (Filter.Eventually.of_forall (fun u => by ring))
  have e2 : ∫ u, S.β u ^ 2 = S.b2 := rfl
  have e3 : ∫ u, κ * S.β u ^ 2 = κ * S.b2 := by rw [integral_const_mul]; /-> ⊢ κ * ∫ (a : Space), S.β a ^ 2 = κ * S.b2 -/ rfl
  rw [e1, e2, e3]
  --> ⊢ (κ * ∫ (u : Space), ‖u‖ ^ 2 * S.β u ^ 2) / S.b2 * (S.b2 / S.b2) + κ * S.b2 / S.b2 * … ≤ …
  set M := ∫ u, ‖u‖ ^ 2 * S.β u ^ 2
  --> ⊢ κ * M / S.b2 * (S.b2 / S.b2) + κ * S.b2 / S.b2 * (M / S.b2) ≤ …
  have hsplit : Jf T (cN n i - cN n j) * (2 * M2hi α γ / B2lo α γ) + peF α γ a = κ * 2 * M2hi α γ / B2lo α γ := by
    unfold peF; rw [hκd]; /-> ⊢ … + kap3 a * 2 * M2hi α γ / B2lo α γ = (kap3 a + Jf T (cN n i - cN n j)) * 2 * M2hi α γ / B2lo α γ -/ ring
  rw [hsplit]
  --> ⊢ κ * M / S.b2 * (S.b2 / S.b2) + κ * S.b2 / S.b2 * (M / S.b2) ≤ κ * 2 * M2hi α γ / B2lo α γ
  have : κ * M / S.b2 * (S.b2 / S.b2) + κ * S.b2 / S.b2 * (M / S.b2) = κ * 2 * M / S.b2 := by
    field_simp; /-> ⊢ κ * M * (1 + 1) = κ * M * 2 -/ ring
  rw [this, div_le_div_iff₀ hbpos hB]
  --> ⊢ κ * 2 * M * B2lo α γ ≤ κ * 2 * M2hi α γ * S.b2
  have c1 : κ * 2 * M ≤ κ * 2 * M2hi α γ := mul_le_mul_of_nonneg_left m2 (by positivity)
  exact mul_le_mul c1 hb2 hB.le (by have := m0.trans m2; /-> this : 0 ≤ M2hi α γ  ⊢ 0 ≤ κ * 2 * M2hi α γ -/ positivity)

end

-- ==== H10 ====
open MeasureTheory Set

set_option maxRecDepth 10000
noncomputable section

variable {α γ : ℝ}

lemma SN_d2 (n : ℕ) (hγ : 0 < γ) :
    (SN n α γ hγ).d2 = ∑ k, ∫ u, (fderiv ℝ (bump 38 α γ) u (Setup.ek k)) ^ 2 := rfl

/-- If each row of pair bounds sums to at most `Stot`, the energy per electron is below `b`. -/
theorem not_claim {T l1 : ℝ} (hT : 0 < T) (h1 : 0 < l1) (h12 : l1 < 1 / T) (hH : 2 * 66 < 1 / T)
    (hα : 0 ≤ α) (hγ : 0 < γ) (h99 : 2 / γ ≤ yk 1599) (Mz : ℤ → ℤ → ℝ) (hM0 : Mz 0 0 = 0)
    (hMs : ∀ p q, Mz (-p) (-q) = Mz p q)
    (hPB : ∀ (n : ℕ) (i j : Fin (n ^ 2)), i ≠ j →
      ∫ x, Sk T (x i - x j) * (SN n α γ hγ).F x ^ 2
        ≤ (SN n α γ hγ).b2 ^ (n ^ 2) * Mz (dz (eN n i) (eN n j)).1 (dz (eN n i) (eN n j)).2)
    (Stot : ℝ) (hSt : ∀ (n : ℕ) (c : Fin n × Fin n), ∑ c', Mz (dz c c').1 (dz c c').2 ≤ Stot)
    {b : ℝ} (hb : D2hi α γ / (2 * B2lo α γ) + (LRa T l1 / 2 + LRb T l1 / 2 * (M2hi α γ / B2lo α γ))
      - c0 * T / 2 - sp T / 2 + Stot / 2 < b) :
    ¬ Claim b := by
  intro hcl
  --> hcl : Claim b  ⊢ False
  set E0 := D2hi α γ / (2 * B2lo α γ) + (LRa T l1 / 2 + LRb T l1 / 2 * (M2hi α γ / B2lo α γ))
      - c0 * T / 2 - sp T / 2 + Stot / 2 with hE0
  set g := (b - E0) / 3 with hg
  have hg0 : 0 < g := by rw [hg]; /-> ⊢ 0 < (b - E0) / 3 -/ linarith
  obtain ⟨m, hm⟩ := exists_m hT hg0
  --> m : ℕ;  hm : sp T - g ≤ ∫ (w : T2) in Cm m, hS T w
  have hsp : 0 < sp T := by
    unfold sp; have := c0_pos; have := detL_pos; positivity
  unfold Claim at hcl
  --> hcl : ∀ᶠ (n : ℕ) in Filter.atTop, ∀ (ψ : (Fin (n ^ 2) → Space) → ℝ), IsState (n ^ 2) (n ^ 2 / 2) ψ → ↑n ^ 2 * b ≤ energy (coulomb n) ψ
  rw [Filter.eventually_atTop] at hcl
  --> hcl : ∃ a, ∀ (b_1 : ℕ), a ≤ b_1 → ∀ (ψ : (Fin (b_1 ^ 2) → Space) → ℝ), IsState (b_1 ^ 2) (b_1 ^ 2 / 2) ψ → ↑b_1 ^ 2 * b ≤ energy (coulomb b_1) ψ
  obtain ⟨n0, hn0⟩ := hcl
  --> n0 : ℕ
  --> hn0 : ∀ (b_1 : ℕ), n0 ≤ b_1 → ∀ (ψ : (Fin (b_1 ^ 2) → Space) → ℝ), IsState (b_1 ^ 2) (b_1 ^ 2 / 2) ψ → ↑b_1 ^ 2 * b ≤ energy (coulomb b_1) ψ
  obtain ⟨n1, hn1⟩ := exists_nat_ge ((4 * m + 8) * sp T / g)
  --> n1 : ℕ;  hn1 : (4 * ↑m + 8) * sp T / g ≤ ↑n1
  set n := max n0 (max n1 (2 * m + 5)) with hn
  have hnn0 : n0 ≤ n := le_max_left _ _
  have hnn1 : (n1 : ℝ) ≤ n := by exact_mod_cast (le_max_left _ _).trans (le_max_right n0 _)
  have hnm : 2 * m + 5 ≤ n := (le_max_right _ _).trans (le_max_right n0 _)
  set S := SN n α γ hγ with hSdef
  obtain ⟨ψ, hψ, hen⟩ := S.exists_state (n ^ 2 / 2) (coulomb n) (fun σ x => coulomb_symm n _ σ x)
    (V_integrable n (by omega) α γ hγ)
  --> ψ : (Fin (n ^ 2) → Space) → ℝ;  hψ : IsState (n ^ 2) (n ^ 2 / 2) ψ
  --> hen : energy (coulomb n) ψ = ↑(n ^ 2) * (S.d2 / (2 * S.b2)) + (∫ (x : Cfg (n ^ 2)), coulomb n x * S.F x ^ 2) / S.b2 ^ n ^ 2
  have hlow := hn0 n hnn0 ψ hψ
  --> hlow : ↑n ^ 2 * b ≤ energy (coulomb n) ψ
  rw [hen] at hlow
  --> hlow : ↑n ^ 2 * b ≤ ↑(n ^ 2) * (S.d2 / (2 * S.b2)) + (∫ (x : Cfg (n ^ 2)), coulomb n x * S.F x ^ 2) / S.b2 ^ n ^ 2
  have hV := V_int_upper hT h1 h12 hH n m (by omega) α γ hγ
    (fun i j => Mz (dz (eN n i) (eN n j)).1 (dz (eN n i) (eN n j)).2) (hPB n)
  -- pair sums
  --> hV : (∫ (x : Fin (n ^ 2) → Space), coulomb n x * (SN n α γ hγ).F x ^ 2) / (SN n α γ hγ).b2 ^ n ^ 2 ≤ (↑n ^ 2 * (LRa T l1 / 2 - c0 * T / 2 + sp T / 2) + LRb T l1 / 2 * (↑n ^ 2 * ((∫ (u : Space), ‖u‖ ^ 2 * bump 38 α γ u ^ 2) / (SN n α γ hγ).b2)) - (↑n - 2 * ↑m - 4) ^ 2 * ∫ (w : T2) in Cm m, hS T w) + ∑ i, ∑ j < i, Mz (dz ((eN n) i) ((eN n) j)).1 (dz ((eN n) i) ((eN n) j)).2
  have hpair : ∑ i, ∑ j ∈ Finset.Iio i, Mz (dz (eN n i) (eN n j)).1 (dz (eN n i) (eN n j)).2
      ≤ (n : ℝ) ^ 2 * Stot / 2 := by
    have h2 := pair_sum (fun i j : Fin (n ^ 2) => Mz (dz (eN n i) (eN n j)).1 (dz (eN n i) (eN n j)).2)
      (fun i j => by
        --> i j : Fin (n ^ 2)  ⊢ … = Mz (dz ((eN n) j) ((eN n) i)).1 (dz ((eN n) j) ((eN n) i)).2
        rw [← hMs]; /-> ⊢ Mz (-(dz ((eN n) i) ((eN n) j)).1) (-(dz ((eN n) i) ((eN n) j)).2) = … -/ congr 1 <;> simp [dz])
    --> h2 : ∑ i, ∑ j, Mz (dz ((eN n) i) ((eN n) j)).1 (dz ((eN n) i) ((eN n) j)).2 = 2 * ∑ i, ∑ j < i, Mz (dz ((eN n) i) ((eN n) j)).1 (dz ((eN n) i) ((eN n) j)).2 + ∑ i, Mz (dz ((eN n) i) ((eN n) i)).1 (dz ((eN n) i) ((eN n) i)).2
    have h3 : ∑ i : Fin (n ^ 2), Mz (dz (eN n i) (eN n i)).1 (dz (eN n i) (eN n i)).2 = 0 :=
      Finset.sum_eq_zero (fun i _ => by simp [dz, hM0])
    have h4 : ∑ i : Fin (n ^ 2), ∑ j : Fin (n ^ 2), Mz (dz (eN n i) (eN n j)).1 (dz (eN n i) (eN n j)).2
        ≤ (n : ℝ) ^ 2 * Stot := by
      rw [Equiv.sum_comp (eN n) (fun c => ∑ j : Fin (n ^ 2), Mz (dz c (eN n j)).1 (dz c (eN n j)).2)]
      --> ⊢ ∑ i, ∑ j, Mz (dz i ((eN n) j)).1 (dz i ((eN n) j)).2 ≤ ↑n ^ 2 * Stot
      calc _ ≤ ∑ _c : Fin n × Fin n, Stot := by
            refine Finset.sum_le_sum (fun c _ => ?_)
            --> c : Fin n × Fin n;  x✝ : c ∈ Finset.univ  ⊢ ∑ j, Mz (dz c ((eN n) j)).1 (dz c ((eN n) j)).2 ≤ Stot
            rw [Equiv.sum_comp (eN n) (fun c' => Mz (dz c c').1 (dz c c').2)]
            --> ⊢ ∑ i, Mz (dz c i).1 (dz c i).2 ≤ Stot
            exact hSt n c
        _ = _ := by
            simp only [Finset.sum_const, Finset.card_univ, Fintype.card_prod, Fintype.card_fin, nsmul_eq_mul]
            --> ⊢ ↑(n * n) * Stot = ↑n ^ 2 * Stot
            push_cast; /-> ⊢ ↑n * ↑n * Stot = ↑n ^ 2 * Stot -/ ring
    rw [h3] at h2
    --> h2 : ∑ i, ∑ j, Mz (dz ((eN n) i) ((eN n) j)).1 (dz ((eN n) i) ((eN n) j)).2 = 2 * ∑ i, ∑ j < i, Mz (dz ((eN n) i) ((eN n) j)).1 (dz ((eN n) i) ((eN n) j)).2 + 0
    linarith
  -- kinetic
  have hkin : S.d2 / (2 * S.b2) ≤ D2hi α γ / (2 * B2lo α γ) := by
    have hd : S.d2 ≤ D2hi α γ := d2_upper hα hγ h99
    have hb2 : B2lo α γ ≤ S.b2 := b2_lower hα hγ
    have hB := B2lo_pos (α := α) (γ := γ)
    --> hB : 0 < B2lo α γ
    have hd0 : 0 ≤ S.d2 := Finset.sum_nonneg (fun k _ => integral_nonneg (fun u => sq_nonneg _))
    exact div_le_div₀ (hd0.trans hd) hd (by positivity) (by linarith)
  have hLRb : 0 ≤ LRb T l1 := by
    unfold LRb cuT
    --> ⊢ 0 ≤ Real.exp 1 * ((4 * (1 / T / (1 / T - 2 * 66)) + 1) * ((1 + 66 / (1 / T)) ^ 3 * (2 * Real.pi / (detL * l1))))
    have := detL_pos
    --> this : 0 < detL
    have h5 : 0 < 1 / T / (1 / T - 2 * 66) := div_pos (by positivity) (by linarith)
    positivity
  have hmom : (∫ u, ‖u‖ ^ 2 * bump 38 α γ u ^ 2) / S.b2 ≤ M2hi α γ / B2lo α γ := by
    have hb2 : B2lo α γ ≤ S.b2 := b2_lower hα hγ
    have hB := B2lo_pos (α := α) (γ := γ)
    --> hB : 0 < B2lo α γ
    have m2 : ∫ u, ‖u‖ ^ 2 * bump 38 α γ u ^ 2 ≤ M2hi α γ := m2_upper hα hγ
    have m0 : 0 ≤ ∫ u, ‖u‖ ^ 2 * bump 38 α γ u ^ 2 := integral_nonneg (fun u => by positivity)
    exact div_le_div₀ (m0.trans m2) m2 hB hb2
  have hmom2 : LRb T l1 / 2 * ((n : ℝ) ^ 2 * ((∫ u, ‖u‖ ^ 2 * bump 38 α γ u ^ 2) / S.b2))
      ≤ LRb T l1 / 2 * ((n : ℝ) ^ 2 * (M2hi α γ / B2lo α γ)) :=
    mul_le_mul_of_nonneg_left (mul_le_mul_of_nonneg_left hmom (by positivity)) (by positivity)
  have hn3 : (4 * m + 8) * sp T ≤ g * n := by
    have := le_trans hn1 hnn1
    --> this : (4 * ↑m + 8) * sp T / g ≤ ↑n
    rw [div_le_iff₀ hg0] at this
    --> this : (4 * ↑m + 8) * sp T ≤ ↑n * g
    linarith
  have hnm' : (2 : ℝ) * m + 5 ≤ n := by exact_mod_cast hnm
  have hm0 : (0 : ℝ) ≤ m := Nat.cast_nonneg _
  have hnpos : (0 : ℝ) < n := by linarith
  set I := ∫ w in Cm m, hS T w with hI
  have h5 : ((n : ℝ) - 2 * m - 4) ^ 2 * (sp T - g) ≤ ((n : ℝ) - 2 * m - 4) ^ 2 * I :=
    mul_le_mul_of_nonneg_left hm (sq_nonneg _)
  have h6 : (n : ℝ) ^ 2 * sp T - (n : ℝ) ^ 2 * g - (4 * m + 8) * n * sp T
      ≤ ((n : ℝ) - 2 * m - 4) ^ 2 * (sp T - g) := by
    have e : ((n : ℝ) - 2 * m - 4) ^ 2 * (sp T - g) = (n : ℝ) ^ 2 * sp T - (n : ℝ) ^ 2 * g
        - (4 * m + 8) * n * sp T + (2 * m + 4) ^ 2 * sp T + ((4 * m + 8) * n - (2 * m + 4) ^ 2) * g := by ring
    rw [e]
    --> ⊢ … ≤ ↑n ^ 2 * sp T - ↑n ^ 2 * g - (4 * ↑m + 8) * ↑n * sp T + (2 * ↑m + 4) ^ 2 * sp T + ((4 * ↑m + 8) * ↑n - (2 * ↑m + 4) ^ 2) * g
    have p1 : 0 ≤ (2 * (m:ℝ) + 4) ^ 2 * sp T := by positivity
    have p2 : 0 ≤ ((4 * (m:ℝ) + 8) * n - (2 * m + 4) ^ 2) * g := by
      refine mul_nonneg ?_ hg0.le
      --> ⊢ 0 ≤ (4 * ↑m + 8) * ↑n - (2 * ↑m + 4) ^ 2
      nlinarith
    linarith
  have h7 : (4 * m + 8) * n * sp T ≤ g * (n : ℝ) ^ 2 := by
    have := mul_le_mul_of_nonneg_right hn3 hnpos.le
    --> this : (4 * ↑m + 8) * sp T * ↑n ≤ g * ↑n * ↑n
    calc (4 * m + 8) * n * sp T = (4 * m + 8) * sp T * n := by ring
      _ ≤ g * n * n := this
      _ = _ := by ring
  have h8 : ((n ^ 2 : ℕ) : ℝ) * (S.d2 / (2 * S.b2)) ≤ (n : ℝ) ^ 2 * (D2hi α γ / (2 * B2lo α γ)) := by
    push_cast
    --> ⊢ ↑n ^ 2 * (S.d2 / (2 * S.b2)) ≤ ↑n ^ 2 * (D2hi α γ / (2 * B2lo α γ))
    exact mul_le_mul_of_nonneg_left hkin (by positivity)
  have h9 : (n : ℝ) ^ 2 * b = (n : ℝ) ^ 2 * E0 + 3 * ((n : ℝ) ^ 2 * g) := by rw [hg]; /-> ⊢ ↑n ^ 2 * b = ↑n ^ 2 * E0 + 3 * (↑n ^ 2 * ((b - E0) / 3)) -/ ring
  have h10 : 0 < (n : ℝ) ^ 2 * g := by positivity
  have h11 : (n : ℝ) ^ 2 * E0 = (n : ℝ) ^ 2 * (D2hi α γ / (2 * B2lo α γ))
      + (n : ℝ) ^ 2 * (LRa T l1 / 2 - c0 * T / 2 + sp T / 2)
      + LRb T l1 / 2 * ((n : ℝ) ^ 2 * (M2hi α γ / B2lo α γ)) - (n : ℝ) ^ 2 * sp T + (n : ℝ) ^ 2 * Stot / 2 := by
    rw [hE0]; /-> ⊢ ↑n ^ 2 * (D2hi α γ / (2 * B2lo α γ) + (LRa T l1 / 2 + LRb T l1 / 2 * (M2hi α γ / B2lo α γ)) - c0 * T / 2 - sp T / 2 + Stot / 2) = … -/ ring
  linarith

end

-- ==== H11 ====
open MeasureTheory Set

set_option maxRecDepth 10000
noncomputable section

def an (p q : ℤ) : ℝ := 76.18 * √((p : ℝ) ^ 2 + p * q + (q : ℝ) ^ 2)

lemma qf_nonneg (p q : ℝ) : 0 ≤ p ^ 2 + p * q + q ^ 2 := by nlinarith [sq_nonneg (p + q), sq_nonneg p, sq_nonneg q]

lemma norm_latA (p q : ℤ) : ‖latA p q‖ = an p q := by
  have h := norm_latA_sq p q
  --> h : ‖latA p q‖ ^ 2 = 76.18 ^ 2 * (↑p ^ 2 + ↑p * ↑q + ↑q ^ 2)
  unfold an
  --> ⊢ ‖latA p q‖ = 76.18 * √(↑p ^ 2 + ↑p * ↑q + ↑q ^ 2)
  have h2 : (76.18 * √((p : ℝ) ^ 2 + p * q + (q : ℝ) ^ 2)) ^ 2 = ‖latA p q‖ ^ 2 := by
    rw [mul_pow, Real.sq_sqrt (qf_nonneg _ _), h]
  exact ((pow_left_inj₀ (by positivity) (norm_nonneg _) (by norm_num)).1 h2).symm

def nearZ (Pn : ℕ) (p q : ℤ) : Prop := |p| ≤ Pn ∧ |q| ≤ Pn

instance (Pn : ℕ) (p q : ℤ) : Decidable (nearZ Pn p q) := by unfold nearZ; /-> ⊢ Decidable (|p| ≤ ↑Pn ∧ |q| ≤ ↑Pn) -/ infer_instance

def peZ (T α γ : ℝ) (Pn : ℕ) (p q : ℤ) : ℝ :=
  if nearZ Pn p q then peN α γ (Jcap T) (an p q) else peF α γ (an p q)

def main0 (T α γ : ℝ) (Pn : ℕ) (p q : ℤ) : ℝ :=
  if p = 0 ∧ q = 0 then 0 else Sk T (latA p q) + peZ T α γ Pn p q

def MzF (T α γ : ℝ) (Pn : ℕ) (p q : ℤ) : ℝ :=
  if p = 0 ∧ q = 0 then 0 else Sk T (latA p q)
    + (if nearZ Pn p q then 0 else Jf T (latA p q) * (2 * M2hi α γ / B2lo α γ)) + peZ T α γ Pn p q

variable {T α γ : ℝ} {Pn : ℕ}

lemma latA_neg (p q : ℤ) : latA (-p) (-q) = - latA p q := by
  unfold latA; rw [← Lm_neg]; congr 1
  --> ⊢ ![↑(-p), ↑(-q)] = -![↑p, ↑q]
  ext k; /-> k : Fin (Nat.succ 1)  ⊢ ![↑(-p), ↑(-q)] k = (-![↑p, ↑q]) k -/ fin_cases k <;> simp

lemma an_neg (p q : ℤ) : an (-p) (-q) = an p q := by
  rw [← norm_latA, ← norm_latA, latA_neg, norm_neg]

lemma MzF_symm (p q : ℤ) : MzF T α γ Pn (-p) (-q) = MzF T α γ Pn p q := by
  unfold MzF peZ nearZ Sk Jf
  simp only [neg_eq_zero, abs_neg, latA_neg, norm_neg, an_neg]

lemma an_sq_ge (p q : ℤ) : 76.18 ^ 2 * (3 / 4) * (p : ℝ) ^ 2 ≤ an p q ^ 2 ∧
    76.18 ^ 2 * (3 / 4) * (q : ℝ) ^ 2 ≤ an p q ^ 2 := by
  rw [← norm_latA, norm_latA_sq]
  --> ⊢ 76.18 ^ 2 * (3 / 4) * ↑p ^ 2 ≤ 76.18 ^ 2 * (↑p ^ 2 + ↑p * ↑q + ↑q ^ 2) ∧ 76.18 ^ 2 * (3 / 4) * ↑q ^ 2 ≤ 76.18 ^ 2 * (↑p ^ 2 + ↑p * ↑q + ↑q ^ 2)
  constructor
  --> ⊢ 76.18 ^ 2 * (3 / 4) * ↑p ^ 2 ≤ 76.18 ^ 2 * (↑p ^ 2 + ↑p * ↑q + ↑q ^ 2)
  · nlinarith [sq_nonneg ((p : ℝ) / 2 + q)]
  --> ⊢ 76.18 ^ 2 * (3 / 4) * ↑q ^ 2 ≤ 76.18 ^ 2 * (↑p ^ 2 + ↑p * ↑q + ↑q ^ 2)
  · nlinarith [sq_nonneg ((q : ℝ) / 2 + p)]

lemma an_ge_of_big {P : ℕ} {p q : ℤ} (h : ¬(|p| ≤ P ∧ |q| ≤ P)) : 65.9 * ((P : ℝ) + 1) ≤ an p q := by
  have han : 0 ≤ an p q := by unfold an; /-> ⊢ 0 ≤ 76.18 * √(↑p ^ 2 + ↑p * ↑q + ↑q ^ 2) -/ positivity
  have key : ∀ z : ℤ, ¬ |z| ≤ (P : ℤ) → 76.18 ^ 2 * (3 / 4) * (z : ℝ) ^ 2 ≤ an p q ^ 2 →
      65.9 * ((P : ℝ) + 1) ≤ an p q := by
    intro z hz hle
    --> z : ℤ;  hz : ¬|z| ≤ ↑P;  hle : 76.18 ^ 2 * (3 / 4) * ↑z ^ 2 ≤ an p q ^ 2
    have h1 : (P : ℤ) + 1 ≤ |z| := by omega
    have h2 : ((P : ℝ) + 1) ≤ |(z : ℝ)| := by exact_mod_cast h1
    have h3 : ((P : ℝ) + 1) ^ 2 ≤ (z : ℝ) ^ 2 := by
      rw [← sq_abs (z : ℝ)]; /-> ⊢ (↑P + 1) ^ 2 ≤ |↑z| ^ 2 -/ exact pow_le_pow_left₀ (by positivity) h2 2
    have h4 : (65.9 * ((P : ℝ) + 1)) ^ 2 ≤ an p q ^ 2 := by nlinarith
    exact abs_le_of_sq_le_sq' h4 han |>.2
  by_cases hp : |p| ≤ (P : ℤ)
  --> hp : |p| ≤ ↑P
  · have hq : ¬ |q| ≤ (P : ℤ) := fun hq => h ⟨hp, hq⟩
    exact key q hq (an_sq_ge p q).2
  --> hp : ¬|p| ≤ ↑P
  · exact key p hp (an_sq_ge p q).1

lemma hPB_F (hT : 0 < T) (hα : 0 ≤ α) (hγ : 0 < γ) (hPn : 1 ≤ Pn) (n : ℕ) (i j : Fin (n ^ 2)) (hij : i ≠ j) :
    ∫ x, Sk T (x i - x j) * (SN n α γ hγ).F x ^ 2
      ≤ (SN n α γ hγ).b2 ^ (n ^ 2) * MzF T α γ Pn (dz (eN n i) (eN n j)).1 (dz (eN n i) (eN n j)).2 := by
  have hne : eN n i ≠ eN n j := fun h => hij ((eN n).injective h)
  have hA : cN n i - cN n j = latA (dz (eN n i) (eN n j)).1 (dz (eN n i) (eN n j)).2 := ctr_sub _ _
  unfold MzF peZ
  rw [if_neg (dz_ne hne)]
  split_ifs with hnear
  --> hnear : nearZ Pn (dz ((eN n) i) ((eN n) j)).1 (dz ((eN n) i) ((eN n) j)).2
  --> ⊢ … ≤ (SN n α γ hγ).b2 ^ n ^ 2 * (Sk T (latA (dz ((eN n) i) ((eN n) j)).1 (dz ((eN n) i) ((eN n) j)).2) + 0 + peN α γ (Jcap T) (an (dz ((eN n) i) ((eN n) j)).1 (dz ((eN n) i) ((eN n) j)).2))
  · have := pair_near hT hα hγ n hij
    --> this : ∫ (x : Cfg (n ^ 2)), Sk T (x i - x j) * (SN n α γ hγ).F x ^ 2 ≤ (SN n α γ hγ).b2 ^ n ^ 2 * (Sk T (cN n i - cN n j) + peN α γ (Jcap T) ‖cN n i - cN n j‖)
    rw [hA, norm_latA] at this
    --> this : … ≤ (SN n α γ hγ).b2 ^ n ^ 2 * (Sk T (latA (dz ((eN n) i) ((eN n) j)).1 (dz ((eN n) i) ((eN n) j)).2) + peN α γ (Jcap T) (an (dz ((eN n) i) ((eN n) j)).1 (dz ((eN n) i) ((eN n) j)).2))
    rw [add_zero]; /-> ⊢ … ≤ (SN n α γ hγ).b2 ^ n ^ 2 * (… + …) -/ exact this
  --> hnear : ¬nearZ Pn (dz ((eN n) i) ((eN n) j)).1 (dz ((eN n) i) ((eN n) j)).2
  --> ⊢ … ≤ (SN n α γ hγ).b2 ^ n ^ 2 * (Sk T (latA (dz ((eN n) i) ((eN n) j)).1 (dz ((eN n) i) ((eN n) j)).2) + Jf T (latA (dz ((eN n) i) ((eN n) j)).1 (dz ((eN n) i) ((eN n) j)).2) * (2 * M2hi α γ / B2lo α γ) + peF α γ (an (dz ((eN n) i) ((eN n) j)).1 (dz ((eN n) i) ((eN n) j)).2))
  · have hbig := an_ge_of_big (P := Pn) hnear
    --> hbig : 65.9 * (↑Pn + 1) ≤ an (dz ((eN n) i) ((eN n) j)).1 (dz ((eN n) i) ((eN n) j)).2
    have hP1 : (1 : ℝ) ≤ Pn := by exact_mod_cast hPn
    have := pair_far hT hα hγ n hij (by
      --> ⊢ 4 * 38 ^ 2 < ‖cN n i - cN n j‖ ^ 2
      rw [hA, norm_latA]
      --> ⊢ 4 * 38 ^ 2 < an (dz ((eN n) i) ((eN n) j)).1 (dz ((eN n) i) ((eN n) j)).2 ^ 2
      have : (131.8 : ℝ) ≤ an (dz (eN n i) (eN n j)).1 (dz (eN n i) (eN n j)).2 := by linarith
      nlinarith)
    --> this : ∫ (x : Cfg (n ^ 2)), Sk T (x i - x j) * (SN n α γ hγ).F x ^ 2 ≤ (SN n α γ hγ).b2 ^ n ^ 2 * (Sk T (cN n i - cN n j) + (Jf T (cN n i - cN n j) * (2 * M2hi α γ / B2lo α γ) + peF α γ ‖cN n i - cN n j‖))
    rw [hA, norm_latA] at this
    --> this : … ≤ (SN n α γ hγ).b2 ^ n ^ 2 * (Sk T (latA (dz ((eN n) i) ((eN n) j)).1 (dz ((eN n) i) ((eN n) j)).2) + (Jf T (latA (dz ((eN n) i) ((eN n) j)).1 (dz ((eN n) i) ((eN n) j)).2) * (2 * M2hi α γ / B2lo α γ) + peF α γ (an (dz ((eN n) i) ((eN n) j)).1 (dz ((eN n) i) ((eN n) j)).2)))
    rw [add_assoc]; /-> ⊢ … ≤ (SN n α γ hγ).b2 ^ n ^ 2 * (… + (… + …)) -/ exact this

lemma exp_neg_le_inv {x : ℝ} (hx : 0 < x) : Real.exp (-x) ≤ 1 / x := by
  rw [Real.exp_neg, one_div]
  exact inv_anti₀ hx (by linarith [Real.add_one_le_exp x])

lemma Sk_tail (hT : 0 < T) {lP : ℝ} (hlP : 0 < lP) (A : Space) (ha : lP ≤ ‖A‖) :
    Sk T A ≤ (32 * Real.exp (-0.8 * T ^ 2 * lP ^ 2) / T ^ 2) / ‖A‖ ^ 3 := by
  set a := ‖A‖ with haa
  --> ⊢ Sk T A ≤ 32 * Real.exp (-0.8 * T ^ 2 * lP ^ 2) / T ^ 2 / a ^ 3
  have ha0 : 0 < a := lt_of_lt_of_le hlP ha
  have hs10 : 0 < √10 := by positivity
  have hr : 0 < a / √10 := by positivity
  have hb : IntegrableOn (fun τ : ℝ => Real.exp (-0.9 * T ^ 2 * a ^ 2) * Real.exp (-τ ^ 2 * (a / √10) ^ 2)) (Ioi 0) :=
    ((exp_int hr).const_mul _).integrableOn
  have h1 : ∫ τ in Ioi T, Real.exp (-τ ^ 2 * a ^ 2)
      ≤ ∫ τ in Ioi T, Real.exp (-0.9 * T ^ 2 * a ^ 2) * Real.exp (-τ ^ 2 * (a / √10) ^ 2) := by
    refine setIntegral_mono_on (exp_int ha0).integrableOn (hb.mono_set (Ioi_subset_Ioi hT.le))
      measurableSet_Ioi (fun τ hτ => ?_)
    --> τ : ℝ;  hτ : τ ∈ Ioi T
    --> ⊢ Real.exp (-τ ^ 2 * a ^ 2) ≤ Real.exp (-0.9 * T ^ 2 * a ^ 2) * Real.exp (-τ ^ 2 * (a / √10) ^ 2)
    have hτT : T < τ := hτ
    rw [← Real.exp_add]
    --> ⊢ Real.exp (-τ ^ 2 * a ^ 2) ≤ Real.exp (-0.9 * T ^ 2 * a ^ 2 + -τ ^ 2 * (a / √10) ^ 2)
    apply Real.exp_le_exp.2
    --> ⊢ -τ ^ 2 * a ^ 2 ≤ -0.9 * T ^ 2 * a ^ 2 + -τ ^ 2 * (a / √10) ^ 2
    rw [div_pow, Real.sq_sqrt (by norm_num)]
    --> ⊢ -τ ^ 2 * a ^ 2 ≤ -0.9 * T ^ 2 * a ^ 2 + -τ ^ 2 * (a ^ 2 / 10)
    have : T ^ 2 ≤ τ ^ 2 := pow_le_pow_left₀ hT.le hτT.le 2
    have h2 : T ^ 2 * a ^ 2 ≤ τ ^ 2 * a ^ 2 := mul_le_mul_of_nonneg_right this (sq_nonneg _)
    have e : τ ^ 2 * (a ^ 2 / 10) = 0.1 * (τ ^ 2 * a ^ 2) := by ring
    nlinarith
  have h2 : ∫ τ in Ioi T, Real.exp (-0.9 * T ^ 2 * a ^ 2) * Real.exp (-τ ^ 2 * (a / √10) ^ 2)
      ≤ ∫ τ in Ioi (0:ℝ), Real.exp (-0.9 * T ^ 2 * a ^ 2) * Real.exp (-τ ^ 2 * (a / √10) ^ 2) :=
    setIntegral_mono_set hb (Filter.Eventually.of_forall (fun τ => by positivity))
      (Ioi_subset_Ioi hT.le).eventuallyLE
  have h3 : Sk T A ≤ Real.exp (-0.9 * T ^ 2 * a ^ 2) * (√10 / a) := by
    unfold Sk
    --> ⊢ c0 * ∫ (τ : ℝ) in Ioi T, Real.exp (-τ ^ 2 * ‖A‖ ^ 2) ≤ Real.exp (-0.9 * T ^ 2 * a ^ 2) * (√10 / a)
    calc c0 * ∫ τ in Ioi T, Real.exp (-τ ^ 2 * a ^ 2)
        ≤ c0 * ∫ τ in Ioi (0:ℝ), Real.exp (-0.9 * T ^ 2 * a ^ 2) * Real.exp (-τ ^ 2 * (a / √10) ^ 2) :=
          mul_le_mul_of_nonneg_left (h1.trans h2) c0_pos.le
      _ = Real.exp (-0.9 * T ^ 2 * a ^ 2) * (c0 * ∫ τ in Ioi (0:ℝ), Real.exp (-τ ^ 2 * (a / √10) ^ 2)) := by
          rw [integral_const_mul]; /-> ⊢ c0 * (Real.exp (-0.9 * T ^ 2 * a ^ 2) * ∫ (a_1 : ℝ) in Ioi 0, Real.exp (-a_1 ^ 2 * (a / √10) ^ 2)) = … -/ ring
      _ = _ := by rw [coul_gauss hr]; /-> ⊢ Real.exp (-0.9 * T ^ 2 * a ^ 2) * (1 / (a / √10)) = Real.exp (-0.9 * T ^ 2 * a ^ 2) * (√10 / a) -/ field_simp
  have h4 : Real.exp (-0.9 * T ^ 2 * a ^ 2) ≤ Real.exp (-0.8 * T ^ 2 * lP ^ 2) * (10 / (T ^ 2 * a ^ 2)) := by
    have e : -0.9 * T ^ 2 * a ^ 2 = -0.8 * T ^ 2 * a ^ 2 + -(0.1 * T ^ 2 * a ^ 2) := by ring
    rw [e, Real.exp_add]
    --> ⊢ Real.exp (-0.8 * T ^ 2 * a ^ 2) * Real.exp (-(0.1 * T ^ 2 * a ^ 2)) ≤ …
    have b1 : Real.exp (-0.8 * T ^ 2 * a ^ 2) ≤ Real.exp (-0.8 * T ^ 2 * lP ^ 2) := by
      apply Real.exp_le_exp.2
      --> ⊢ -0.8 * T ^ 2 * a ^ 2 ≤ -0.8 * T ^ 2 * lP ^ 2
      have : lP ^ 2 ≤ a ^ 2 := pow_le_pow_left₀ hlP.le ha 2
      have h5 : T ^ 2 * lP ^ 2 ≤ T ^ 2 * a ^ 2 := mul_le_mul_of_nonneg_left this (sq_nonneg _)
      nlinarith
    have b2 := exp_neg_le_inv (x := 0.1 * T ^ 2 * a ^ 2) (by positivity)
    --> b2 : Real.exp (-(0.1 * T ^ 2 * a ^ 2)) ≤ 1 / (0.1 * T ^ 2 * a ^ 2)
    have e2 : 1 / (0.1 * T ^ 2 * a ^ 2) = 10 / (T ^ 2 * a ^ 2) := by field_simp; /-> ⊢ 1 = 0.1 * 10 -/ norm_num
    rw [e2] at b2
    --> b2 : Real.exp (-(0.1 * T ^ 2 * a ^ 2)) ≤ 10 / (T ^ 2 * a ^ 2)
    exact mul_le_mul b1 b2 (Real.exp_pos _).le (Real.exp_pos _).le
  have h10 : √10 ≤ 3.2 := by
    rw [show (3.2 : ℝ) = √(3.2 ^ 2) by rw [Real.sqrt_sq (by norm_num)]]
    --> ⊢ √10 ≤ √(3.2 ^ 2)
    exact Real.sqrt_le_sqrt (by norm_num)
  calc Sk T A ≤ Real.exp (-0.9 * T ^ 2 * a ^ 2) * (√10 / a) := h3
    _ ≤ (Real.exp (-0.8 * T ^ 2 * lP ^ 2) * (10 / (T ^ 2 * a ^ 2))) * (3.2 / a) :=
        mul_le_mul h4 (div_le_div_of_nonneg_right h10 ha0.le) (by positivity) (by positivity)
    _ = _ := by field_simp; /-> ⊢ 10 * 3.2 = 32 -/ ring

lemma inv_cube_le {lP : ℝ} (hlP : 0 < lP) (A : Space) (ha : lP ≤ ‖A‖) : 1 / ‖A‖ ^ 3 ≤ 3 * g3 lP A := by
  have ha0 : 0 < ‖A‖ := lt_of_lt_of_le hlP ha
  have hr := r3_pos hlP A
  --> hr : 0 < r3 lP A
  have h1 : r3 lP A ^ 2 ≤ 2 * ‖A‖ ^ 2 := by
    rw [r3_sq]; /-> ⊢ ‖A‖ ^ 2 + lP ^ 2 ≤ 2 * ‖A‖ ^ 2 -/ nlinarith [pow_le_pow_left₀ hlP.le ha 2]
  have h2 : r3 lP A ≤ 1.42 * ‖A‖ := by
    have : r3 lP A ^ 2 ≤ (1.42 * ‖A‖) ^ 2 := by nlinarith [sq_nonneg ‖A‖]
    exact abs_le_of_sq_le_sq' this (by positivity) |>.2
  have h3 : r3 lP A ^ 3 ≤ (1.42 * ‖A‖) ^ 3 := pow_le_pow_left₀ hr.le h2 3
  unfold g3
  --> ⊢ 1 / ‖A‖ ^ 3 ≤ 3 * (1 / r3 lP A ^ 3)
  rw [mul_one_div, div_le_div_iff₀ (by positivity) (by positivity)]
  --> ⊢ 1 * r3 lP A ^ 3 ≤ 3 * ‖A‖ ^ 3
  have : (0:ℝ) < ‖A‖ ^ 3 := by positivity
  nlinarith

lemma kapA_le {a : ℝ} (ha : 1000 ≤ a) : kapA a 38 ≤ 0.3 / a ^ 3 := by
  have ha0 : 0 < a := by linarith
  have ha2 : (1000000 : ℝ) ≤ a ^ 2 := by nlinarith
  unfold kapA
  --> ⊢ 1 / (2 * a) * (1 / (a ^ 2 - 4 * 38 ^ 2) - 1 / (2 * a ^ 2) + 3 * 38 ^ 2 / (2 * a ^ 4)) ≤ 0.3 / a ^ 3
  have h1 : 1 / (a ^ 2 - 4 * 38 ^ 2) ≤ 1.01 / a ^ 2 := by
    rw [div_le_div_iff₀ (by linarith) (by positivity)]; /-> ⊢ 1 * a ^ 2 ≤ 1.01 * (a ^ 2 - 4 * 38 ^ 2) -/ nlinarith
  have h2 : 3 * (38:ℝ) ^ 2 / (2 * a ^ 4) ≤ 0.01 / a ^ 2 := by
    rw [div_le_div_iff₀ (by positivity) (by positivity)]
    --> ⊢ 3 * 38 ^ 2 * a ^ 2 ≤ 1e-2 * (2 * a ^ 4)
    have : a ^ 4 = a ^ 2 * a ^ 2 := by ring
    rw [this]
    --> ⊢ 3 * 38 ^ 2 * a ^ 2 ≤ 1e-2 * (2 * (a ^ 2 * a ^ 2))
    have h3 : 0 < a ^ 2 := by positivity
    nlinarith
  have e : 1 / (2 * a ^ 2) = 0.5 / a ^ 2 := by field_simp; /-> ⊢ 1 = 2 * 0.5 -/ norm_num
  have h4 : 1 / (a ^ 2 - 4 * 38 ^ 2) - 1 / (2 * a ^ 2) + 3 * 38 ^ 2 / (2 * a ^ 4) ≤ 0.6 / a ^ 2 := by
    rw [e]
    --> ⊢ 1 / (a ^ 2 - 4 * 38 ^ 2) - 0.5 / a ^ 2 + 3 * 38 ^ 2 / (2 * a ^ 4) ≤ 0.6 / a ^ 2
    have : (1.01 / a ^ 2 - 0.5 / a ^ 2 + 0.01 / a ^ 2 : ℝ) ≤ 0.6 / a ^ 2 := by
      rw [← sub_div, ← add_div]
      --> ⊢ (1.01 - 0.5 + 1e-2) / a ^ 2 ≤ 0.6 / a ^ 2
      exact div_le_div_of_nonneg_right (by norm_num) (by positivity)
    linarith
  calc _ ≤ 1 / (2 * a) * (0.6 / a ^ 2) := mul_le_mul_of_nonneg_left h4 (by positivity)
    _ = _ := by field_simp; /-> ⊢ 0.6 = 2 * 0.3 -/ norm_num

def CtF (T α γ lP : ℝ) : ℝ := 3 * (32 * Real.exp (-0.8 * T ^ 2 * lP ^ 2) / T ^ 2 + 0.6 * M2hi α γ / B2lo α γ)
def CjF (α γ : ℝ) : ℝ := Real.exp 1 * √2 * (2 * M2hi α γ / B2lo α γ)
def LSb (l l1 : ℝ) : ℝ := (1 + 66 / l) ^ 3 * (2 * Real.pi / (detL * l1))

lemma M2hi_nonneg : 0 ≤ M2hi α γ :=
  Finset.sum_nonneg (fun k _ => mul_nonneg (sq_nonneg _) (qb_nonneg k))

lemma peN_nonneg {Jc : ℝ} (hJ : 0 ≤ Jc) (a : ℝ) : 0 ≤ peN α γ Jc a := by
  unfold peN
  --> ⊢ 0 ≤ (∑ k ∈ Finset.range 1600, ∑ l ∈ Finset.range 1600, etaN Jc a k l * qb α γ k * qb α γ l) / B2lo α γ ^ 2
  refine div_nonneg (Finset.sum_nonneg (fun k _ => Finset.sum_nonneg (fun l _ => ?_))) (sq_nonneg _)
  --> k : ℕ;  x✝¹ : k ∈ Finset.range 1600;  l : ℕ;  x✝ : l ∈ Finset.range 1600
  --> ⊢ 0 ≤ etaN Jc a k l * qb α γ k * qb α γ l
  exact mul_nonneg (mul_nonneg (etaN_nonneg hJ _ _ _) (qb_nonneg k)) (qb_nonneg l)

lemma tail_le (hT : 0 < T) {lP : ℝ} (hlP : 1000 ≤ lP) (A : Space) (ha : lP ≤ ‖A‖) :
    Sk T A + peF α γ ‖A‖ ≤ CtF T α γ lP * g3 lP A := by
  have hlP0 : 0 < lP := by linarith
  have ha0 : 0 < ‖A‖ := lt_of_lt_of_le hlP0 ha
  have h1 := Sk_tail hT hlP0 A ha
  --> h1 : Sk T A ≤ 32 * Real.exp (-0.8 * T ^ 2 * lP ^ 2) / T ^ 2 / ‖A‖ ^ 3
  have h2 : kap3 ‖A‖ ≤ 0.3 / ‖A‖ ^ 3 := by
    have h2' := kapA_le (a := ‖A‖) (by linarith)
    --> h2' : kapA ‖A‖ 38 ≤ 0.3 / ‖A‖ ^ 3
    unfold kap3
    --> ⊢ kapA ‖A‖ 38 / 2 + 1 / (8 * ‖A‖ ^ 3) ≤ 0.3 / ‖A‖ ^ 3
    have e : (0.3 : ℝ) / ‖A‖ ^ 3 = 0.3 / ‖A‖ ^ 3 / 2 + 0.15 / ‖A‖ ^ 3 := by ring
    have h8 : 1 / (8 * ‖A‖ ^ 3) ≤ 0.15 / ‖A‖ ^ 3 := by
      rw [div_le_div_iff₀ (by positivity) (by positivity)]
      --> ⊢ 1 * ‖A‖ ^ 3 ≤ 0.15 * (8 * ‖A‖ ^ 3)
      have : 0 < ‖A‖ ^ 3 := by positivity
      nlinarith
    linarith
  have h3 := inv_cube_le hlP0 A ha
  --> h3 : 1 / ‖A‖ ^ 3 ≤ 3 * g3 lP A
  have hB := B2lo_pos (α := α) (γ := γ)
  --> hB : 0 < B2lo α γ
  have hM := M2hi_nonneg (α := α) (γ := γ)
  --> hM : 0 ≤ M2hi α γ
  have h4 : peF α γ ‖A‖ ≤ (0.6 * M2hi α γ / B2lo α γ) / ‖A‖ ^ 3 := by
    unfold peF
    --> ⊢ kap3 ‖A‖ * 2 * M2hi α γ / B2lo α γ ≤ 0.6 * M2hi α γ / B2lo α γ / ‖A‖ ^ 3
    have : kap3 ‖A‖ * 2 * M2hi α γ / B2lo α γ ≤ (0.3 / ‖A‖ ^ 3) * 2 * M2hi α γ / B2lo α γ := by
      refine div_le_div_of_nonneg_right ?_ hB.le
      --> ⊢ kap3 ‖A‖ * 2 * M2hi α γ ≤ 0.3 / ‖A‖ ^ 3 * 2 * M2hi α γ
      exact mul_le_mul_of_nonneg_right (mul_le_mul_of_nonneg_right h2 (by norm_num)) hM
    refine this.trans (le_of_eq ?_)
    --> ⊢ 0.3 / ‖A‖ ^ 3 * 2 * M2hi α γ / B2lo α γ = 0.6 * M2hi α γ / B2lo α γ / ‖A‖ ^ 3
    field_simp; norm_num; /-> ⊢ 3 / 5 * M2hi α γ = M2hi α γ * (3 / 5) -/ ring
  set X := 32 * Real.exp (-0.8 * T ^ 2 * lP ^ 2) / T ^ 2 + 0.6 * M2hi α γ / B2lo α γ with hX
  have hX0 : 0 ≤ X := by positivity
  have h5 : Sk T A + peF α γ ‖A‖ ≤ X * (1 / ‖A‖ ^ 3) := by
    rw [hX, add_mul, mul_one_div, mul_one_div]; /-> ⊢ Sk T A + peF α γ ‖A‖ ≤ 32 * Real.exp (-0.8 * T ^ 2 * lP ^ 2) / T ^ 2 / ‖A‖ ^ 3 + 0.6 * M2hi α γ / B2lo α γ / ‖A‖ ^ 3 -/ linarith
  unfold CtF
  --> ⊢ Sk T A + peF α γ ‖A‖ ≤ 3 * (32 * Real.exp (-0.8 * T ^ 2 * lP ^ 2) / T ^ 2 + 0.6 * M2hi α γ / B2lo α γ) * g3 lP A
  calc _ ≤ X * (1 / ‖A‖ ^ 3) := h5
    _ ≤ X * (3 * g3 lP A) := mul_le_mul_of_nonneg_left h3 hX0
    _ = _ := by ring

def boxZ (P : ℕ) : Finset (ℤ × ℤ) := Finset.Icc (-(P : ℤ)) P ×ˢ Finset.Icc (-(P : ℤ)) P

lemma mem_boxZ {P : ℕ} {d : ℤ × ℤ} : d ∈ boxZ P ↔ |d.1| ≤ P ∧ |d.2| ≤ P := by
  simp [boxZ, abs_le]

lemma main0_nonneg (hT : 0 < T) (hfar : ∀ p q : ℤ, ¬ nearZ Pn p q → 0 ≤ peF α γ (an p q)) (p q : ℤ) :
    0 ≤ main0 T α γ Pn p q := by
  unfold main0 peZ
  --> ⊢ 0 ≤ if p = 0 ∧ q = 0 then 0 else Sk T (latA p q) + if nearZ Pn p q then peN α γ (Jcap T) (an p q) else peF α γ (an p q)
  split_ifs with h1 h2
  --> h1 : p = 0 ∧ q = 0  ⊢ 0 ≤ 0
  · exact le_rfl
  --> h1 : ¬(p = 0 ∧ q = 0);  h2 : nearZ Pn p q  ⊢ 0 ≤ Sk T (latA p q) + peN α γ (Jcap T) (an p q)
  · exact add_nonneg (Sk_nonneg _ _) (peN_nonneg (Jcap_nonneg hT) _)
  --> h1 : ¬(p = 0 ∧ q = 0);  h2 : ¬nearZ Pn p q  ⊢ 0 ≤ Sk T (latA p q) + peF α γ (an p q)
  · exact add_nonneg (Sk_nonneg _ _) (hfar p q h2)

lemma peF_nonneg_far (hPn : 1 ≤ Pn) (p q : ℤ) (h : ¬ nearZ Pn p q) : 0 ≤ peF α γ (an p q) := by
  have hbig := an_ge_of_big (P := Pn) h
  --> hbig : 65.9 * (↑Pn + 1) ≤ an p q
  have hP1 : (1 : ℝ) ≤ Pn := by exact_mod_cast hPn
  have h1 : (131.8 : ℝ) ≤ an p q := by linarith
  unfold peF
  --> ⊢ 0 ≤ kap3 (an p q) * 2 * M2hi α γ / B2lo α γ
  have hk : 0 ≤ kap3 (an p q) := by
    unfold kap3
    --> ⊢ 0 ≤ kapA (an p q) 38 / 2 + 1 / (8 * an p q ^ 3)
    have := kapA_nonneg (a := an p q) (by linarith) (by nlinarith)
    --> this : 0 ≤ kapA (an p q) 38
    have h0 : 0 < an p q := by linarith
    positivity
  exact div_nonneg (mul_nonneg (mul_nonneg hk (by norm_num)) M2hi_nonneg) B2lo_pos.le

theorem row_sum (hT : 0 < T) (hPn : 1 ≤ Pn) {P : ℕ} (hPP : Pn ≤ P) {lP lQ l1 : ℝ} (hlP : 1000 ≤ lP)
    (hlPP : lP ≤ 65.9 * ((P : ℝ) + 1)) (hQ0 : 0 < lQ) (hQ : lQ < lP) (h1 : 0 < l1) (h12 : l1 < 1 / T)
    (n : ℕ) (c : Fin n × Fin n) :
    ∑ c', MzF T α γ Pn (dz c c').1 (dz c c').2
      ≤ (∑ d ∈ boxZ P, main0 T α γ Pn d.1 d.2) + CtF T α γ lP * LSb lP lQ + CjF α γ * LSb (1 / T) l1 := by
  have hlP0 : 0 < lP := by linarith
  have hl : 0 < 1 / T := by positivity
  have hCt : 0 ≤ CtF T α γ lP := by
    unfold CtF
    --> ⊢ 0 ≤ 3 * (32 * Real.exp (-0.8 * T ^ 2 * lP ^ 2) / T ^ 2 + 0.6 * M2hi α γ / B2lo α γ)
    have hB := B2lo_pos (α := α) (γ := γ)
    --> hB : 0 < B2lo α γ
    have hM := M2hi_nonneg (α := α) (γ := γ)
    --> hM : 0 ≤ M2hi α γ
    positivity
  have hCj : 0 ≤ CjF α γ := by
    unfold CjF
    --> ⊢ 0 ≤ Real.exp 1 * √2 * (2 * M2hi α γ / B2lo α γ)
    have hB := B2lo_pos (α := α) (γ := γ)
    --> hB : 0 < B2lo α γ
    have hM := M2hi_nonneg (α := α) (γ := γ)
    --> hM : 0 ≤ M2hi α γ
    positivity
  have hm0 := main0_nonneg (T := T) (α := α) (γ := γ) (Pn := Pn) hT (peF_nonneg_far hPn)
  --> hm0 : ∀ (p q : ℤ), 0 ≤ main0 T α γ Pn p q
  have hpt : ∀ p q : ℤ, MzF T α γ Pn p q ≤ (if (p, q) ∈ boxZ P then main0 T α γ Pn p q else 0)
      + CtF T α γ lP * g3 lP (latA p q) + CjF α γ * g3 (1 / T) (latA p q) := by
    intro p q
    --> p q : ℤ
    have g1 := g3_nonneg hlP0 (latA p q)
    --> g1 : 0 ≤ g3 lP (latA p q)
    have g2 := g3_nonneg hl (latA p q)
    --> g2 : 0 ≤ g3 (1 / T) (latA p q)
    by_cases h0 : p = 0 ∧ q = 0
    --> h0 : p = 0 ∧ q = 0
    · have e1 : MzF T α γ Pn p q = 0 := by unfold MzF; /-> ⊢ (if p = 0 ∧ q = 0 then 0 else (Sk T (latA p q) + if nearZ Pn p q then 0 else Jf T (latA p q) * (2 * M2hi α γ / B2lo α γ)) + peZ T α γ Pn p q) = 0 -/ rw [if_pos h0]
      have e2 : main0 T α γ Pn p q = 0 := by unfold main0; /-> ⊢ (if p = 0 ∧ q = 0 then 0 else Sk T (latA p q) + peZ T α γ Pn p q) = 0 -/ rw [if_pos h0]
      rw [e1, e2]; simp only [ite_self]
      --> ⊢ 0 ≤ 0 + CtF T α γ lP * g3 lP (latA p q) + CjF α γ * g3 (1 / T) (latA p q)
      positivity
    --> h0 : ¬(p = 0 ∧ q = 0)
    · have e1 : MzF T α γ Pn p q = Sk T (latA p q)
          + (if nearZ Pn p q then 0 else Jf T (latA p q) * (2 * M2hi α γ / B2lo α γ)) + peZ T α γ Pn p q := by
        unfold MzF; /-> ⊢ (if p = 0 ∧ q = 0 then 0 else …) = (Sk T (latA p q) + if nearZ Pn p q then 0 else Jf T (latA p q) * (2 * M2hi α γ / B2lo α γ)) + peZ T α γ Pn p q -/ rw [if_neg h0]
      have e2 : main0 T α γ Pn p q = Sk T (latA p q) + peZ T α γ Pn p q := by unfold main0; /-> ⊢ (if p = 0 ∧ q = 0 then 0 else Sk T (latA p q) + peZ T α γ Pn p q) = Sk T (latA p q) + peZ T α γ Pn p q -/ rw [if_neg h0]
      have hJ : (if nearZ Pn p q then 0 else Jf T (latA p q) * (2 * M2hi α γ / B2lo α γ))
          ≤ CjF α γ * g3 (1 / T) (latA p q) := by
        have hc : 0 ≤ 2 * M2hi α γ / B2lo α γ := by
          have hB := B2lo_pos (α := α) (γ := γ)
          --> hB : 0 < B2lo α γ
          have hM := M2hi_nonneg (α := α) (γ := γ)
          --> hM : 0 ≤ M2hi α γ
          positivity
        split_ifs
        --> h✝ : nearZ Pn p q  ⊢ 0 ≤ CjF α γ * g3 (1 / T) (latA p q)
        · positivity
        --> h✝ : ¬nearZ Pn p q  ⊢ Jf T (latA p q) * (2 * M2hi α γ / B2lo α γ) ≤ CjF α γ * g3 (1 / T) (latA p q)
        · have := mul_le_mul_of_nonneg_right (Jf_le hT (latA p q)) hc
          --> this : Jf T (latA p q) * (2 * M2hi α γ / B2lo α γ) ≤ Real.exp 1 * √2 * g3 (1 / T) (latA p q) * (2 * M2hi α γ / B2lo α γ)
          unfold CjF; /-> ⊢ … ≤ Real.exp 1 * √2 * (2 * M2hi α γ / B2lo α γ) * g3 (1 / T) (latA p q) -/ linarith
      rw [e1]
      --> ⊢ (Sk T (latA p q) + if nearZ Pn p q then 0 else Jf T (latA p q) * (2 * M2hi α γ / B2lo α γ)) + peZ T α γ Pn p q ≤ …
      generalize (if nearZ Pn p q then 0 else Jf T (latA p q) * (2 * M2hi α γ / B2lo α γ)) = Jt at hJ ⊢
      --> Jt : ℝ;  hJ : Jt ≤ CjF α γ * g3 (1 / T) (latA p q)  ⊢ Sk T (latA p q) + Jt + peZ T α γ Pn p q ≤ …
      split_ifs with hb
      --> hb : (p, q) ∈ boxZ P
      --> ⊢ … ≤ main0 T α γ Pn p q + CtF T α γ lP * g3 lP (latA p q) + CjF α γ * g3 (1 / T) (latA p q)
      · rw [e2]
        --> ⊢ … ≤ Sk T (latA p q) + peZ T α γ Pn p q + CtF T α γ lP * g3 lP (latA p q) + CjF α γ * g3 (1 / T) (latA p q)
        have : 0 ≤ CtF T α γ lP * g3 lP (latA p q) := by positivity
        linarith
      --> hb : (p, q) ∉ boxZ P  ⊢ … ≤ 0 + CtF T α γ lP * g3 lP (latA p q) + CjF α γ * g3 (1 / T) (latA p q)
      · have hb' : ¬(|p| ≤ (P : ℤ) ∧ |q| ≤ (P : ℤ)) := fun h => hb (mem_boxZ.2 h)
        have hbig := an_ge_of_big hb'
        --> hbig : 65.9 * (↑P + 1) ≤ an p q
        have hnn : ¬ nearZ Pn p q := by
          intro hn
          --> hn : nearZ Pn p q  ⊢ False
          have hPP' : (Pn : ℤ) ≤ P := by exact_mod_cast hPP
          exact hb' ⟨hn.1.trans hPP', hn.2.trans hPP'⟩
        have e3 : peZ T α γ Pn p q = peF α γ ‖latA p q‖ := by
          unfold peZ; /-> ⊢ (if nearZ Pn p q then peN α γ (Jcap T) (an p q) else peF α γ (an p q)) = peF α γ ‖latA p q‖ -/ rw [if_neg hnn, norm_latA]
        have := tail_le (α := α) (γ := γ) hT hlP (latA p q) (by rw [norm_latA]; /-> ⊢ lP ≤ an p q -/ linarith)
        --> this : Sk T (latA p q) + peF α γ ‖latA p q‖ ≤ CtF T α γ lP * g3 lP (latA p q)
        rw [e3]; /-> ⊢ Sk T (latA p q) + Jt + peF α γ ‖latA p q‖ ≤ … -/ linarith
  have hinj : Set.InjOn (fun c' : Fin n × Fin n => dz c c') (Finset.univ.filter (fun c' => dz c c' ∈ boxZ P)) := by
    intro c1 _ c2 _ h
    --> c1 : Fin n × Fin n;  a✝¹ : c1 ∈ ↑{c' | dz c c' ∈ boxZ P};  c2 : Fin n × Fin n
    --> a✝ : c2 ∈ ↑{c' | dz c c' ∈ boxZ P};  h : (fun c' => dz c c') c1 = (fun c' => dz c c') c2  ⊢ c1 = c2
    simp only [dz, Prod.mk.injEq] at h
    --> h : ↑↑c.1 - ↑↑c1.1 = ↑↑c.1 - ↑↑c2.1 ∧ ↑↑c.2 - ↑↑c1.2 = ↑↑c.2 - ↑↑c2.2
    exact Prod.ext (Fin.ext (by omega)) (Fin.ext (by omega))
  have hbox : ∑ c' : Fin n × Fin n, (if ((dz c c').1, (dz c c').2) ∈ boxZ P then main0 T α γ Pn (dz c c').1 (dz c c').2 else 0)
      ≤ ∑ d ∈ boxZ P, main0 T α γ Pn d.1 d.2 := by
    rw [← Finset.sum_filter]
    --> ⊢ ∑ a with ((dz c a).1, (dz c a).2) ∈ boxZ P, main0 T α γ Pn (dz c a).1 (dz c a).2 ≤ …
    have e : ∑ c' ∈ Finset.univ.filter (fun c' : Fin n × Fin n => ((dz c c').1, (dz c c').2) ∈ boxZ P),
        main0 T α γ Pn (dz c c').1 (dz c c').2
        = ∑ d ∈ (Finset.univ.filter (fun c' : Fin n × Fin n => dz c c' ∈ boxZ P)).image (fun c' => dz c c'),
          main0 T α γ Pn d.1 d.2 := by
      rw [Finset.sum_image hinj]
    rw [e]
    --> ⊢ ∑ d ∈ Finset.image (fun c' => dz c c') {c' | dz c c' ∈ boxZ P}, main0 T α γ Pn d.1 d.2 ≤ …
    refine Finset.sum_le_sum_of_subset_of_nonneg ?_ (fun d _ _ => hm0 d.1 d.2)
    --> ⊢ Finset.image (fun c' => dz c c') {c' | dz c c' ∈ boxZ P} ⊆ boxZ P
    intro d hd
    --> d : ℤ × ℤ;  hd : d ∈ Finset.image (fun c' => dz c c') {c' | dz c c' ∈ boxZ P}  ⊢ d ∈ boxZ P
    obtain ⟨c', hc', rfl⟩ := Finset.mem_image.1 hd
    --> c' : Fin n × Fin n;  hc' : c' ∈ {c' | dz c c' ∈ boxZ P}
    --> hd : dz c c' ∈ Finset.image (fun c' => dz c c') {c' | dz c c' ∈ boxZ P}  ⊢ dz c c' ∈ boxZ P
    exact (Finset.mem_filter.1 hc').2
  have hls1 : ∑ c' : Fin n × Fin n, g3 lP (latA (dz c c').1 (dz c c').2) ≤ LSb lP lQ := by
    have := LS hQ0 hQ n c
    --> this : ∑ c', g3 lP (ctr c - ctr c') ≤ (1 + 66 / lP) ^ 3 * (2 * Real.pi / (detL * lQ))
    simp_rw [ctr_sub] at this
    --> this : ∑ x, g3 lP (latA (dz c x).1 (dz c x).2) ≤ (1 + 66 / lP) ^ 3 * (2 * Real.pi / (detL * lQ))
    exact this
  have hls2 : ∑ c' : Fin n × Fin n, g3 (1 / T) (latA (dz c c').1 (dz c c').2) ≤ LSb (1 / T) l1 := by
    have := LS h1 h12 n c
    --> this : ∑ c', g3 (1 / T) (ctr c - ctr c') ≤ (1 + 66 / (1 / T)) ^ 3 * (2 * Real.pi / (detL * l1))
    simp_rw [ctr_sub] at this
    --> this : ∑ x, g3 (1 / T) (latA (dz c x).1 (dz c x).2) ≤ (1 + 66 / (1 / T)) ^ 3 * (2 * Real.pi / (detL * l1))
    exact this
  calc _ ≤ ∑ c' : Fin n × Fin n, ((if ((dz c c').1, (dz c c').2) ∈ boxZ P then main0 T α γ Pn (dz c c').1 (dz c c').2 else 0)
      + CtF T α γ lP * g3 lP (latA (dz c c').1 (dz c c').2) + CjF α γ * g3 (1 / T) (latA (dz c c').1 (dz c c').2)) :=
        Finset.sum_le_sum (fun c' _ => hpt _ _)
    _ ≤ _ := by
        rw [Finset.sum_add_distrib, Finset.sum_add_distrib, ← Finset.mul_sum, ← Finset.mul_sum]
        --> ⊢ (∑ x, if ((dz c x).1, (dz c x).2) ∈ boxZ P then main0 T α γ Pn (dz c x).1 (dz c x).2 else 0) + CtF T α γ lP * ∑ i, g3 lP (latA (dz c i).1 (dz c i).2) + CjF α γ * ∑ i, g3 (1 / T) (latA (dz c i).1 (dz c i).2) ≤ …
        have a1 := mul_le_mul_of_nonneg_left hls1 hCt
        --> a1 : CtF T α γ lP * ∑ c', g3 lP (latA (dz c c').1 (dz c c').2) ≤ CtF T α γ lP * LSb lP lQ
        have a2 := mul_le_mul_of_nonneg_left hls2 hCj
        --> a2 : CjF α γ * ∑ c', g3 (1 / T) (latA (dz c c').1 (dz c c').2) ≤ CjF α γ * LSb (1 / T) l1
        linarith

end

-- ==== H12a ====
open MeasureTheory Set

set_option maxRecDepth 10000
noncomputable section

lemma Sk_erf {T : ℝ} (hT : 0 < T) {A : Space} (hA : A ≠ 0) :
    Sk T A = (1 - Numerics.erf (T * ‖A‖)) / ‖A‖ := by
  have ha : 0 < ‖A‖ := norm_pos_iff.2 hA
  have h1 : Sk T A = 1 / ‖A‖ - KT T A := by rw [f_split hT.le hA]; /-> ⊢ Sk T A = KT T A + Sk T A - KT T A -/ ring
  have h2 : KT T A = Numerics.erf (T * ‖A‖) / ‖A‖ := by
    rw [KT_eq, ← intervalIntegral.integral_of_le hT.le]
    --> ⊢ c0 * ∫ (x : ℝ) in 0..T, Real.exp (-x ^ 2 * ‖A‖ ^ 2) = Numerics.erf (T * ‖A‖) / ‖A‖
    have h3 := intervalIntegral.integral_comp_mul_left (a := 0) (b := T)
      (fun t : ℝ => Real.exp (-t ^ 2)) ha.ne'
    --> h3 : ∫ (x : ℝ) in 0..T, Real.exp (-(‖A‖ * x) ^ 2) = ‖A‖⁻¹ • ∫ (x : ℝ) in ‖A‖ * 0..‖A‖ * T, Real.exp (-x ^ 2)
    have e : (fun τ : ℝ => Real.exp (-τ ^ 2 * ‖A‖ ^ 2)) = fun τ => Real.exp (-(‖A‖ * τ) ^ 2) := by
      funext τ; congr 1; /-> τ : ℝ  ⊢ -τ ^ 2 * ‖A‖ ^ 2 = -(‖A‖ * τ) ^ 2 -/ ring
    rw [e, h3]
    --> ⊢ c0 * ‖A‖⁻¹ • ∫ (x : ℝ) in ‖A‖ * 0..‖A‖ * T, Real.exp (-x ^ 2) = Numerics.erf (T * ‖A‖) / ‖A‖
    unfold Numerics.erf c0
    rw [mul_zero, mul_comm ‖A‖ T, smul_eq_mul]
    --> ⊢ 2 / √Real.pi * (‖A‖⁻¹ * ∫ (x : ℝ) in 0..T * ‖A‖, Real.exp (-x ^ 2)) = …
    field_simp
  rw [h1, h2]; /-> ⊢ 1 / ‖A‖ - Numerics.erf (T * ‖A‖) / ‖A‖ = (1 - Numerics.erf (T * ‖A‖)) / ‖A‖ -/ ring

lemma sum_Icc_shift (P : ℕ) (φ : ℤ → ℝ) :
    ∑ p ∈ Finset.Icc (-(P : ℤ)) P, φ p = ∑ i ∈ Finset.range (2 * P + 1), φ ((i : ℤ) - P) := by
  symm
  refine Finset.sum_bij (fun i _ => (i : ℤ) - P) ?_ ?_ ?_ ?_
  · intro i hi
    have := Finset.mem_range.1 hi
    rw [Finset.mem_Icc]; constructor <;> omega
  · intro i _ j _ h; omega
  · intro p hp
    rw [Finset.mem_Icc] at hp
    refine ⟨(p + P).toNat, ?_, ?_⟩
    · rw [Finset.mem_range]; omega
    · omega
  · intro i _; rfl

lemma sum_boxZ (P : ℕ) (F : ℤ → ℤ → ℝ) :
    ∑ d ∈ boxZ P, F d.1 d.2
      = ∑ i ∈ Finset.range (2 * P + 1), ∑ j ∈ Finset.range (2 * P + 1), F ((i : ℤ) - P) ((j : ℤ) - P) := by
  unfold boxZ
  --> ⊢ ∑ d ∈ Finset.Icc (-↑P) ↑P ×ˢ Finset.Icc (-↑P) ↑P, F d.1 d.2 = …
  rw [Finset.sum_product, sum_Icc_shift]
  --> ⊢ ∑ i ∈ Finset.range (2 * P + 1), ∑ y ∈ Finset.Icc (-↑P) ↑P, F (↑i - ↑P, y).1 (↑i - ↑P, y).2 = …
  exact Finset.sum_congr rfl (fun i _ => sum_Icc_shift P _)

abbrev nAL := Numerics.AL
abbrev nGA := Numerics.GA
abbrev nT := Numerics.TT

lemma e_rk (k : ℕ) : Numerics.rk k = rk k := rfl
lemma e_yk (k : ℕ) : Numerics.yk k = yk k := rfl
lemma e_area (k : ℕ) : Numerics.area k = areaN k := rfl
lemma e_bh2 (k : ℕ) : Numerics.bh2 k = bh2 nAL nGA k := rfl
lemma e_qb (k : ℕ) : Numerics.qb k = qb nAL nGA k := rfl
lemma e_Yk (k : ℕ) : Numerics.Yk k = Yk nGA k := rfl
lemma e_kd (k : ℕ) : Numerics.kd k = kd nAL nGA k := rfl
lemma e_b2lo : Numerics.b2lo = B2lo nAL nGA := rfl
lemma e_m2hi : Numerics.m2hi = M2hi nAL nGA := rfl
lemma e_d2hi : Numerics.d2hi = D2hi nAL nGA := rfl
lemma e_xiup2 (a b c d e : ℝ) : Numerics.xiup2 a b c d e = XiUp2 a b c d e := rfl
lemma e_xiup (a k b c d e : ℝ) : Numerics.xiup a k b c d e = XiUp a k b c d e := rfl
lemma e_kcell (a : ℝ) (k l : ℕ) : Numerics.kcell a k l = kcell a k l := rfl
lemma e_jc : Numerics.jc = Jcap nT := by
  unfold Numerics.jc Jcap; push_cast; /-> ⊢ Real.exp 1 * √2 * Numerics.TT ^ 3 * 2888 = Real.exp 1 * √2 * nT ^ 3 * (2 * 38 ^ 2) -/ norm_num
lemma e_eta (a : ℝ) (k l : ℕ) : Numerics.eta a k l = etaN (Jcap nT) a k l := by
  unfold Numerics.eta etaN; rw [e_jc]; /-> ⊢ max 0 (Numerics.xiup a (Numerics.kcell a k l) (Numerics.rk k ^ 2) (Numerics.rk l ^ 2) (Numerics.rk (k + 1) ^ 2) (Numerics.rk (l + 1) ^ 2) - 1 / a) + Jcap nT = max 0 (XiUp a (kcell a k l) (rk k ^ 2) (rk l ^ 2) (rk (k + 1) ^ 2) (rk (l + 1) ^ 2) - 1 / a) + Jcap nT -/ rfl
lemma e_penear (a : ℝ) : Numerics.penear a = peN nAL nGA (Jcap nT) a := by
  unfold Numerics.penear peN
  --> ⊢ (∑ k ∈ Finset.range 1600, ∑ l ∈ Finset.range 1600, Numerics.eta a k l * Numerics.qb k * Numerics.qb l) / Numerics.b2lo ^ 2 = (∑ k ∈ Finset.range 1600, ∑ l ∈ Finset.range 1600, etaN (Jcap nT) a k l * qb nAL nGA k * qb nAL nGA l) / B2lo nAL nGA ^ 2
  simp_rw [e_eta]
  --> ⊢ (∑ x ∈ Finset.range 1600, ∑ x_1 ∈ Finset.range 1600, etaN (Jcap nT) a x x_1 * Numerics.qb x * Numerics.qb x_1) / Numerics.b2lo ^ 2 = …
  rfl
lemma e_kap (a : ℝ) : Numerics.kap a = kapA a 38 := by
  unfold Numerics.kap kapA; push_cast; /-> ⊢ 1 / (2 * a) * (1 / (a ^ 2 - 5776) - 1 / (2 * a ^ 2) + 4332 / (2 * a ^ 4)) = 1 / (2 * a) * (1 / (a ^ 2 - 4 * 38 ^ 2) - 1 / (2 * a ^ 2) + 3 * 38 ^ 2 / (2 * a ^ 4)) -/ norm_num
lemma e_kap3 (a : ℝ) : Numerics.kap3 a = kap3 a := by
  unfold Numerics.kap3 kap3; /-> ⊢ Numerics.kap a / 2 + 1 / (8 * a ^ 3) = kapA a 38 / 2 + 1 / (8 * a ^ 3) -/ rw [e_kap]
lemma e_pefar (a : ℝ) : Numerics.pefar a = peF nAL nGA a := by
  unfold Numerics.pefar peF; rw [e_kap3]; /-> ⊢ kap3 a * 2 * Numerics.m2hi / Numerics.b2lo = kap3 a * 2 * M2hi nAL nGA / B2lo nAL nGA -/ rfl
lemma e_detl : Numerics.detl = detL := rfl
lemma e_cc0 : Numerics.cc0 = c0 := rfl
lemma e_spt : Numerics.spt = sp nT := rfl
lemma e_cut : Numerics.cut = cuT nT := by
  unfold Numerics.cut cuT; push_cast; /-> ⊢ 1 / Numerics.TT / (1 / Numerics.TT - 132) = 1 / nT / (1 / nT - 2 * 66) -/ norm_num
lemma e_lra : Numerics.lra = LRa nT Numerics.L1 := by
  unfold Numerics.lra LRa Numerics.gls; /-> ⊢ Real.exp 1 * ((Numerics.cut * (76.18 ^ 2 / 3) + 76.18 ^ 2 / 6) * ((1 + 66 / (1 / Numerics.TT)) ^ 3 * (2 * Real.pi / (Numerics.detl * Numerics.L1)))) = Real.exp 1 * ((cuT nT * (76.18 ^ 2 / 3) + 76.18 ^ 2 / 6) * ((1 + 66 / (1 / nT)) ^ 3 * (2 * Real.pi / (detL * Numerics.L1)))) -/ rw [e_cut, e_detl]
lemma e_lrb : Numerics.lrb = LRb nT Numerics.L1 := by
  unfold Numerics.lrb LRb Numerics.gls; /-> ⊢ Real.exp 1 * ((4 * Numerics.cut + 1) * ((1 + 66 / (1 / Numerics.TT)) ^ 3 * (2 * Real.pi / (Numerics.detl * Numerics.L1)))) = Real.exp 1 * ((4 * cuT nT + 1) * ((1 + 66 / (1 / nT)) ^ 3 * (2 * Real.pi / (detL * Numerics.L1)))) -/ rw [e_cut, e_detl]
lemma e_ct : Numerics.ct = CtF nT nAL nGA Numerics.LP := by
  unfold Numerics.ct CtF; /-> ⊢ 3 * (32 * Real.exp (-0.8 * Numerics.TT ^ 2 * Numerics.LP ^ 2) / Numerics.TT ^ 2 + 0.6 * Numerics.m2hi / Numerics.b2lo) = 3 * (32 * Real.exp (-0.8 * nT ^ 2 * Numerics.LP ^ 2) / nT ^ 2 + 0.6 * M2hi nAL nGA / B2lo nAL nGA) -/ rfl
lemma e_cj : Numerics.cj = CjF nAL nGA := rfl

lemma nT_pos : 0 < nT := by unfold nT Numerics.TT; /-> ⊢ 0 < 1e-5 -/ norm_num

lemma e_tot (i j : ℕ) : Numerics.tot i j
    = main0 nT nAL nGA Numerics.PN ((i : ℤ) - Numerics.PP) ((j : ℤ) - Numerics.PP) := by
  unfold Numerics.tot main0
  simp only
  have c1 : (i = Numerics.PP ∧ j = Numerics.PP) ↔ ((i : ℤ) - Numerics.PP = 0 ∧ (j : ℤ) - Numerics.PP = 0) := by
    constructor
    --> ⊢ i = Numerics.PP ∧ j = Numerics.PP → ↑i - ↑Numerics.PP = 0 ∧ ↑j - ↑Numerics.PP = 0
    · rintro ⟨a, b⟩; /-> a : i = Numerics.PP;  b : j = Numerics.PP -/ constructor <;> omega
    --> ⊢ ↑i - ↑Numerics.PP = 0 ∧ ↑j - ↑Numerics.PP = 0 → i = Numerics.PP ∧ j = Numerics.PP
    · rintro ⟨a, b⟩; /-> a : ↑i - ↑Numerics.PP = 0;  b : ↑j - ↑Numerics.PP = 0 -/ constructor <;> omega
  by_cases h0 : i = Numerics.PP ∧ j = Numerics.PP
  --> h0 : i = Numerics.PP ∧ j = Numerics.PP  ⊢ (long)
  · rw [if_pos h0, if_pos (c1.1 h0)]
  --> h0 : ¬(i = Numerics.PP ∧ j = Numerics.PP)  ⊢ (long)
  · rw [if_neg h0, if_neg (fun h => h0 (c1.2 h))]
    have hA : latA ((i : ℤ) - Numerics.PP) ((j : ℤ) - Numerics.PP) ≠ 0 := by
      have := norm_latA_ge (fun h => h0 (c1.2 h))
      --> this : 76.18 ≤ ‖latA (↑i - ↑Numerics.PP) (↑j - ↑Numerics.PP)‖
      intro hz; rw [hz, norm_zero] at this; /-> this : 76.18 ≤ 0;  hz : latA (↑i - ↑Numerics.PP) (↑j - ↑Numerics.PP) = 0  ⊢ False -/ norm_num at this
    have ea : (76.18 : ℝ) * √(((i : ℝ) - (Numerics.PP : ℝ)) ^ 2 + ((i : ℝ) - (Numerics.PP : ℝ)) * ((j : ℝ) - (Numerics.PP : ℝ))
        + ((j : ℝ) - (Numerics.PP : ℝ)) ^ 2) = an ((i : ℤ) - Numerics.PP) ((j : ℤ) - Numerics.PP) := by
      unfold an; push_cast; /-> ⊢ … = 76.18 * √((↑i - ↑Numerics.PP) ^ 2 + (↑i - ↑Numerics.PP) * (↑j - ↑Numerics.PP) + (↑j - ↑Numerics.PP) ^ 2) -/ rfl
    rw [ea, Sk_erf nT_pos hA, norm_latA]
    congr 1
    --> ⊢ (if Numerics.PP ≤ i + Numerics.PN ∧ i ≤ Numerics.PP + Numerics.PN ∧ Numerics.PP ≤ j + Numerics.PN ∧ j ≤ Numerics.PP + Numerics.PN then Numerics.penear (an (↑i - ↑Numerics.PP) (↑j - ↑Numerics.PP)) else Numerics.pefar (an (↑i - ↑Numerics.PP) (↑j - ↑Numerics.PP))) = peZ nT nAL nGA Numerics.PN (↑i - ↑Numerics.PP) (↑j - ↑Numerics.PP)
    unfold peZ
    --> ⊢ … = if nearZ Numerics.PN (↑i - ↑Numerics.PP) (↑j - ↑Numerics.PP) then peN nAL nGA (Jcap nT) (an (↑i - ↑Numerics.PP) (↑j - ↑Numerics.PP)) else peF nAL nGA (an (↑i - ↑Numerics.PP) (↑j - ↑Numerics.PP))
    have c2 : (Numerics.PP ≤ i + Numerics.PN ∧ i ≤ Numerics.PP + Numerics.PN ∧ Numerics.PP ≤ j + Numerics.PN
        ∧ j ≤ Numerics.PP + Numerics.PN) ↔ nearZ Numerics.PN ((i : ℤ) - Numerics.PP) ((j : ℤ) - Numerics.PP) := by
      unfold nearZ
      --> ⊢ … ↔ |↑i - ↑Numerics.PP| ≤ ↑Numerics.PN ∧ |↑j - ↑Numerics.PP| ≤ ↑Numerics.PN
      rw [abs_le, abs_le]
      --> ⊢ … ↔ (-↑Numerics.PN ≤ ↑i - ↑Numerics.PP ∧ ↑i - ↑Numerics.PP ≤ ↑Numerics.PN) ∧ -↑Numerics.PN ≤ ↑j - ↑Numerics.PP ∧ ↑j - ↑Numerics.PP ≤ ↑Numerics.PN
      constructor
      --> ⊢ Numerics.PP ≤ i + Numerics.PN ∧ i ≤ Numerics.PP + Numerics.PN ∧ Numerics.PP ≤ j + Numerics.PN ∧ j ≤ Numerics.PP + Numerics.PN → (-↑Numerics.PN ≤ ↑i - ↑Numerics.PP ∧ ↑i - ↑Numerics.PP ≤ ↑Numerics.PN) ∧ -↑Numerics.PN ≤ ↑j - ↑Numerics.PP ∧ ↑j - ↑Numerics.PP ≤ ↑Numerics.PN
      · rintro ⟨a, b, c, d⟩; /-> a : Numerics.PP ≤ i + Numerics.PN;  b : i ≤ Numerics.PP + Numerics.PN;  c : Numerics.PP ≤ j + Numerics.PN;  d : j ≤ Numerics.PP + Numerics.PN -/ refine ⟨⟨?_, ?_⟩, ⟨?_, ?_⟩⟩ <;> omega
      --> ⊢ … → Numerics.PP ≤ i + Numerics.PN ∧ i ≤ Numerics.PP + Numerics.PN ∧ Numerics.PP ≤ j + Numerics.PN ∧ j ≤ Numerics.PP + Numerics.PN
      · rintro ⟨⟨a, b⟩, ⟨c, d⟩⟩; /-> a : -↑Numerics.PN ≤ ↑i - ↑Numerics.PP;  b : ↑i - ↑Numerics.PP ≤ ↑Numerics.PN;  c : -↑Numerics.PN ≤ ↑j - ↑Numerics.PP;  d : ↑j - ↑Numerics.PP ≤ ↑Numerics.PN -/ refine ⟨?_, ?_, ?_, ?_⟩ <;> omega
    by_cases hn : nearZ Numerics.PN ((i : ℤ) - Numerics.PP) ((j : ℤ) - Numerics.PP)
    --> hn : nearZ Numerics.PN (↑i - ↑Numerics.PP) (↑j - ↑Numerics.PP)
    · rw [if_pos (c2.2 hn), if_pos hn, e_penear]
    --> hn : ¬nearZ Numerics.PN (↑i - ↑Numerics.PP) (↑j - ↑Numerics.PP)
    · rw [if_neg (fun h => hn (c2.1 h)), if_neg hn, e_pefar]

lemma e_boxsum : Numerics.boxsum = ∑ d ∈ boxZ Numerics.PP, main0 nT nAL nGA Numerics.PN d.1 d.2 := by
  rw [sum_boxZ]
  --> ⊢ Numerics.boxsum = ∑ i ∈ Finset.range (2 * Numerics.PP + 1), ∑ j ∈ Finset.range (2 * Numerics.PP + 1), main0 nT nAL nGA Numerics.PN (↑i - ↑Numerics.PP) (↑j - ↑Numerics.PP)
  unfold Numerics.boxsum
  --> ⊢ ∑ i ∈ Finset.range (2 * Numerics.PP + 1), ∑ j ∈ Finset.range (2 * Numerics.PP + 1), Numerics.tot i j = …
  exact Finset.sum_congr rfl (fun i _ => Finset.sum_congr rfl (fun j _ => e_tot i j))

lemma e_stot : Numerics.stot = (∑ d ∈ boxZ Numerics.PP, main0 nT nAL nGA Numerics.PN d.1 d.2)
    + CtF nT nAL nGA Numerics.LP * LSb Numerics.LP Numerics.LQ + CjF nAL nGA * LSb (1 / nT) Numerics.L1 := by
  unfold Numerics.stot
  --> ⊢ Numerics.boxsum + Numerics.ct * ((1 + 66 / Numerics.LP) ^ 3 * (2 * Real.pi / (Numerics.detl * Numerics.LQ))) + Numerics.cj * ((1 + 66 / (1 / Numerics.TT)) ^ 3 * (2 * Real.pi / (Numerics.detl * Numerics.L1))) = …
  rw [e_boxsum, e_ct, e_cj]
  --> ⊢ … + CtF nT nAL nGA Numerics.LP * ((1 + 66 / Numerics.LP) ^ 3 * (2 * Real.pi / (Numerics.detl * Numerics.LQ))) + CjF nAL nGA * ((1 + 66 / (1 / Numerics.TT)) ^ 3 * (2 * Real.pi / (Numerics.detl * Numerics.L1))) = ∑ d ∈ boxZ Numerics.PP, main0 nT nAL nGA Numerics.PN d.1 d.2 + … + …
  rfl

end


-- ==== L1 ====
open MeasureTheory Set

noncomputable section

structure GP where
  T0 : ℝ
  a : ℝ
  b : ℝ
  lam : ℝ
  h0 : 0 < T0
  ha : 0 < a
  hab : a ≤ b
  hlam : 0 ≤ lam
  hpos : ∀ v : Space, 0 ≤ Sk T0 v - lam * (Sk a v - Sk b v)

def Kg (P : GP) (v : Space) : ℝ := KT P.T0 v + P.lam * (KT P.b v - KT P.a v)
def Sg (P : GP) (v : Space) : ℝ := Sk P.T0 v - P.lam * (Sk P.a v - Sk P.b v)
def hSg (P : GP) (w : T2) : ℝ := Sg P (Lm w)
def sg (P : GP) : ℝ := sp P.T0 - P.lam * (sp P.a - sp P.b)
def K0g (P : GP) : ℝ := c0 * P.T0 + P.lam * (c0 * P.b - c0 * P.a)
def Kgb (P : GP) : ℝ := c0 * P.T0 + P.lam * (c0 * P.b + c0 * P.a)

lemma GP.hb (P : GP) : 0 < P.b := lt_of_lt_of_le P.ha P.hab

lemma Sg_nonneg (P : GP) (v : Space) : 0 ≤ Sg P v := P.hpos v
lemma hSg_nonneg (P : GP) (w : T2) : 0 ≤ hSg P w := Sg_nonneg P _

lemma f_split_g (P : GP) {v : Space} (hv : v ≠ 0) : 1 / ‖v‖ = Kg P v + Sg P v := by
  have h1 := f_split P.h0.le hv
  --> h1 : 1 / ‖v‖ = KT P.T0 v + Sk P.T0 v
  have h2 := f_split P.ha.le hv
  --> h2 : 1 / ‖v‖ = KT P.a v + Sk P.a v
  have h3 := f_split P.hb.le hv
  --> h3 : 1 / ‖v‖ = KT P.b v + Sk P.b v
  unfold Kg Sg
  --> ⊢ 1 / ‖v‖ = KT P.T0 v + P.lam * (KT P.b v - KT P.a v) + (Sk P.T0 v - P.lam * (Sk P.a v - Sk P.b v))
  have : KT P.b v - KT P.a v = Sk P.a v - Sk P.b v := by linarith
  rw [this, h1]; /-> ⊢ KT P.T0 v + Sk P.T0 v = KT P.T0 v + P.lam * (Sk P.a v - Sk P.b v) + … -/ ring

lemma hSg_integrable (P : GP) : Integrable (hSg P) :=
  (hS_integrable P.h0).sub (((hS_integrable P.ha).sub (hS_integrable P.hb)).const_mul P.lam)

lemma hSg_integral (P : GP) : ∫ w, hSg P w = sg P := by
  have e : ∫ w, hSg P w = ∫ w, (hS P.T0 w - P.lam * (hS P.a w - hS P.b w)) := rfl
  have i23 : Integrable (fun w => hS P.a w - hS P.b w) := (hS_integrable P.ha).sub (hS_integrable P.hb)
  have i4 : Integrable (fun w => P.lam * (hS P.a w - hS P.b w)) := i23.const_mul P.lam
  rw [e, integral_sub (hS_integrable P.h0) i4,
    integral_const_mul, integral_sub (hS_integrable P.ha) (hS_integrable P.hb),
    hS_integral P.h0, hS_integral P.ha, hS_integral P.hb]
  --> ⊢ sp P.T0 - P.lam * (sp P.a - sp P.b) = sg P
  rfl

lemma hSg_smeas (P : GP) : StronglyMeasurable (hSg P) :=
  (hS_smeas P.T0).sub (((hS_smeas P.a).sub (hS_smeas P.b)).const_mul P.lam)

lemma Kg_cont (P : GP) : Continuous (Kg P) :=
  (KT_cont P.T0).add (((KT_cont P.b).sub (KT_cont P.a)).const_mul P.lam)

lemma Kg_abs_le (P : GP) (v : Space) : ‖Kg P v‖ ≤ Kgb P := by
  unfold Kg Kgb
  --> ⊢ ‖KT P.T0 v + P.lam * (KT P.b v - KT P.a v)‖ ≤ c0 * P.T0 + P.lam * (c0 * P.b + c0 * P.a)
  have a1 := KT_le P.h0.le v
  --> a1 : KT P.T0 v ≤ c0 * P.T0
  have a2 := KT_le P.ha.le v
  --> a2 : KT P.a v ≤ c0 * P.a
  have a3 := KT_le P.hb.le v
  --> a3 : KT P.b v ≤ c0 * P.b
  have b1 := KT_nonneg P.T0 v
  --> b1 : 0 ≤ KT P.T0 v
  have b2 := KT_nonneg P.a v
  --> b2 : 0 ≤ KT P.a v
  have b3 := KT_nonneg P.b v
  --> b3 : 0 ≤ KT P.b v
  have hl := P.hlam
  --> hl : 0 ≤ P.lam
  rw [Real.norm_eq_abs, abs_le]
  --> ⊢ -(c0 * P.T0 + P.lam * (c0 * P.b + c0 * P.a)) ≤ … ∧ KT P.T0 v + P.lam * (KT P.b v - KT P.a v) ≤ …
  constructor <;> nlinarith

lemma Kg_zero (P : GP) : Kg P 0 = K0g P := by
  unfold Kg K0g; /-> ⊢ KT P.T0 0 + P.lam * (KT P.b 0 - KT P.a 0) = c0 * P.T0 + P.lam * (c0 * P.b - c0 * P.a) -/ rw [KT_zero P.h0.le, KT_zero P.ha.le, KT_zero P.hb.le]

lemma Kg_even (P : GP) (v : Space) : Kg P (-v) = Kg P v := by
  unfold Kg; /-> ⊢ KT P.T0 (-v) + P.lam * (KT P.b (-v) - KT P.a (-v)) = KT P.T0 v + P.lam * (KT P.b v - KT P.a v) -/ simp only [KT_eq, norm_neg]

def wg (P : GP) (τ : ℝ) : ℝ := wT P.T0 τ + P.lam * (wT P.b τ - wT P.a τ)

lemma Kg_pd (P : GP) (n : ℕ) {ι : Type} [Fintype ι] (x : ι → Space) : 0 ≤ form (Kg P) n x := by
  have hw0 : ∀ τ, 0 ≤ wg P τ := by
    intro τ
    --> τ : ℝ
    unfold wg
    --> ⊢ 0 ≤ wT P.T0 τ + P.lam * (wT P.b τ - wT P.a τ)
    have h1 := wT_nonneg P.T0 τ
    --> h1 : 0 ≤ wT P.T0 τ
    have h2 : wT P.a τ ≤ wT P.b τ := by
      unfold wT
      --> ⊢ (if τ ≤ P.a then c0 else 0) ≤ if τ ≤ P.b then c0 else 0
      split_ifs with c1 c2
      --> c1 : τ ≤ P.a;  c2 : τ ≤ P.b  ⊢ c0 ≤ c0
      · exact le_rfl
      --> c1 : τ ≤ P.a;  c2 : ¬τ ≤ P.b  ⊢ c0 ≤ 0
      · exact absurd (c1.trans P.hab) c2
      --> c1 : ¬τ ≤ P.a;  h✝ : τ ≤ P.b  ⊢ 0 ≤ c0
      · exact c0_pos.le
      --> c1 : ¬τ ≤ P.a;  h✝ : ¬τ ≤ P.b  ⊢ 0 ≤ 0
      · exact le_rfl
    have := mul_nonneg P.hlam (sub_nonneg.2 h2)
    --> this : 0 ≤ P.lam * (wT P.b τ - wT P.a τ)
    linarith
  have hwm : Measurable (wg P) := (wT_meas _).add (((wT_meas _).sub (wT_meas _)).const_mul _)
  have hwi : IntegrableOn (wg P) (Ioi 0) := (wT_int _).add (((wT_int _).sub (wT_int _)).const_mul _)
  have h := gauss_pd (wg P) hw0 hwm hwi n x
  --> h : 0 ≤ form (Kw (wg P)) n x
  have e : Kw (wg P) = Kg P := by
    funext v
    --> v : Space  ⊢ Kw (wg P) v = Kg P v
    unfold Kg KT Kw
    --> ⊢ ∫ (τ : ℝ) in Ioi 0, wg P τ * Real.exp (-τ ^ 2 * ‖v‖ ^ 2) = (∫ (τ : ℝ) in Ioi 0, wT P.T0 τ * Real.exp (-τ ^ 2 * ‖v‖ ^ 2)) + P.lam * ((∫ (τ : ℝ) in Ioi 0, wT P.b τ * Real.exp (-τ ^ 2 * ‖v‖ ^ 2)) - ∫ (τ : ℝ) in Ioi 0, wT P.a τ * Real.exp (-τ ^ 2 * ‖v‖ ^ 2))
    have i1 := wexp_integrable _ (wT_nonneg P.T0) (wT_meas _) (wT_int _) v
    --> i1 : IntegrableOn (fun τ => wT P.T0 τ * Real.exp (-τ ^ 2 * ‖v‖ ^ 2)) (Ioi 0) volume
    have i2 := wexp_integrable _ (wT_nonneg P.b) (wT_meas _) (wT_int _) v
    --> i2 : IntegrableOn (fun τ => wT P.b τ * Real.exp (-τ ^ 2 * ‖v‖ ^ 2)) (Ioi 0) volume
    have i3 := wexp_integrable _ (wT_nonneg P.a) (wT_meas _) (wT_int _) v
    --> i3 : IntegrableOn (fun τ => wT P.a τ * Real.exp (-τ ^ 2 * ‖v‖ ^ 2)) (Ioi 0) volume
    have i23 : IntegrableOn (fun τ => wT P.b τ * Real.exp (-τ ^ 2 * ‖v‖ ^ 2) - wT P.a τ * Real.exp (-τ ^ 2 * ‖v‖ ^ 2)) (Ioi 0) :=
      i2.sub i3
    have i4 : IntegrableOn (fun τ => P.lam * (wT P.b τ * Real.exp (-τ ^ 2 * ‖v‖ ^ 2) - wT P.a τ * Real.exp (-τ ^ 2 * ‖v‖ ^ 2))) (Ioi 0) :=
      i23.const_mul _
    rw [← integral_sub i2 i3, ← integral_const_mul, ← integral_add i1 i4]
    --> ⊢ … = ∫ (a : ℝ) in Ioi 0, wT P.T0 a * Real.exp (-a ^ 2 * ‖v‖ ^ 2) + P.lam * (wT P.b a * Real.exp (-a ^ 2 * ‖v‖ ^ 2) - wT P.a a * Real.exp (-a ^ 2 * ‖v‖ ^ 2))
    refine integral_congr_ae (Filter.Eventually.of_forall (fun τ => ?_))
    --> τ : ℝ  ⊢ (fun τ => …) τ = (fun a => …) τ
    simp only [wg]; /-> ⊢ (wT P.T0 τ + P.lam * (wT P.b τ - wT P.a τ)) * Real.exp (-τ ^ 2 * ‖v‖ ^ 2) = wT P.T0 τ * Real.exp (-τ ^ 2 * ‖v‖ ^ 2) + P.lam * (wT P.b τ * Real.exp (-τ ^ 2 * ‖v‖ ^ 2) - wT P.a τ * Real.exp (-τ ^ 2 * ‖v‖ ^ 2)) -/ ring
  rwa [e] at h

def Sbg (P : GP) (n : ℕ) (r : Space) : ℝ := ∫ t in Bx n, Sg P (r - Lm t)
def Kbg (P : GP) (n : ℕ) (r : Space) : ℝ := ∫ t in Bx n, Kg P (r - Lm t)

lemma Sk_eq_hS_g (P : GP) (r : Space) (t : T2) : Sg P (r - Lm t) = hSg P (Linv r - t) := by
  unfold hSg; /-> ⊢ Sg P (r - Lm t) = Sg P (Lm (Linv r - t)) -/ rw [Lm_sub, Lm_Linv]

lemma Sk_int_g (P : GP) (r : Space) : Integrable (fun t => Sg P (r - Lm t)) := by
  simp_rw [Sk_eq_hS_g]
  --> ⊢ Integrable (fun t => hSg P (Linv r - t)) volume
  exact (hSg_integrable P).comp_sub_left _

lemma Sb_nonneg_g (P : GP) (n : ℕ) (r : Space) : 0 ≤ Sbg P n r :=
  integral_nonneg (fun _ => Sg_nonneg P _)

lemma Sb_le_g (P : GP) (n : ℕ) (r : Space) : Sbg P n r ≤ sg P := by
  unfold Sbg
  --> ⊢ ∫ (t : T2) in Bx n, Sg P (r - Lm t) ≤ sg P
  calc ∫ t in Bx n, Sg P (r - Lm t) ≤ ∫ t, Sg P (r - Lm t) :=
        setIntegral_le_integral (Sk_int_g P r) (Filter.Eventually.of_forall (fun _ => Sg_nonneg P _))
    _ = sg P := by
        simp_rw [Sk_eq_hS_g]
        --> ⊢ ∫ (t : T2), hSg P (Linv r - t) = sg P
        rw [integral_sub_left_eq_self (hSg P) volume (Linv r), hSg_integral P]

lemma KT_intOn_g (P : GP) (n : ℕ) (r : Space) : IntegrableOn (fun t => Kg P (r - Lm t)) (Bx n) := by
  have := Kg_cont P
  --> this : Continuous (Kg P)
  have := continuous_Lm
  --> this : Continuous Lm
  have hc : Continuous (fun t => Kg P (r - Lm t)) := by fun_prop
  exact hc.continuousOn.integrableOn_compact (Bx_compact n)

lemma bg_split_g (P : GP) (n : ℕ) (r : Space) : background n r = Kbg P n r + Sbg P n r := by
  have h0 : background n r = ∫ t in Bx n, 1 / ‖r - Lm t‖ := rfl
  rw [h0, Kbg, Sbg, ← integral_add (KT_intOn_g P n r) (Sk_int_g P r).integrableOn]
  --> ⊢ ∫ (t : T2) in Bx n, 1 / ‖r - Lm t‖ = ∫ (a : T2) in Bx n, Kg P (r - Lm a) + Sg P (r - Lm a)
  refine integral_congr_ae (ae_restrict_of_ae ?_)
  --> ⊢ ∀ᵐ (x : T2), (fun t => 1 / ‖r - Lm t‖) x = (fun a => Kg P (r - Lm a) + Sg P (r - Lm a)) x
  have hne : ∀ᵐ t : T2, t ≠ Linv r := by simp [ae_iff]
  filter_upwards [hne] with t ht
  --> t : T2;  ht : t ≠ Linv r  ⊢ 1 / ‖r - Lm t‖ = Kg P (r - Lm t) + Sg P (r - Lm t)
  refine f_split_g P (fun h => ht ?_)
  --> h : r - Lm t = 0  ⊢ t = Linv r
  apply Lm_inj
  --> ⊢ Lm t = Lm (Linv r)
  rw [Lm_Linv]; exact (sub_eq_zero.1 h).symm

lemma SbL_intOn_g (P : GP) (n : ℕ) : IntegrableOn (fun t0 => Sbg P n (Lm t0)) (Bx n) := by
  have h := conv_intOn n (hSg P) (hSg_smeas P) (sg P) (fun t0 => by
    --> t0 : T2  ⊢ ‖∫ (t : T2) in Bx n, hSg P (t0 - t)‖ ≤ sg P
    have h1 := Sb_le_g P n (Lm t0)
    --> h1 : Sbg P n (Lm t0) ≤ sg P
    have h2 := Sb_nonneg_g P n (Lm t0)
    --> h2 : 0 ≤ Sbg P n (Lm t0)
    unfold Sbg at h1 h2
    --> h1 : ∫ (t : T2) in Bx n, Sg P (Lm t0 - Lm t) ≤ sg P;  h2 : 0 ≤ ∫ (t : T2) in Bx n, Sg P (Lm t0 - Lm t)
    simp_rw [← Lm_sub] at h1 h2
    --> h1 : ∫ (t : T2) in Bx n, Sg P (Lm (t0 - t)) ≤ sg P;  h2 : 0 ≤ ∫ (t : T2) in Bx n, Sg P (Lm (t0 - t))
    show ‖∫ t in Bx n, Sg P (Lm (t0 - t))‖ ≤ sg P
    rw [Real.norm_of_nonneg h2]; /-> ⊢ ∫ (t : T2) in Bx n, Sg P (Lm (t0 - t)) ≤ sg P -/ exact h1)
  --> h : IntegrableOn (fun t0 => ∫ (t : T2) in Bx n, hSg P (t0 - t)) (Bx n) volume
  refine h.congr_fun (fun t0 _ => ?_) (Bx_meas n)
  --> t0 : T2;  x✝ : t0 ∈ Bx n  ⊢ (fun t0 => ∫ (t : T2) in Bx n, hSg P (t0 - t)) t0 = Sbg P n (Lm t0)
  unfold Sbg hSg; /-> ⊢ (fun t0 => ∫ (t : T2) in Bx n, Sg P (Lm (t0 - t))) t0 = ∫ (t : T2) in Bx n, Sg P (Lm t0 - Lm t) -/ simp_rw [Lm_sub]

lemma KbL_intOn_g (P : GP) (n : ℕ) : IntegrableOn (fun t0 => Kbg P n (Lm t0)) (Bx n) := by
  have h1 := Kg_cont P
  --> h1 : Continuous (Kg P)
  have h2 := continuous_Lm
  --> h2 : Continuous Lm
  have hc : Continuous (fun w => Kg P (Lm w)) := by fun_prop
  have hC : ∀ t0, ‖∫ t in Bx n, Kg P (Lm (t0 - t))‖ ≤ Kgb P * (volume (Bx n)).toReal := by
    intro t0
    --> t0 : T2
    exact norm_setIntegral_le_of_norm_le_const (Bx_compact n).measure_lt_top (fun t _ => Kg_abs_le P _)
  have h := conv_intOn n (fun w => Kg P (Lm w)) hc.stronglyMeasurable _ hC
  --> h : IntegrableOn (fun t0 => ∫ (t : T2) in Bx n, Kg P (Lm (t0 - t))) (Bx n) volume
  refine h.congr_fun (fun t0 _ => ?_) (Bx_meas n)
  --> t0 : T2;  x✝ : t0 ∈ Bx n  ⊢ (fun t0 => ∫ (t : T2) in Bx n, Kg P (Lm (t0 - t))) t0 = Kbg P n (Lm t0)
  unfold Kbg; /-> ⊢ (fun t0 => ∫ (t : T2) in Bx n, Kg P (Lm (t0 - t))) t0 = ∫ (t : T2) in Bx n, Kg P (Lm t0 - Lm t) -/ simp_rw [Lm_sub]

theorem master_g (P : GP) (n N : ℕ) (x : Fin N → Space) (hx : ∀ i j, i ≠ j → x i ≠ x j) :
    coulomb n x = form (Kg P) n x / 2 - N * (K0g P) / 2 + (∑ i, ∑ j ∈ Finset.Iio i, Sg P (x i - x j))
      - (∑ i, Sbg P n (x i)) + (∫ t in Bx n, Sbg P n (Lm t)) / 2 := by
  have hK : ∑ i, ∑ j, Kg P (x i - x j) = 2 * (∑ i, ∑ j ∈ Finset.Iio i, Kg P (x i - x j)) + N * (K0g P) := by
    rw [pair_sum (fun i j => Kg P (x i - x j))]
    --> ⊢ 2 * ∑ i, ∑ j < i, Kg P (x i - x j) + ∑ i, Kg P (x i - x i) = 2 * ∑ i, ∑ j < i, Kg P (x i - x j) + ↑N * K0g P
    · simp [Kg_zero P]
    --> ⊢ ∀ (i j : Fin N), Kg P (x i - x j) = Kg P (x j - x i)
    · intro i j
      --> i j : Fin N
      rw [← Kg_even, neg_sub]
  have hp : ∑ i, ∑ j ∈ Finset.Iio i, 1 / ‖x i - x j‖ = (∑ i, ∑ j ∈ Finset.Iio i, Kg P (x i - x j))
      + ∑ i, ∑ j ∈ Finset.Iio i, Sg P (x i - x j) := by
    rw [← Finset.sum_add_distrib]
    --> ⊢ ∑ i, ∑ j < i, 1 / ‖x i - x j‖ = ∑ x_1, (∑ j < x_1, Kg P (x x_1 - x j) + ∑ j < x_1, Sg P (x x_1 - x j))
    refine Finset.sum_congr rfl (fun i _ => ?_)
    --> i : Fin N;  x✝ : i ∈ Finset.univ
    --> ⊢ ∑ j < i, 1 / ‖x i - x j‖ = ∑ j < i, Kg P (x i - x j) + ∑ j < i, Sg P (x i - x j)
    rw [← Finset.sum_add_distrib]
    --> ⊢ ∑ j < i, 1 / ‖x i - x j‖ = ∑ x_1 < i, (Kg P (x i - x x_1) + Sg P (x i - x x_1))
    refine Finset.sum_congr rfl (fun j hj => ?_)
    --> j : Fin N;  hj : j ∈ Finset.Iio i  ⊢ 1 / ‖x i - x j‖ = Kg P (x i - x j) + Sg P (x i - x j)
    refine f_split_g P (sub_ne_zero.2 (hx i j ?_))
    --> ⊢ i ≠ j
    exact (ne_of_lt (Finset.mem_Iio.1 hj)).symm
  have hb : ∑ i, background n (x i) = (∑ i, Kbg P n (x i)) + ∑ i, Sbg P n (x i) := by
    rw [← Finset.sum_add_distrib]
    --> ⊢ ∑ i, background n (x i) = ∑ x_1, (Kbg P n (x x_1) + Sbg P n (x x_1))
    exact Finset.sum_congr rfl (fun i _ => bg_split_g P n _)
  have hbb : ∫ t in Bx n, background n (Lm t) = (∫ t in Bx n, Kbg P n (Lm t)) + ∫ t in Bx n, Sbg P n (Lm t) := by
    rw [← integral_add (KbL_intOn_g P n) (SbL_intOn_g P n)]
    --> ⊢ ∫ (t : T2) in Bx n, background n (Lm t) = ∫ (a : T2) in Bx n, Kbg P n (Lm a) + Sbg P n (Lm a)
    exact integral_congr_ae (Filter.Eventually.of_forall (fun t => bg_split_g P n _))
  have hc : coulomb n x = (∑ i, ∑ j ∈ Finset.Iio i, 1 / ‖x i - x j‖) - (∑ i, background n (x i))
      + (∫ t in Bx n, background n (Lm t)) / 2 := rfl
  have hf : form (Kg P) n x = (∑ i, ∑ j, Kg P (x i - x j)) - 2 * (∑ i, Kbg P n (x i))
      + ∫ t in Bx n, Kbg P n (Lm t) := rfl
  rw [hc, hf, hK, hp, hb, hbb]; /-> ⊢ ∑ i, ∑ j < i, Kg P (x i - x j) + ∑ i, ∑ j < i, Sg P (x i - x j) - (∑ i, Kbg P n (x i) + ∑ i, Sbg P n (x i)) + ((∫ (t : T2) in Bx n, Kbg P n (Lm t)) + ∫ (t : T2) in Bx n, Sbg P n (Lm t)) / 2 = (2 * ∑ i, ∑ j < i, Kg P (x i - x j) + ↑N * K0g P - 2 * ∑ i, Kbg P n (x i) + ∫ (t : T2) in Bx n, Kbg P n (Lm t)) / 2 - ↑N * K0g P / 2 + ∑ i, ∑ j < i, Sg P (x i - x j) - ∑ i, Sbg P n (x i) + … -/ ring


lemma Sb_interior_g (P : GP) (n m : ℕ) (t0 : T2) (h0 : ∀ k, (m : ℝ) ≤ t0 k ∧ t0 k ≤ n - m) :
    ∫ w in Cm m, hSg P w ≤ Sbg P n (Lm t0) := by
  have e : Sbg P n (Lm t0) = ∫ t in Bx n, hSg P (t0 - t) := by
    unfold Sbg hSg; /-> ⊢ ∫ (t : T2) in Bx n, Sg P (Lm t0 - Lm t) = ∫ (t : T2) in Bx n, Sg P (Lm (t0 - t)) -/ simp_rw [Lm_sub]
  rw [e]
  --> ⊢ ∫ (w : T2) in Cm m, hSg P w ≤ ∫ (t : T2) in Bx n, hSg P (t0 - t)
  set A : Set T2 := (fun t => t0 - t) ⁻¹' (Cm m) with hA
  have hAm : MeasurableSet A := measurableSet_Icc.preimage (measurable_const.sub measurable_id)
  have hsub : A ⊆ Bx n := by
    intro t ht
    --> t : T2;  ht : t ∈ A  ⊢ t ∈ Bx n
    have ht' : t0 - t ∈ Cm m := ht
    simp only [Cm, mem_Icc, Pi.le_def, Pi.sub_apply] at ht'
    --> ht' : (∀ (i : Fin 2), -↑m ≤ t0 i - t i) ∧ ∀ (i : Fin 2), t0 i - t i ≤ ↑m
    simp only [Bx, mem_Icc, Pi.le_def, Pi.zero_apply]
    --> ⊢ (∀ (i : Fin 2), 0 ≤ t i) ∧ ∀ (i : Fin 2), t i ≤ ↑n
    exact ⟨fun k => by linarith [ht'.2 k, (h0 k).1], fun k => by linarith [ht'.1 k, (h0 k).2]⟩
  have h1 : ∫ t in A, hSg P (t0 - t) = ∫ w in Cm m, hSg P w := by
    rw [← integral_indicator hAm, ← integral_indicator (show MeasurableSet (Cm m) from measurableSet_Icc),
      ← integral_sub_left_eq_self ((Cm m).indicator (hSg P)) volume t0]
    --> ⊢ ∫ (x : T2), A.indicator (fun t => hSg P (t0 - t)) x ∂volume = ∫ (x : T2), (Cm m).indicator (hSg P) (t0 - x)
    refine integral_congr_ae (Filter.Eventually.of_forall (fun t => ?_))
    --> t : T2  ⊢ A.indicator (fun t => hSg P (t0 - t)) t = (fun x => (Cm m).indicator (hSg P) (t0 - x)) t
    beta_reduce
    --> ⊢ A.indicator (fun t => hSg P (t0 - t)) t = (Cm m).indicator (hSg P) (t0 - t)
    by_cases h : t ∈ A
    --> h : t ∈ A
    · rw [Set.indicator_of_mem h, Set.indicator_of_mem (show t0 - t ∈ Cm m from h)]
    --> h : t ∉ A
    · rw [Set.indicator_of_notMem h, Set.indicator_of_notMem (show t0 - t ∉ Cm m from h)]
  rw [← h1]
  --> ⊢ ∫ (t : T2) in A, hSg P (t0 - t) ≤ ∫ (t : T2) in Bx n, hSg P (t0 - t)
  exact setIntegral_mono_set ((hSg_integrable P).comp_sub_left t0).integrableOn
    (Filter.Eventually.of_forall (fun _ => hSg_nonneg P _)) hsub.eventuallyLE

lemma SbL_lower_g (P : GP) (n m : ℕ) (hnm : 2 * m ≤ n) :
    ((n : ℝ) - 2 * m) ^ 2 * (∫ w in Cm m, hSg P w) ≤ ∫ t in Bx n, Sbg P n (Lm t) := by
  set D : Set T2 := Icc (fun _ => (m : ℝ)) (fun _ => (n : ℝ) - m) with hD
  have hnm' : (2 : ℝ) * m ≤ n := by exact_mod_cast hnm
  have hsub : D ⊆ Bx n := by
    intro t ht
    --> t : T2;  ht : t ∈ D  ⊢ t ∈ Bx n
    simp only [hD, mem_Icc, Pi.le_def] at ht
    --> ht : (∀ (i : Fin 2), ↑m ≤ t i) ∧ ∀ (i : Fin 2), t i ≤ ↑n - ↑m
    simp only [Bx, mem_Icc, Pi.le_def, Pi.zero_apply]
    --> ⊢ (∀ (i : Fin 2), 0 ≤ t i) ∧ ∀ (i : Fin 2), t i ≤ ↑n
    have hm0 : (0 : ℝ) ≤ m := Nat.cast_nonneg _
    exact ⟨fun k => by linarith [ht.1 k], fun k => by linarith [ht.2 k]⟩
  have hvol : (volume D).toReal = ((n : ℝ) - 2 * m) ^ 2 := by
    rw [hD, Real.volume_Icc_pi_toReal (by intro k; simp; linarith)]
    --> ⊢ ∏ i, (↑n - ↑m - ↑m) = (↑n - 2 * ↑m) ^ 2
    simp; ring
  have h1 : (∫ w in Cm m, hSg P w) * volume.real D ≤ ∫ t in D, Sbg P n (Lm t) := by
    refine setIntegral_ge_of_const_le_real measurableSet_Icc isCompact_Icc.measure_lt_top.ne (fun t ht => ?_)
      ((SbL_intOn_g P n).mono_set hsub)
    --> t : T2;  ht : t ∈ D  ⊢ ∫ (w : T2) in Cm m, hSg P w ≤ Sbg P n (Lm t)
    simp only [hD, mem_Icc, Pi.le_def] at ht
    --> ht : (∀ (i : Fin 2), ↑m ≤ t i) ∧ ∀ (i : Fin 2), t i ≤ ↑n - ↑m
    exact Sb_interior_g P n m t (fun k => ⟨ht.1 k, ht.2 k⟩)
  have h2 : ∫ t in D, Sbg P n (Lm t) ≤ ∫ t in Bx n, Sbg P n (Lm t) :=
    setIntegral_mono_set (SbL_intOn_g P n) (Filter.Eventually.of_forall (fun _ => Sb_nonneg_g _ _ _))
      hsub.eventuallyLE
  have hv : volume.real D = ((n : ℝ) - 2 * m) ^ 2 := hvol
  rw [hv] at h1
  --> h1 : (∫ (w : T2) in Cm m, hSg P w) * (↑n - 2 * ↑m) ^ 2 ≤ ∫ (t : T2) in D, Sbg P n (Lm t)
  linarith

lemma exists_m_g (P : GP) {ε : ℝ} (hε : 0 < ε) : ∃ m : ℕ, sg P - ε ≤ ∫ w in Cm m, hSg P w := by
  have hun : (⋃ m : ℕ, Cm m) = univ := by
    refine eq_univ_of_forall (fun t => ?_)
    --> t : T2  ⊢ t ∈ ⋃ m, Cm m
    obtain ⟨m, hm⟩ := exists_nat_ge (max |t 0| |t 1|)
    --> m : ℕ;  hm : max |t 0| |t 1| ≤ ↑m
    refine mem_iUnion.2 ⟨m, ?_⟩
    --> ⊢ t ∈ Cm m
    simp only [Cm, mem_Icc, Pi.le_def, Fin.forall_fin_two]
    --> ⊢ (-↑m ≤ t 0 ∧ -↑m ≤ t 1) ∧ t 0 ≤ ↑m ∧ t 1 ≤ ↑m
    have a0 := le_trans (le_max_left _ _) hm
    --> a0 : |t 0| ≤ ↑m
    have a1 := le_trans (le_max_right _ _) hm
    --> a1 : |t 1| ≤ ↑m
    exact ⟨⟨by linarith [neg_abs_le (t 0)], by linarith [neg_abs_le (t 1)]⟩,
      ⟨by linarith [le_abs_self (t 0)], by linarith [le_abs_self (t 1)]⟩⟩
  have hmono : Monotone Cm := by
    intro a b hab
    --> a b : ℕ;  hab : a ≤ b  ⊢ Cm a ⊆ Cm b
    have : (a : ℝ) ≤ b := by exact_mod_cast hab
    exact Icc_subset_Icc (fun _ => by simpa using this) (fun _ => this)
  have ht := tendsto_setIntegral_of_monotone (μ := volume) (f := hSg P) (s := Cm)
    (fun _ => measurableSet_Icc) hmono (by rw [hun]; /-> ⊢ IntegrableOn (hSg P) univ volume -/ exact (hSg_integrable P).integrableOn)
  --> ht : Filter.Tendsto (fun i => ∫ (x : T2) in Cm i, hSg P x) Filter.atTop (nhds (∫ (x : T2) in ⋃ n, Cm n, hSg P x))
  rw [hun, setIntegral_univ, hSg_integral P] at ht
  --> ht : Filter.Tendsto (fun i => ∫ (x : T2) in Cm i, hSg P x) Filter.atTop (nhds (sg P))
  obtain ⟨m, hm⟩ := (ht.eventually (lt_mem_nhds (show sg P - ε < sg P by linarith))).exists
  --> m : ℕ;  hm : sg P - ε < ∫ (x : T2) in Cm m, hSg P x
  exact ⟨m, hm.le⟩

theorem coulomb_lower_g (P : GP) (n m N : ℕ) (hnm : 2 * m ≤ n) (x : Fin N → Space)
    (hx : ∀ i j, i ≠ j → x i ≠ x j) :
    - (N * (K0g P / 2 + sg P)) + ((n : ℝ) - 2 * m) ^ 2 * (∫ w in Cm m, hSg P w) / 2 ≤ coulomb n x := by
  rw [master_g P n N x hx]
  --> ⊢ … ≤ form (Kg P) n x / 2 - ↑N * K0g P / 2 + ∑ i, ∑ j < i, Sg P (x i - x j) - ∑ i, Sbg P n (x i) + (∫ (t : T2) in Bx n, Sbg P n (Lm t)) / 2
  have h1 : 0 ≤ form (Kg P) n x := Kg_pd P n x
  have h2 : 0 ≤ ∑ i, ∑ j ∈ Finset.Iio i, Sg P (x i - x j) :=
    Finset.sum_nonneg (fun i _ => Finset.sum_nonneg (fun j _ => Sg_nonneg P _))
  have h3 : ∑ i, Sbg P n (x i) ≤ N * sg P := by
    calc ∑ i, Sbg P n (x i) ≤ ∑ _i : Fin N, sg P := Finset.sum_le_sum (fun i _ => Sb_le_g P n _)
      _ = N * sg P := by simp
  have h4 := SbL_lower_g P n m hnm
  --> h4 : (↑n - 2 * ↑m) ^ 2 * ∫ (w : T2) in Cm m, hSg P w ≤ ∫ (t : T2) in Bx n, Sbg P n (Lm t)
  linarith

theorem claim_lower_g (P : GP) {b : ℝ} (hb : b < -(K0g P / 2 + sg P / 2)) : Claim b := by
  set g : ℝ := -(K0g P / 2 + sg P / 2) - b with hg
  have hg0 : 0 < g := by linarith
  obtain ⟨m, hm⟩ := exists_m_g P hg0
  --> m : ℕ;  hm : sg P - g ≤ ∫ (w : T2) in Cm m, hSg P w
  have hsp : 0 ≤ sg P := by
    rw [← hSg_integral]; /-> ⊢ 0 ≤ ∫ (w : T2), hSg P w -/ exact integral_nonneg (hSg_nonneg P)
  obtain ⟨n0, hn0⟩ := exists_nat_ge (4 * m * sg P / g)
  --> n0 : ℕ;  hn0 : 4 * ↑m * sg P / g ≤ ↑n0
  unfold Claim
  --> ⊢ ∀ᶠ (n : ℕ) in Filter.atTop, ∀ (ψ : (Fin (n ^ 2) → Space) → ℝ), IsState (n ^ 2) (n ^ 2 / 2) ψ → ↑n ^ 2 * b ≤ energy (coulomb n) ψ
  rw [Filter.eventually_atTop]
  --> ⊢ ∃ a, ∀ (b_1 : ℕ), a ≤ b_1 → ∀ (ψ : (Fin (b_1 ^ 2) → Space) → ℝ), IsState (b_1 ^ 2) (b_1 ^ 2 / 2) ψ → ↑b_1 ^ 2 * b ≤ energy (coulomb b_1) ψ
  refine ⟨max (2 * m) n0, fun n hn ψ hψ => ?_⟩
  --> n : ℕ;  hn : max (2 * m) n0 ≤ n;  ψ : (Fin (n ^ 2) → Space) → ℝ;  hψ : IsState (n ^ 2) (n ^ 2 / 2) ψ
  --> ⊢ ↑n ^ 2 * b ≤ energy (coulomb n) ψ
  have hn1 : 2 * m ≤ n := le_trans (le_max_left _ _) hn
  have hn2 : (n0 : ℝ) ≤ n := by exact_mod_cast le_trans (le_max_right _ _) hn
  have hn3 : 4 * m * sg P ≤ g * n := by
    have := le_trans hn0 hn2
    --> this : 4 * ↑m * sg P / g ≤ ↑n
    rw [div_le_iff₀ hg0] at this
    --> this : 4 * ↑m * sg P ≤ ↑n * g
    linarith
  have hb0 : b < 0 := by
    have : 0 ≤ K0g P := by
      unfold K0g
      --> ⊢ 0 ≤ c0 * P.T0 + P.lam * (c0 * P.b - c0 * P.a)
      have h1 := c0_pos
      --> h1 : 0 < c0
      have h2 : 0 ≤ c0 * P.b - c0 * P.a := by nlinarith [P.hab]
      have h3 := mul_nonneg P.hlam h2
      --> h3 : 0 ≤ P.lam * (c0 * P.b - c0 * P.a)
      have h4 : 0 < c0 * P.T0 := mul_pos h1 P.h0
      linarith
    linarith
  refine energy_lower _ _ _ (by nlinarith [sq_nonneg (n : ℝ)]) ?_ hψ.2.2.2
  --> ⊢ ∀ᵐ (x : Fin (n ^ 2) → Space), ↑n ^ 2 * b ≤ coulomb n x
  filter_upwards [ae_distinct (n ^ 2)] with x hx
  --> x : Fin (n ^ 2) → Space;  hx : ∀ (i j : Fin (n ^ 2)), i ≠ j → x i ≠ x j
  have h1 := coulomb_lower_g P n m (n ^ 2) hn1 x hx
  --> h1 : -(↑(n ^ 2) * (K0g P / 2 + sg P)) + ((↑n - 2 * ↑m) ^ 2 * ∫ (w : T2) in Cm m, hSg P w) / 2 ≤ coulomb n x
  refine le_trans ?_ h1
  --> ⊢ ↑n ^ 2 * b ≤ -(↑(n ^ 2) * (K0g P / 2 + sg P)) + ((↑n - 2 * ↑m) ^ 2 * ∫ (w : T2) in Cm m, hSg P w) / 2
  push_cast
  --> ⊢ ↑n ^ 2 * b ≤ -(↑n ^ 2 * (K0g P / 2 + sg P)) + ((↑n - 2 * ↑m) ^ 2 * ∫ (w : T2) in Cm m, hSg P w) / 2
  have hn1' : (2 : ℝ) * m ≤ n := by exact_mod_cast hn1
  have hm0 : (0 : ℝ) ≤ m := Nat.cast_nonneg _
  have hn0' : (0 : ℝ) ≤ n := Nat.cast_nonneg _
  set I := ∫ w in Cm m, hSg P w with hI
  --> ⊢ ↑n ^ 2 * b ≤ -(↑n ^ 2 * (K0g P / 2 + sg P)) + (↑n - 2 * ↑m) ^ 2 * I / 2
  have h2 : ((n : ℝ) - 2 * m) ^ 2 * (sg P - g) ≤ ((n : ℝ) - 2 * m) ^ 2 * I :=
    mul_le_mul_of_nonneg_left hm (sq_nonneg _)
  have h3 : (n : ℝ) ^ 2 * sg P - (n : ℝ) ^ 2 * g - 4 * m * n * sg P ≤ ((n : ℝ) - 2 * m) ^ 2 * (sg P - g) := by
    nlinarith [mul_nonneg (mul_nonneg hm0 hn0') hg0.le, mul_nonneg (mul_nonneg hm0 hm0) hsp,
      mul_nonneg (mul_nonneg hm0 hm0) hg0.le, mul_nonneg (mul_nonneg hm0 (sub_nonneg.2 hn1')) hg0.le]
  have h4 : 4 * m * n * sg P ≤ g * (n : ℝ) ^ 2 := by nlinarith
  have h5 : (n : ℝ) ^ 2 * b = -((n : ℝ) ^ 2 * (K0g P / 2 + sg P / 2)) - (n : ℝ) ^ 2 * g := by
    rw [hg]; /-> ⊢ ↑n ^ 2 * b = -(↑n ^ 2 * (K0g P / 2 + sg P / 2)) - ↑n ^ 2 * (-(K0g P / 2 + sg P / 2) - b) -/ ring
  nlinarith


end

-- ==== L2 ====
open MeasureTheory Set

noncomputable section

def vr (r : ℝ) : Space := EuclideanSpace.single 0 r

lemma norm_vr {r : ℝ} (hr : 0 ≤ r) : ‖vr r‖ = r := by
  unfold vr; /-> ⊢ ‖EuclideanSpace.single 0 r‖ = r -/ rw [EuclideanSpace.norm_single, Real.norm_of_nonneg hr]

lemma Sk_zero (T : ℝ) : Sk T 0 = 0 := by
  unfold Sk
  --> ⊢ c0 * ∫ (τ : ℝ) in Ioi T, Real.exp (-τ ^ 2 * ‖0‖ ^ 2) = 0
  have : volume.real (Ioi T) = 0 := by simp [Measure.real]
  simp [this]

lemma Sk_anti (T : ℝ) {v w : Space} (hv : v ≠ 0) (h : ‖v‖ ≤ ‖w‖) : Sk T w ≤ Sk T v := by
  have hv0 : 0 < ‖v‖ := norm_pos_iff.2 hv
  have hw0 : 0 < ‖w‖ := lt_of_lt_of_le hv0 h
  unfold Sk
  --> ⊢ c0 * ∫ (τ : ℝ) in Ioi T, Real.exp (-τ ^ 2 * ‖w‖ ^ 2) ≤ c0 * ∫ (τ : ℝ) in Ioi T, Real.exp (-τ ^ 2 * ‖v‖ ^ 2)
  refine mul_le_mul_of_nonneg_left ?_ c0_pos.le
  --> ⊢ ∫ (τ : ℝ) in Ioi T, Real.exp (-τ ^ 2 * ‖w‖ ^ 2) ≤ ∫ (τ : ℝ) in Ioi T, Real.exp (-τ ^ 2 * ‖v‖ ^ 2)
  refine setIntegral_mono_on (exp_int hw0).integrableOn (exp_int hv0).integrableOn measurableSet_Ioi
    (fun τ _ => ?_)
  --> τ : ℝ;  x✝ : τ ∈ Ioi T  ⊢ Real.exp (-τ ^ 2 * ‖w‖ ^ 2) ≤ Real.exp (-τ ^ 2 * ‖v‖ ^ 2)
  apply Real.exp_le_exp.2
  --> ⊢ -τ ^ 2 * ‖w‖ ^ 2 ≤ -τ ^ 2 * ‖v‖ ^ 2
  have : ‖v‖ ^ 2 ≤ ‖w‖ ^ 2 := pow_le_pow_left₀ hv0.le h 2
  nlinarith [sq_nonneg τ]

lemma DB_eq {a b : ℝ} (hab : a ≤ b) {v : Space} (hv : v ≠ 0) :
    Sk a v - Sk b v = c0 * ∫ τ in Ioc a b, Real.exp (-τ ^ 2 * ‖v‖ ^ 2) := by
  have hv0 : 0 < ‖v‖ := norm_pos_iff.2 hv
  unfold Sk
  --> ⊢ (c0 * ∫ (τ : ℝ) in Ioi a, Real.exp (-τ ^ 2 * ‖v‖ ^ 2)) - c0 * ∫ (τ : ℝ) in Ioi b, Real.exp (-τ ^ 2 * ‖v‖ ^ 2) = …
  rw [← Ioc_union_Ioi_eq_Ioi hab, setIntegral_union (Ioc_disjoint_Ioi le_rfl) measurableSet_Ioi
    (exp_int hv0).integrableOn (exp_int hv0).integrableOn]
  --> ⊢ c0 * ((∫ (x : ℝ) in Ioc a b, Real.exp (-x ^ 2 * ‖v‖ ^ 2)) + ∫ (x : ℝ) in Ioi b, Real.exp (-x ^ 2 * ‖v‖ ^ 2)) - … = …
  ring

lemma DB_anti {a b : ℝ} (hab : a ≤ b) {v w : Space} (hv : v ≠ 0) (h : ‖v‖ ≤ ‖w‖) :
    Sk a w - Sk b w ≤ Sk a v - Sk b v := by
  have hv0 : 0 < ‖v‖ := norm_pos_iff.2 hv
  have hw0 : 0 < ‖w‖ := lt_of_lt_of_le hv0 h
  rw [DB_eq hab hv, DB_eq hab (norm_pos_iff.1 hw0)]
  --> ⊢ c0 * ∫ (τ : ℝ) in Ioc a b, Real.exp (-τ ^ 2 * ‖w‖ ^ 2) ≤ c0 * ∫ (τ : ℝ) in Ioc a b, Real.exp (-τ ^ 2 * ‖v‖ ^ 2)
  refine mul_le_mul_of_nonneg_left ?_ c0_pos.le
  --> ⊢ ∫ (τ : ℝ) in Ioc a b, Real.exp (-τ ^ 2 * ‖w‖ ^ 2) ≤ ∫ (τ : ℝ) in Ioc a b, Real.exp (-τ ^ 2 * ‖v‖ ^ 2)
  refine setIntegral_mono_on (exp_int hw0).integrableOn (exp_int hv0).integrableOn measurableSet_Ioc
    (fun τ _ => ?_)
  --> τ : ℝ;  x✝ : τ ∈ Ioc a b  ⊢ Real.exp (-τ ^ 2 * ‖w‖ ^ 2) ≤ Real.exp (-τ ^ 2 * ‖v‖ ^ 2)
  apply Real.exp_le_exp.2
  --> ⊢ -τ ^ 2 * ‖w‖ ^ 2 ≤ -τ ^ 2 * ‖v‖ ^ 2
  have : ‖v‖ ^ 2 ≤ ‖w‖ ^ 2 := pow_le_pow_left₀ hv0.le h 2
  nlinarith [sq_nonneg τ]

lemma DB_le {a b : ℝ} (hab : a ≤ b) {v : Space} (hv : v ≠ 0) : Sk a v - Sk b v ≤ c0 * (b - a) := by
  have hv0 : 0 < ‖v‖ := norm_pos_iff.2 hv
  rw [DB_eq hab hv]
  --> ⊢ c0 * ∫ (τ : ℝ) in Ioc a b, Real.exp (-τ ^ 2 * ‖v‖ ^ 2) ≤ c0 * (b - a)
  refine mul_le_mul_of_nonneg_left ?_ c0_pos.le
  --> ⊢ ∫ (τ : ℝ) in Ioc a b, Real.exp (-τ ^ 2 * ‖v‖ ^ 2) ≤ b - a
  have h1 : ∫ τ in Ioc a b, Real.exp (-τ ^ 2 * ‖v‖ ^ 2) ≤ ∫ τ in Ioc a b, (1 : ℝ) := by
    refine setIntegral_mono_on (exp_int hv0).integrableOn (integrableOn_const (by simp)) measurableSet_Ioc
      (fun τ _ => ?_)
    --> τ : ℝ;  x✝ : τ ∈ Ioc a b  ⊢ Real.exp (-τ ^ 2 * ‖v‖ ^ 2) ≤ 1
    exact Real.exp_le_one_iff.2 (by nlinarith [mul_nonneg (sq_nonneg τ) (sq_nonneg ‖v‖)])
  simpa [hab] using h1

lemma Sk_up {T : ℝ} (hT : 0 < T) {A : Space} (hA : A ≠ 0) :
    Sk T A ≤ Real.exp (-0.9 * T ^ 2 * ‖A‖ ^ 2) * (3.2 / ‖A‖) := by
  set a := ‖A‖ with haa
  --> ⊢ Sk T A ≤ Real.exp (-0.9 * T ^ 2 * a ^ 2) * (3.2 / a)
  have ha0 : 0 < a := norm_pos_iff.2 hA
  have hs10 : 0 < √10 := by positivity
  have hr : 0 < a / √10 := by positivity
  have hb : IntegrableOn (fun τ : ℝ => Real.exp (-0.9 * T ^ 2 * a ^ 2) * Real.exp (-τ ^ 2 * (a / √10) ^ 2)) (Ioi 0) :=
    ((exp_int hr).const_mul _).integrableOn
  have h1 : ∫ τ in Ioi T, Real.exp (-τ ^ 2 * a ^ 2)
      ≤ ∫ τ in Ioi T, Real.exp (-0.9 * T ^ 2 * a ^ 2) * Real.exp (-τ ^ 2 * (a / √10) ^ 2) := by
    refine setIntegral_mono_on (exp_int ha0).integrableOn (hb.mono_set (Ioi_subset_Ioi hT.le))
      measurableSet_Ioi (fun τ hτ => ?_)
    --> τ : ℝ;  hτ : τ ∈ Ioi T
    --> ⊢ Real.exp (-τ ^ 2 * a ^ 2) ≤ Real.exp (-0.9 * T ^ 2 * a ^ 2) * Real.exp (-τ ^ 2 * (a / √10) ^ 2)
    have hτT : T < τ := hτ
    rw [← Real.exp_add]
    --> ⊢ Real.exp (-τ ^ 2 * a ^ 2) ≤ Real.exp (-0.9 * T ^ 2 * a ^ 2 + -τ ^ 2 * (a / √10) ^ 2)
    apply Real.exp_le_exp.2
    --> ⊢ -τ ^ 2 * a ^ 2 ≤ -0.9 * T ^ 2 * a ^ 2 + -τ ^ 2 * (a / √10) ^ 2
    rw [div_pow, Real.sq_sqrt (by norm_num)]
    --> ⊢ -τ ^ 2 * a ^ 2 ≤ -0.9 * T ^ 2 * a ^ 2 + -τ ^ 2 * (a ^ 2 / 10)
    have : T ^ 2 ≤ τ ^ 2 := pow_le_pow_left₀ hT.le hτT.le 2
    have h2 : T ^ 2 * a ^ 2 ≤ τ ^ 2 * a ^ 2 := mul_le_mul_of_nonneg_right this (sq_nonneg _)
    nlinarith
  have h2 : ∫ τ in Ioi T, Real.exp (-0.9 * T ^ 2 * a ^ 2) * Real.exp (-τ ^ 2 * (a / √10) ^ 2)
      ≤ ∫ τ in Ioi (0:ℝ), Real.exp (-0.9 * T ^ 2 * a ^ 2) * Real.exp (-τ ^ 2 * (a / √10) ^ 2) :=
    setIntegral_mono_set hb (Filter.Eventually.of_forall (fun τ => by positivity))
      (Ioi_subset_Ioi hT.le).eventuallyLE
  have h10 : √10 ≤ 3.2 := by
    rw [show (3.2 : ℝ) = √(3.2 ^ 2) by rw [Real.sqrt_sq (by norm_num)]]
    --> ⊢ √10 ≤ √(3.2 ^ 2)
    exact Real.sqrt_le_sqrt (by norm_num)
  unfold Sk
  --> ⊢ c0 * ∫ (τ : ℝ) in Ioi T, Real.exp (-τ ^ 2 * ‖A‖ ^ 2) ≤ Real.exp (-0.9 * T ^ 2 * a ^ 2) * (3.2 / a)
  calc c0 * ∫ τ in Ioi T, Real.exp (-τ ^ 2 * a ^ 2)
      ≤ c0 * ∫ τ in Ioi (0:ℝ), Real.exp (-0.9 * T ^ 2 * a ^ 2) * Real.exp (-τ ^ 2 * (a / √10) ^ 2) :=
        mul_le_mul_of_nonneg_left (h1.trans h2) c0_pos.le
    _ = Real.exp (-0.9 * T ^ 2 * a ^ 2) * (c0 * ∫ τ in Ioi (0:ℝ), Real.exp (-τ ^ 2 * (a / √10) ^ 2)) := by
        rw [integral_const_mul]; ring
    _ = Real.exp (-0.9 * T ^ 2 * a ^ 2) * (√10 / a) := by rw [coul_gauss hr]; field_simp
    _ ≤ _ := mul_le_mul_of_nonneg_left (div_le_div_of_nonneg_right h10 ha0.le) (Real.exp_pos _).le

lemma Sk_low {T T1 : ℝ} (hT : 0 ≤ T) (hT1 : T ≤ T1) {A : Space} (hA : A ≠ 0) :
    c0 * (T1 - T) * Real.exp (-T1 ^ 2 * ‖A‖ ^ 2) ≤ Sk T A := by
  have ha0 : 0 < ‖A‖ := norm_pos_iff.2 hA
  unfold Sk
  --> ⊢ c0 * (T1 - T) * Real.exp (-T1 ^ 2 * ‖A‖ ^ 2) ≤ c0 * ∫ (τ : ℝ) in Ioi T, Real.exp (-τ ^ 2 * ‖A‖ ^ 2)
  rw [mul_assoc]
  --> ⊢ c0 * ((T1 - T) * Real.exp (-T1 ^ 2 * ‖A‖ ^ 2)) ≤ c0 * ∫ (τ : ℝ) in Ioi T, Real.exp (-τ ^ 2 * ‖A‖ ^ 2)
  refine mul_le_mul_of_nonneg_left ?_ c0_pos.le
  --> ⊢ (T1 - T) * Real.exp (-T1 ^ 2 * ‖A‖ ^ 2) ≤ ∫ (τ : ℝ) in Ioi T, Real.exp (-τ ^ 2 * ‖A‖ ^ 2)
  have h1 : ∫ τ in Ioc T T1, Real.exp (-T1 ^ 2 * ‖A‖ ^ 2) ≤ ∫ τ in Ioc T T1, Real.exp (-τ ^ 2 * ‖A‖ ^ 2) := by
    refine setIntegral_mono_on (integrableOn_const (by simp)) (exp_int ha0).integrableOn measurableSet_Ioc
      (fun τ hτ => ?_)
    --> τ : ℝ;  hτ : τ ∈ Ioc T T1  ⊢ Real.exp (-T1 ^ 2 * ‖A‖ ^ 2) ≤ Real.exp (-τ ^ 2 * ‖A‖ ^ 2)
    apply Real.exp_le_exp.2
    --> ⊢ -T1 ^ 2 * ‖A‖ ^ 2 ≤ -τ ^ 2 * ‖A‖ ^ 2
    have : τ ^ 2 ≤ T1 ^ 2 := pow_le_pow_left₀ (hT.trans hτ.1.le) hτ.2 2
    nlinarith [sq_nonneg ‖A‖]
  have h2 : ∫ τ in Ioc T T1, Real.exp (-τ ^ 2 * ‖A‖ ^ 2) ≤ ∫ τ in Ioi T, Real.exp (-τ ^ 2 * ‖A‖ ^ 2) :=
    setIntegral_mono_set (exp_int ha0).integrableOn (Filter.Eventually.of_forall (fun τ => (Real.exp_pos _).le))
      Ioc_subset_Ioi_self.eventuallyLE
  have h3 : ∫ τ in Ioc T T1, Real.exp (-T1 ^ 2 * ‖A‖ ^ 2) = (T1 - T) * Real.exp (-T1 ^ 2 * ‖A‖ ^ 2) := by
    rw [setIntegral_const]; /-> ⊢ volume.real (Ioc T T1) • Real.exp (-T1 ^ 2 * ‖A‖ ^ 2) = (T1 - T) * Real.exp (-T1 ^ 2 * ‖A‖ ^ 2) -/ simp [hT1]
  linarith

def sigN (T r : ℝ) : ℝ := (1 - Numerics.erf (T * r)) / r
def dbN (a b r : ℝ) : ℝ := (Numerics.erf (b * r) - Numerics.erf (a * r)) / r

theorem pos_of_grid {T0 a b lam T1 Δ : ℝ} {M : ℕ} (h0 : 0 < T0) (ha : 0 < a) (hab : a ≤ b) (hlam : 0 ≤ lam)
    (hT1 : T0 ≤ T1) (hT1a : T1 ^ 2 ≤ 0.9 * a ^ 2) (hΔ : 0 < Δ) (hM : 0 < M)
    (F0 : lam * (c0 * (b - a)) ≤ sigN T0 Δ)
    (Fj : ∀ j : ℕ, j < M - 1 → lam * dbN a b ((j + 1) * Δ) ≤ sigN T0 ((j + 2) * Δ))
    (Ft : lam * (3.2 / (M * Δ)) * Real.exp (-(0.9 * a ^ 2 - T1 ^ 2) * (M * Δ) ^ 2) ≤ c0 * (T1 - T0))
    (v : Space) : 0 ≤ Sk T0 v - lam * (Sk a v - Sk b v) := by
  have hb : 0 < b := lt_of_lt_of_le ha hab
  by_cases hv : v = 0
  --> hv : v = 0
  · rw [hv, Sk_zero, Sk_zero, Sk_zero]; /-> ⊢ 0 ≤ 0 - lam * (0 - 0) -/ simp
  --> hv : ¬v = 0
  have hr : 0 < ‖v‖ := norm_pos_iff.2 hv
  have hvr : ∀ r : ℝ, 0 < r → vr r ≠ 0 := fun r hr0 => norm_pos_iff.1 (by rw [norm_vr hr0.le]; /-> r : ℝ;  hr0 : 0 < r  ⊢ 0 < r -/ exact hr0)
  have hsig : ∀ r : ℝ, 0 < r → Sk T0 (vr r) = sigN T0 r := by
    intro r hr0; rw [Sk_erf h0 (hvr r hr0), norm_vr hr0.le]; /-> r : ℝ;  hr0 : 0 < r  ⊢ (1 - Numerics.erf (T0 * r)) / r = sigN T0 r -/ rfl
  have hdb : ∀ r : ℝ, 0 < r → Sk a (vr r) - Sk b (vr r) = dbN a b r := by
    intro r hr0
    --> r : ℝ;  hr0 : 0 < r
    rw [Sk_erf ha (hvr r hr0), Sk_erf hb (hvr r hr0), norm_vr hr0.le]
    --> ⊢ (1 - Numerics.erf (a * r)) / r - (1 - Numerics.erf (b * r)) / r = dbN a b r
    unfold dbN; /-> ⊢ … = (Numerics.erf (b * r) - Numerics.erf (a * r)) / r -/ ring
  have hMpos : (0 : ℝ) < M := by exact_mod_cast hM
  by_cases hbig : ‖v‖ < M * Δ
  --> hbig : ‖v‖ < ↑M * Δ
  · set j := ⌊‖v‖ / Δ⌋₊ with hj
    have hj1 : (j : ℝ) * Δ ≤ ‖v‖ := by
      have := Nat.floor_le (a := ‖v‖ / Δ) (by positivity)
      --> this : ↑⌊‖v‖ / Δ⌋₊ ≤ ‖v‖ / Δ
      rwa [le_div_iff₀ hΔ] at this
    have hj2 : ‖v‖ < ((j : ℝ) + 1) * Δ := by
      have := Nat.lt_floor_add_one (‖v‖ / Δ)
      --> this : ‖v‖ / Δ < ↑⌊‖v‖ / Δ⌋₊ + 1
      rwa [div_lt_iff₀ hΔ] at this
    have hjM : j < M := by
      rw [hj, Nat.floor_lt (by positivity), div_lt_iff₀ hΔ]; /-> ⊢ ‖v‖ < ↑M * Δ -/ exact hbig
    have hup : 0 < ((j : ℝ) + 1) * Δ := by positivity
    have s1 : sigN T0 (((j : ℝ) + 1) * Δ) ≤ Sk T0 v := by
      rw [← hsig _ hup]
      --> ⊢ Sk T0 (vr ((↑j + 1) * Δ)) ≤ Sk T0 v
      exact Sk_anti T0 hv (by rw [norm_vr hup.le]; /-> ⊢ ‖v‖ ≤ (↑j + 1) * Δ -/ exact hj2.le)
    rcases Nat.eq_zero_or_pos j with hz | hp
    --> hz : j = 0
    · have e : ((j : ℝ) + 1) * Δ = Δ := by rw [hz]; /-> ⊢ (↑0 + 1) * Δ = Δ -/ simp
      rw [e] at s1
      --> s1 : sigN T0 Δ ≤ Sk T0 v
      have := mul_le_mul_of_nonneg_left (DB_le hab hv) hlam
      --> this : lam * (Sk a v - Sk b v) ≤ lam * (c0 * (b - a))
      linarith
    --> hp : j > 0
    · obtain ⟨i, hi⟩ : ∃ i, j = i + 1 := ⟨j - 1, by omega⟩
      have hlo : 0 < ((i : ℝ) + 1) * Δ := by positivity
      have f := Fj i (by omega)
      --> f : lam * dbN a b ((↑i + 1) * Δ) ≤ sigN T0 ((↑i + 2) * Δ)
      have e1 : ((j : ℝ) + 1) * Δ = ((i : ℝ) + 2) * Δ := by rw [hi]; push_cast; /-> ⊢ (↑i + 1 + 1) * Δ = (↑i + 2) * Δ -/ ring
      have e2 : (j : ℝ) * Δ = ((i : ℝ) + 1) * Δ := by rw [hi]; push_cast; /-> ⊢ (↑i + 1) * Δ = (↑i + 1) * Δ -/ ring
      rw [e1] at s1
      --> s1 : sigN T0 ((↑i + 2) * Δ) ≤ Sk T0 v
      rw [e2] at hj1
      --> hj1 : (↑i + 1) * Δ ≤ ‖v‖
      have d1 : Sk a v - Sk b v ≤ dbN a b (((i : ℝ) + 1) * Δ) := by
        rw [← hdb _ hlo]
        --> ⊢ Sk a v - Sk b v ≤ Sk a (vr ((↑i + 1) * Δ)) - Sk b (vr ((↑i + 1) * Δ))
        exact DB_anti hab (hvr _ hlo) (by rw [norm_vr hlo.le]; /-> ⊢ (↑i + 1) * Δ ≤ ‖v‖ -/ exact hj1)
      have := mul_le_mul_of_nonneg_left d1 hlam
      --> this : lam * (Sk a v - Sk b v) ≤ lam * dbN a b ((↑i + 1) * Δ)
      linarith
  --> hbig : ¬‖v‖ < ↑M * Δ
  · rw [not_lt] at hbig
    --> hbig : ↑M * Δ ≤ ‖v‖
    have hrM : 0 < (M : ℝ) * Δ := by positivity
    have u1 := Sk_up ha hv
    --> u1 : Sk a v ≤ Real.exp (-0.9 * a ^ 2 * ‖v‖ ^ 2) * (3.2 / ‖v‖)
    have l1 := Sk_low h0.le hT1 hv
    --> l1 : c0 * (T1 - T0) * Real.exp (-T1 ^ 2 * ‖v‖ ^ 2) ≤ Sk T0 v
    have nb := Sk_nonneg b v
    --> nb : 0 ≤ Sk b v
    set r := ‖v‖ with hrdef
    have hκ : 0 ≤ 0.9 * a ^ 2 - T1 ^ 2 := by linarith
    have e1 : Real.exp (-0.9 * a ^ 2 * r ^ 2) = Real.exp (-(0.9 * a ^ 2 - T1 ^ 2) * r ^ 2) * Real.exp (-T1 ^ 2 * r ^ 2) := by
      rw [← Real.exp_add]; congr 1; /-> ⊢ -0.9 * a ^ 2 * r ^ 2 = -(0.9 * a ^ 2 - T1 ^ 2) * r ^ 2 + -T1 ^ 2 * r ^ 2 -/ ring
    have e2 : Real.exp (-(0.9 * a ^ 2 - T1 ^ 2) * r ^ 2) ≤ Real.exp (-(0.9 * a ^ 2 - T1 ^ 2) * (M * Δ) ^ 2) := by
      apply Real.exp_le_exp.2
      --> ⊢ -(0.9 * a ^ 2 - T1 ^ 2) * r ^ 2 ≤ -(0.9 * a ^ 2 - T1 ^ 2) * (↑M * Δ) ^ 2
      have : ((M : ℝ) * Δ) ^ 2 ≤ r ^ 2 := pow_le_pow_left₀ hrM.le hbig 2
      nlinarith
    have e3 : 3.2 / r ≤ 3.2 / (M * Δ) := div_le_div_of_nonneg_left (by norm_num) hrM hbig
    have hE := Real.exp_pos (-T1 ^ 2 * r ^ 2)
    --> hE : 0 < Real.exp (-T1 ^ 2 * r ^ 2)
    have k1 : lam * Sk a v ≤ (lam * (3.2 / (M * Δ)) * Real.exp (-(0.9 * a ^ 2 - T1 ^ 2) * (M * Δ) ^ 2))
        * Real.exp (-T1 ^ 2 * r ^ 2) := by
      calc lam * Sk a v ≤ lam * (Real.exp (-0.9 * a ^ 2 * r ^ 2) * (3.2 / r)) := mul_le_mul_of_nonneg_left u1 hlam
        _ = lam * ((3.2 / r) * Real.exp (-(0.9 * a ^ 2 - T1 ^ 2) * r ^ 2)) * Real.exp (-T1 ^ 2 * r ^ 2) := by
            rw [e1]; /-> ⊢ lam * (… * Real.exp (-T1 ^ 2 * r ^ 2) * (3.2 / r)) = lam * (3.2 / r * Real.exp (-(0.9 * a ^ 2 - T1 ^ 2) * r ^ 2)) * Real.exp (-T1 ^ 2 * r ^ 2) -/ ring
        _ ≤ lam * ((3.2 / (M * Δ)) * Real.exp (-(0.9 * a ^ 2 - T1 ^ 2) * (M * Δ) ^ 2)) * Real.exp (-T1 ^ 2 * r ^ 2) := by
            refine mul_le_mul_of_nonneg_right (mul_le_mul_of_nonneg_left ?_ hlam) hE.le
            --> ⊢ 3.2 / r * … ≤ 3.2 / (↑M * Δ) * …
            exact mul_le_mul e3 e2 (Real.exp_pos _).le (by positivity)
        _ = _ := by ring
    have k2 := mul_le_mul_of_nonneg_right Ft hE.le
    --> k2 : lam * (3.2 / (↑M * Δ)) * Real.exp (-(0.9 * a ^ 2 - T1 ^ 2) * (↑M * Δ) ^ 2) * Real.exp (-T1 ^ 2 * r ^ 2) ≤ c0 * (T1 - T0) * Real.exp (-T1 ^ 2 * r ^ 2)
    have k3 : lam * (Sk a v - Sk b v) ≤ lam * Sk a v := mul_le_mul_of_nonneg_left (by linarith) hlam
    linarith

end

-- ==== H13 ====
open MeasureTheory Set

theorem main : Facts → Claim (-0.027839) ∧ ¬Claim (-0.0236715) := by
  intro hF
  --> hF : Facts
  obtain ⟨hup, hF0, hFj, hFt, hlo, _⟩ := hF
  --> hup : Numerics.d2hi / (2 * Numerics.b2lo) + (Numerics.lra / 2 + Numerics.lrb / 2 * (Numerics.m2hi / Numerics.b2lo)) - Numerics.cc0 * Numerics.TT / 2 - Numerics.spt / 2 + Numerics.stot / 2 < -236715e-7
  --> hF0 : Numerics.LAM * (Numerics.cc0 * (Numerics.LB - Numerics.LA)) ≤ Numerics.sigl Numerics.DL
  --> hFj : ∀ j < Numerics.MM - 1, Numerics.LAM * Numerics.dbl (↑(j + 1) * Numerics.DL) ≤ Numerics.sigl (↑(j + 2) * Numerics.DL)
  --> hFt : Numerics.LAM * (3.2 / (↑Numerics.MM * Numerics.DL)) * Real.exp (-(0.9 * Numerics.LA ^ 2 - Numerics.LT1 ^ 2) * (↑Numerics.MM * Numerics.DL) ^ 2) ≤ Numerics.cc0 * (Numerics.LT1 - Numerics.LT0)
  --> hlo : -((Numerics.cc0 * Numerics.LT0 + Numerics.LAM * (Numerics.cc0 * Numerics.LB - Numerics.cc0 * Numerics.LA)) / 2 + (Numerics.spf Numerics.LT0 - Numerics.LAM * (Numerics.spf Numerics.LA - Numerics.spf Numerics.LB)) / 2) > -27839e-6
  --> right✝ : True
  constructor
  --> ⊢ Claim (-27839e-6)
  · have h0 : 0 < Numerics.LT0 := by unfold Numerics.LT0; /-> ⊢ 0 < 15036e-6 -/ norm_num
    have ha : 0 < Numerics.LA := by unfold Numerics.LA; /-> ⊢ 0 < 18873e-6 -/ norm_num
    have hab : Numerics.LA ≤ Numerics.LB := by unfold Numerics.LA Numerics.LB; /-> ⊢ 18873e-6 ≤ 18883e-6 -/ norm_num
    have hlam : 0 ≤ Numerics.LAM := by unfold Numerics.LAM; /-> ⊢ 0 ≤ 963.56 -/ norm_num
    have hpos := pos_of_grid (T0 := Numerics.LT0) (a := Numerics.LA) (b := Numerics.LB) (lam := Numerics.LAM)
      (T1 := Numerics.LT1) (Δ := Numerics.DL) (M := Numerics.MM) h0 ha hab hlam
      (by unfold Numerics.LT0 Numerics.LT1; norm_num) (by unfold Numerics.LA Numerics.LT1; /-> ⊢ 155e-4 ^ 2 ≤ 0.9 * 18873e-6 ^ 2 -/ norm_num)
      (by unfold Numerics.DL; norm_num) (by unfold Numerics.MM; norm_num) hF0
      (fun j hj => by
        --> j : ℕ;  hj : j < Numerics.MM - 1
        --> ⊢ Numerics.LAM * dbN Numerics.LA Numerics.LB ((↑j + 1) * Numerics.DL) ≤ sigN Numerics.LT0 ((↑j + 2) * Numerics.DL)
        have := hFj j hj
        --> this : Numerics.LAM * Numerics.dbl (↑(j + 1) * Numerics.DL) ≤ Numerics.sigl (↑(j + 2) * Numerics.DL)
        push_cast at this
        --> this : Numerics.LAM * Numerics.dbl ((↑j + 1) * Numerics.DL) ≤ Numerics.sigl ((↑j + 2) * Numerics.DL)
        exact this) hFt
    --> hpos : ∀ (v : Space), 0 ≤ Sk Numerics.LT0 v - Numerics.LAM * (Sk Numerics.LA v - Sk Numerics.LB v)
    exact claim_lower_g ⟨Numerics.LT0, Numerics.LA, Numerics.LB, Numerics.LAM, h0, ha, hab, hlam, hpos⟩ hlo
  --> ⊢ ¬Claim (-236715e-7)
  · have hT := nT_pos
    --> hT : 0 < nT
    have hγ : 0 < nGA := by unfold nGA Numerics.GA; /-> ⊢ 0 < 185.0 -/ norm_num
    have hα : 0 ≤ nAL := by unfold nAL Numerics.AL; /-> ⊢ 0 ≤ 2e-3 -/ norm_num
    refine not_claim (T := nT) (l1 := Numerics.L1) (α := nAL) (γ := nGA) hT
      (by unfold Numerics.L1; norm_num) (by unfold Numerics.L1 nT Numerics.TT; /-> ⊢ 99999.0 < 1 / 1e-5 -/ norm_num)
      (by unfold nT Numerics.TT; norm_num) hα hγ
      (by unfold nGA Numerics.GA yk rk; /-> ⊢ 2 / 185.0 ≤ 1 / (1444 - (2375e-5 * ↑1599) ^ 2) -/ norm_num)
      (MzF nT nAL nGA Numerics.PN) (by unfold MzF; simp) MzF_symm
      (fun n i j hij => hPB_F hT hα hγ (by unfold Numerics.PN; norm_num) n i j hij)
      Numerics.stot (fun n c => ?_) ?_
    --> n : ℕ;  c : Fin n × Fin n  ⊢ ∑ c', MzF nT nAL nGA Numerics.PN (dz c c').1 (dz c c').2 ≤ Numerics.stot
    · rw [e_stot]
      --> ⊢ … ≤ ∑ d ∈ boxZ Numerics.PP, main0 nT nAL nGA Numerics.PN d.1 d.2 + CtF nT nAL nGA Numerics.LP * LSb Numerics.LP Numerics.LQ + CjF nAL nGA * LSb (1 / nT) Numerics.L1
      exact row_sum hT (by unfold Numerics.PN; norm_num) (by unfold Numerics.PN Numerics.PP; /-> ⊢ 4 ≤ 8000 -/ norm_num)
        (by unfold Numerics.LP; norm_num) (by unfold Numerics.LP Numerics.PP; /-> ⊢ 520000.0 ≤ 65.9 * (↑8000 + 1) -/ norm_num)
        (by unfold Numerics.LQ; norm_num) (by unfold Numerics.LQ Numerics.LP; /-> ⊢ 519999.0 < 520000.0 -/ norm_num)
        (by unfold Numerics.L1; norm_num) (by unfold Numerics.L1 nT Numerics.TT; norm_num) n c
    --> ⊢ D2hi nAL nGA / (2 * B2lo nAL nGA) + (LRa nT Numerics.L1 / 2 + LRb nT Numerics.L1 / 2 * (M2hi nAL nGA / B2lo nAL nGA)) - c0 * nT / 2 - sp nT / 2 + Numerics.stot / 2 < -236715e-7
    · rw [← e_d2hi, ← e_b2lo, ← e_lra, ← e_lrb, ← e_m2hi, ← e_cc0, ← e_spt]
      --> ⊢ Numerics.d2hi / (2 * Numerics.b2lo) + (Numerics.lra / 2 + Numerics.lrb / 2 * (Numerics.m2hi / Numerics.b2lo)) - Numerics.cc0 * nT / 2 - Numerics.spt / 2 + Numerics.stot / 2 < -236715e-7
      exact hup
```
